# The best site for a proton on BeNH: bounds proved in Lean

## Problem

I want rigorous lower and upper bounds on the infimum of the ground-state energy of BeNH (12 electrons) together with a proton, in hartree, over all positions of the added nucleus. The other nuclei stay at the positions that the Lean file below lists in bohr. The Hamiltonian is the nonrelativistic Coulomb one, with point nuclei clamped at each geometry, and the energy includes their repulsion.

## Result

The exact value is between -76.001 and -69.8058. The bounds differ by 8.2% of the size of the lower one.

## The claim in Lean 4

```lean
import Mathlib

open MeasureTheory

abbrev Space := EuclideanSpace ℝ (Fin 3)

/-- `N` quantum particles: their masses, their potential energy, and a condition on their wave function. -/
structure Particles (N : ℕ) where
  mass : Fin N → ℝ
  potential : (Fin N → Space) → ℝ
  Allowed : ((Fin N → Space) → ℝ) → Prop

def Particles.IsState {N : ℕ} (S : Particles N) (ψ : (Fin N → Space) → ℝ) : Prop :=
  ContDiff ℝ (⊤ : ℕ∞) ψ ∧ HasCompactSupport ψ ∧ S.Allowed ψ ∧ ∫ x, ψ x ^ 2 = 1

noncomputable def kinetic {N : ℕ} (mass : Fin N → ℝ) (ψ : (Fin N → Space) → ℝ)
    (x : Fin N → Space) : ℝ :=
  ∑ i, ∑ k, fderiv ℝ ψ x (Pi.single i (EuclideanSpace.single k 1)) ^ 2 / (2 * mass i)

noncomputable def Particles.energy {N : ℕ} (S : Particles N) (ψ : (Fin N → Space) → ℝ) : ℝ :=
  ∫ x, (kinetic S.mass ψ x + S.potential x * ψ x ^ 2)

noncomputable def Particles.groundEnergy {N : ℕ} (S : Particles N) : ℝ :=
  sInf (S.energy '' {ψ | S.IsState ψ})

/-- The Pauli principle for electrons, of which the first `up` have spin up and the rest spin down. -/
def Pauli {N : ℕ} (up : ℕ) (ψ : (Fin N → Space) → ℝ) : Prop :=
  ∀ i j : Fin N, i ≠ j → (i.val < up ↔ j.val < up) → ∀ x, ψ (x ∘ Equiv.swap i j) = -ψ x

/-- The Coulomb energy of electrons at `x`, among nuclei given as (charge, position). -/
noncomputable def coulomb {N : ℕ} (nuclei : List (ℝ × Space)) (x : Fin N → Space) : ℝ :=
  ∑ i, ((∑ j ∈ Finset.Iio i, 1 / ‖x i - x j‖) - (nuclei.map fun n => n.1 / ‖x i - n.2‖).sum)

/-- The Coulomb repulsion of the nuclei, with each pair counted once. -/
noncomputable def nuclearRepulsion : List (ℝ × Space) → ℝ
  | [] => 0
  | n :: rest => (rest.map fun m => n.1 * m.1 / ‖n.2 - m.2‖).sum + nuclearRepulsion rest

/-- `N` electrons, `up` of them with spin up, among fixed nuclei. -/
noncomputable def molecule (N up : ℕ) (nuclei : List (ℝ × Space)) : Particles N where
  mass _ := 1
  potential x := coulomb nuclei x + nuclearRepulsion nuclei
  Allowed := Pauli up

/-- The same particles, with a further condition on their wave function. -/
def Particles.restrict {N : ℕ} (S : Particles N) (P : ((Fin N → Space) → ℝ) → Prop) : Particles N :=
  { S with Allowed := fun ψ => S.Allowed ψ ∧ P ψ }

/-- The same particles, with `V` added to their potential energy. -/
def Particles.perturb {N : ℕ} (S : Particles N) (V : (Fin N → Space) → ℝ) : Particles N :=
  { S with potential := fun x => S.potential x + V x }

/-- The energy levels, by the min-max principle. They are counted from 0, with multiplicity. -/
noncomputable def Particles.level {N : ℕ} (S : Particles N) (k : ℕ) : ℝ :=
  sInf {E | ∃ ψ : Fin (k + 1) → (Fin N → Space) → ℝ, ∀ c : Fin (k + 1) → ℝ, ∑ a, c a ^ 2 = 1 →
    S.IsState (∑ a, c a • ψ a) ∧ S.energy (∑ a, c a • ψ a) ≤ E}

noncomputable def mean {N : ℕ} (f ψ : (Fin N → Space) → ℝ) : ℝ :=
  ∫ x, f x * ψ x ^ 2

/-- The value of `A` in the ground state, or its least value if there are several: the lower limit of
`A ψ` as the energy of `ψ` tends to the lowest. -/
noncomputable def Particles.groundValue {N : ℕ} (S : Particles N) (A : ((Fin N → Space) → ℝ) → ℝ) : ℝ :=
  sSup {a | ∃ ε > 0, ∀ ψ, S.IsState ψ → S.energy ψ ≤ S.groundEnergy + ε → a ≤ A ψ}

noncomputable def nuclei : List (ℝ × Space) :=
  [(7, !₂[0, 0, 1.472]), (4, !₂[0, 0, -1.561]), (1, !₂[0, 0, -4.06])]

noncomputable def quantity : ℝ :=
  sInf ((fun p => (molecule 12 6 ((1, p) :: nuclei)).groundEnergy) '' {p | ∀ n ∈ nuclei, p ≠ n.2})

def Claim (bound : ℝ) : Prop :=
  bound ≤ quantity
```

## Numerical facts

These assertions were checked in ball arithmetic. The proof assumes them, as the proposition `Facts` about exact real numbers, with their definitions in the namespace `Numerics`. A body of `...` stands for an array in the certificate.

```python
def dz(i: Nat) -> Nat: ...
def dr(i: Nat) -> Real: ...
def pa0(i: Nat) -> Real: ...
def pc(i: Nat, d: Nat) -> Real: ...
def pn(i: Nat, d: Nat) -> Nat: ...
def rn(w: Nat) -> Nat: ...
def rc(w: Nat, k: Nat) -> Real: ...
def ra0(w: Nat, k: Nat) -> Real: ...
@table(dz(0))
def pa(i: Nat) -> Real:
    return max(pa0(i), 0.0009765625)
@table(dz(1), 80)
def ra(w: Nat, k: Nat) -> Real:
    return abs(ra0(w, k))
def He(n: Nat, a: Real, s: Real) -> Real:
    return 1 if n == 0 else (a if n == 1 else (a * a + s if n == 2 else a * He(n - 1, a, s) + (n - 1) * s * He(n - 2, a, s)))
@table(16, 16, 16)
def cf(n: Nat, m: Nat, k: Nat) -> Real:
    return choose(m, k) * (factorial(k) * choose(n, k))
def Wk(n: Nat, m: Nat, a: Real, b: Real, u: Real, v: Real, s: Real) -> Real:
    return He(n, a, u) if m == 0 else (He(m, b, v) if n == 0 else sum((0 if n < k else cf(n, m, k) * s ** k * He(n - k, a, u) * He(m - k, b, v)) for k in range(m + 1)))
@table(dz(0))
def pq(i: Nat) -> Real:
    return pa(i) * (pc(i, 0) ** 2 + pc(i, 1) ** 2 + pc(i, 2) ** 2)
def yodd(i: Nat, j: Nat) -> Nat:
    return 1 if (pn(i, 1) + pn(j, 1)) % 2 == 1 and pc(i, 1) == 0 and pc(j, 1) == 0 else 0
def tS(i: Nat, j: Nat, g: Real, X: Real, Z: Real) -> Real:
    a = pa(i)
    b = pa(j)
    p = a + b + g
    mx = (a * pc(i, 0) + b * pc(j, 0) + g * X) / p
    my = (a * pc(i, 1) + b * pc(j, 1)) / p
    mz = (a * pc(i, 2) + b * pc(j, 2) + g * Z) / p
    a2 = 2 * a
    b2 = 2 * b
    u = a2 * a / p - a2
    v = b2 * b / p - b2
    s = a2 * b / p
    ax = a2 * (pc(i, 0) - mx)
    bx = b2 * (pc(j, 0) - mx)
    def Jx(n: Nat, m: Nat) -> Real:
        return Wk(pn(i, 0) + n, pn(j, 0) + m, ax, bx, u, v, s)
    x = Jx(0, 0)
    ay = a2 * (pc(i, 1) - my)
    by = b2 * (pc(j, 1) - my)
    def Jy(n: Nat, m: Nat) -> Real:
        return Wk(pn(i, 1) + n, pn(j, 1) + m, ay, by, u, v, s)
    y = Jy(0, 0)
    az = a2 * (pc(i, 2) - mz)
    bz = b2 * (pc(j, 2) - mz)
    def Jz(n: Nat, m: Nat) -> Real:
        return Wk(pn(i, 2) + n, pn(j, 2) + m, az, bz, u, v, s)
    z = Jz(0, 0)
    e = sqrt(pi / p) ** 3 * exp(p * (mx * mx + my * my + mz * mz) - pq(i) - pq(j) - g * (X * X + Z * Z))
    return e * (x * y * z)
def tK(i: Nat, j: Nat, g: Real, X: Real, Z: Real) -> Real:
    a = pa(i)
    b = pa(j)
    p = a + b + g
    mx = (a * pc(i, 0) + b * pc(j, 0) + g * X) / p
    my = (a * pc(i, 1) + b * pc(j, 1)) / p
    mz = (a * pc(i, 2) + b * pc(j, 2) + g * Z) / p
    a2 = 2 * a
    b2 = 2 * b
    u = a2 * a / p - a2
    v = b2 * b / p - b2
    s = a2 * b / p
    ax = a2 * (pc(i, 0) - mx)
    bx = b2 * (pc(j, 0) - mx)
    def Jx(n: Nat, m: Nat) -> Real:
        return Wk(pn(i, 0) + n, pn(j, 0) + m, ax, bx, u, v, s)
    x = Jx(0, 0)
    ay = a2 * (pc(i, 1) - my)
    by = b2 * (pc(j, 1) - my)
    def Jy(n: Nat, m: Nat) -> Real:
        return Wk(pn(i, 1) + n, pn(j, 1) + m, ay, by, u, v, s)
    y = Jy(0, 0)
    az = a2 * (pc(i, 2) - mz)
    bz = b2 * (pc(j, 2) - mz)
    def Jz(n: Nat, m: Nat) -> Real:
        return Wk(pn(i, 2) + n, pn(j, 2) + m, az, bz, u, v, s)
    z = Jz(0, 0)
    e = sqrt(pi / p) ** 3 * exp(p * (mx * mx + my * my + mz * mz) - pq(i) - pq(j) - g * (X * X + Z * Z))
    return e * ((Jx(1, 1) * y + x * Jy(1, 1)) * z + x * y * Jz(1, 1))
def tB(i: Nat, j: Nat, g: Real, X: Real, Z: Real, k1: Real, t1: Real, k2: Real, t2: Real) -> Real:
    a = pa(i)
    b = pa(j)
    p = a + b + g
    mx = (a * pc(i, 0) + b * pc(j, 0) + g * X) / p
    my = (a * pc(i, 1) + b * pc(j, 1)) / p
    mz = (a * pc(i, 2) + b * pc(j, 2) + g * Z) / p
    a2 = 2 * a
    b2 = 2 * b
    u = a2 * a / p - a2
    v = b2 * b / p - b2
    s = a2 * b / p
    ax = a2 * (pc(i, 0) - mx)
    bx = b2 * (pc(j, 0) - mx)
    def Jx(n: Nat, m: Nat) -> Real:
        return Wk(pn(i, 0) + n, pn(j, 0) + m, ax, bx, u, v, s)
    x = Jx(0, 0)
    ay = a2 * (pc(i, 1) - my)
    by = b2 * (pc(j, 1) - my)
    def Jy(n: Nat, m: Nat) -> Real:
        return Wk(pn(i, 1) + n, pn(j, 1) + m, ay, by, u, v, s)
    y = Jy(0, 0)
    az = a2 * (pc(i, 2) - mz)
    bz = b2 * (pc(j, 2) - mz)
    def Jz(n: Nat, m: Nat) -> Real:
        return Wk(pn(i, 2) + n, pn(j, 2) + m, az, bz, u, v, s)
    z = Jz(0, 0)
    e = sqrt(pi / p) ** 3 * exp(p * (mx * mx + my * my + mz * mz) - pq(i) - pq(j) - g * (X * X + Z * Z))
    x1 = Jx(2, 0)
    x2 = Jx(0, 2)
    y1 = Jy(2, 0)
    y2 = Jy(0, 2)
    z1 = Jz(2, 0)
    z2 = Jz(0, 2)
    w0 = x * y
    w1 = x1 * y + x * y1
    w2 = x2 * y + x * y2
    w3 = Jx(2, 2) * y + x * Jy(2, 2) + x1 * y2 + x2 * y1
    return e * (k1 * (k2 * w0 * z - t2 * (w2 * z + w0 * z2)) - t1 * (k2 * (w1 * z + w0 * z1) - t2 * (w3 * z + w0 * Jz(2, 2) + w1 * z2 + w2 * z1)))
def iS(i: Nat, j: Nat, w: Nat, X: Real, Z: Real) -> Real:
    return 0 if yodd(i, j) == 1 else sum(rc(w, k) * tS(i, j, ra(w, k), X, Z) for k in range(rn(w)))
def iK(i: Nat, j: Nat, w: Nat, X: Real, Z: Real) -> Real:
    return 0 if yodd(i, j) == 1 else sum(rc(w, k) * tK(i, j, ra(w, k), X, Z) for k in range(rn(w)))
def iB(i: Nat, j: Nat, w: Nat, X: Real, Z: Real, k1: Real, t1: Real, k2: Real, t2: Real) -> Real:
    return 0 if yodd(i, j) == 1 else sum(rc(w, k) * tB(i, j, ra(w, k), X, Z, k1, t1, k2, t2) for k in range(rn(w)))
def E0(n: Nat, t: Nat, a: Real, b: Real, D: Real) -> Real:
    return (exp(-(a * b / (a + b)) * D ** 2) if t == 0 else 0) if n == 0 else a / (a + b) * (0 if t == 0 else E0(n - 1, t - 1, a, b, D)) + 2 * a * b / (a + b) * (D * E0(n - 1, t, a, b, D) - (n - 1) * E0(n - 2, t, a, b, D))
def Ec(m: Nat, n: Nat, t: Nat, a: Real, b: Real, D: Real) -> Real:
    return E0(n, t, a, b, D) if m == 0 else (0 if t == 0 else Ec(m - 1, n, t - 1, a, b, D)) - Ec(m - 1, n + 1, t, a, b, D)
def rv(w: Nat, s: Real) -> Real:
    return sum(rc(w, k) * exp(-ra(w, k) * s) for k in range(rn(w)))
kT = 0.49997
kB = 0.375
nU = dz(4)
nL = dz(5)
n0 = dz(6)
def cp(c: Nat, i: Nat) -> Real: ...
def cw(c: Nat, i: Nat) -> Nat: ...
def tl(c: Real, a: Real, s: Real, h: Real) -> Real:
    return exp(-a * s) * (c * (1 - a * h) + min(c, 0) * (a * h) ** 2)
def tt(c: Real, a: Real, s: Real) -> Real:
    return c if a == 0 else min(c, 0) * exp(-a * s)
def rl(w: Nat, s: Real, h: Real) -> Real:
    return sum(tl(rc(w, k), ra(w, k), s, h) for k in range(rn(w)))
def rt(w: Nat, s: Real) -> Real:
    return sum(tt(rc(w, k), ra(w, k), s) for k in range(rn(w)))
def smc(k: Nat, t: Real) -> Real:
    return rc(0, k) / sqrt(1 + ra(0, k) * t) ** 3
def sma(k: Nat, t: Real) -> Real:
    return ra(0, k) / (1 + ra(0, k) * t)
def smv(q: Real, t: Real, s: Real) -> Real:
    return sum(q * smc(k, t) * exp(-sma(k, t) * s) for k in range(rn(0)))
def sml(q: Real, t: Real, s: Real, h: Real) -> Real:
    return sum(tl(q * smc(k, t), sma(k, t), s, h) for k in range(rn(0)))
def smt(q: Real, t: Real, s: Real) -> Real:
    return sum(tt(q * smc(k, t), sma(k, t), s) for k in range(rn(0)))
@table(dz(2) + 1)
def sg(i: Nat) -> Real:
    return 0.00000000001 * (1.001 ** i - 1) + (1.01 ** (i - 33000) - 1)
def fl(c: Nat, s: Real, s1: Real, h: Real) -> Real:
    return rl(cw(c, 0), s, h) + sml(cp(c, 1), cp(c, 2), s, h) + tl(-(cp(c, 0) / (2 * cp(c, 7))), 2 * cp(c, 5) - cp(c, 6), s, h) - (cp(c, 8) + cp(c, 0) * cp(c, 5) * (sqrt(s1) * exp(-cp(c, 5) * s)))
#F cls
assert all(0 <= cp(c, 0) and 0 <= cp(c, 2) and 0 <= 2 * cp(c, 5) - cp(c, 6) and 0 < cp(c, 5) and 0 <= cp(c, 6) and 0 < cp(c, 7) and all(0 <= rc(cw(c, 0), k) for k in range(rn(cw(c, 0)))) and 2 * cp(c, 0) / sqrt(sg(dz(2))) + cp(c, 8) <= rt(cw(c, 0), sg(dz(2))) + smt(cp(c, 1), cp(c, 2), sg(dz(2))) + tt(-(cp(c, 0) / (2 * cp(c, 7))), 2 * cp(c, 5) - cp(c, 6), sg(dz(2))) for c in range(dz(3)))
#F clr
assert all((0 < sg(i) and cp(c, 0) * (1 - exp(-cp(c, 5) * sg(i + 1))) <= fl(c, sg(i), sg(i + 1), 0) * sqrt(sg(i)) and cp(c, 0) * (1 - exp(-cp(c, 5) * sg(i + 1))) <= fl(c, sg(i), sg(i + 1), sg(i + 1) - sg(i)) * sqrt(sg(i + 1))) or cp(c, 0) * (cp(c, 5) * sqrt(sg(i + 1))) <= min(fl(c, sg(i), sg(i + 1), 0), fl(c, sg(i), sg(i + 1), sg(i + 1) - sg(i))) for i in range(dz(2)) for c in range(dz(3)))
#F omg
assert all(0 < rl(cw(c, 1), sg(i), 0) and 0 < rl(cw(c, 1), sg(i), sg(i + 1) - sg(i)) and 1 <= rl(cw(c, 2), sg(i), 0) * rl(cw(c, 1), sg(i), 0) and 1 <= rl(cw(c, 2), sg(i), sg(i + 1) - sg(i)) * rl(cw(c, 1), sg(i), sg(i + 1) - sg(i)) for i in range(dz(2)) for c in range(dz(3)))
#F omt
assert all(0 < rt(cw(c, 1), sg(dz(2))) and 1 <= rt(cw(c, 2), sg(dz(2))) * rt(cw(c, 1), sg(dz(2))) for c in range(dz(3)))
#F res
assert all(1 <= (rl(1, sg(i), 0) + dr(0)) * (kB + kT * sg(i)) and 1 <= (rl(1, sg(i), sg(i + 1) - sg(i)) + dr(0)) * (kB + kT * sg(i + 1)) for i in range(dz(2))) and 1 <= dr(0) * (kB + kT * sg(dz(2))) and 0 < dz(2) and 0 < dr(0) and all(0 < rc(w, k) and 0 < ra(w, k) for w in range(2) for k in range(rn(w)))
def fn(f: Nat) -> Nat: ...
def fo(f: Nat) -> Nat: ...
def fi(k: Nat) -> Nat: ...
def fc(k: Nat) -> Real: ...
def G1(a: Real, x: Real) -> Real:
    return sqrt(pi) / (2 * sqrt(a)) * erf(sqrt(a) * x)
def G2(a: Real, x: Real) -> Real:
    return x * G1(a, x) + exp(-a * x ** 2) / (2 * a)
def HI(a: Real, A: Real, n: Nat, x: Real) -> Real:
    return G1(a, x - A) if n == 0 else He(n - 1, 2 * a * (A - x), -2 * a) * exp(-a * (x - A) ** 2)
def nz(c: Nat) -> Real:
    return 1.472 if c == 0 else (-1.561 if c == 1 else -4.06)
def dd(a: Real, b: Real, x: Real) -> Real:
    return max(max(a - x, x - b), 0) ** 2
def iG(i: Nat, j: Nat) -> Real:
    return 0 if yodd(i, j) == 1 else kB * tS(i, j, 0, 0, 0) + kT * tK(i, j, 0, 0, 0)
def az_m(i: Nat) -> Nat: ...
def ar_m(i: Nat) -> Real: ...
def ax_m(i: Nat) -> Real: ...
def al_m(n: Nat, d: Nat) -> Nat: ...
def ah_m(n: Nat, d: Nat) -> Nat: ...
def at_m(n: Nat, i: Nat) -> Nat: ...
def ac_m(n: Nat) -> Real: ...
def lo_m(n: Nat, d: Nat) -> Real:
    return ax_m(al_m(n, d))
def hi_m(n: Nat, d: Nat) -> Real:
    return ax_m(ah_m(n, d))
#F tree_m
assert all((n < az_m(0) and at_m(n, 0) == n and at_m(n, 1) == n + 1) or (at_m(n, 2) < n and at_m(n, 3) < n and at_m(at_m(n, 2), 0) == at_m(n, 0) and at_m(at_m(n, 2), 1) == at_m(at_m(n, 3), 0) and at_m(at_m(n, 3), 1) == at_m(n, 1) and at_m(n, 4) < 3 and ah_m(at_m(n, 2), at_m(n, 4)) == al_m(at_m(n, 3), at_m(n, 4)) and all(al_m(at_m(n, 2), d) == al_m(n, d) and ah_m(at_m(n, 3), d) == ah_m(n, d) and (d == at_m(n, 4) or (ah_m(at_m(n, 2), d) == ah_m(n, d) and al_m(at_m(n, 3), d) == al_m(n, d))) for d in range(3))) for n in range(az_m(1) + 1)) and at_m(az_m(1), 0) == 0 and at_m(az_m(1), 1) == az_m(0) and all(lo_m(n, d) < hi_m(n, d) for n in range(az_m(1) + 1) for d in range(3))
#F box_m
assert 0 < ar_m(0) and 0 < ar_m(1) and all(0 < ac_m(n) and all(ac_m(n) * ((hi_m(n, d) - lo_m(n, d)) / 3.14) ** 2 <= ar_m(0) * kT for d in range(3)) and sum(rv(cw(c, 0), dd(lo_m(n, 0), hi_m(n, 0), 0) + dd(lo_m(n, 1), hi_m(n, 1), 0) + dd(lo_m(n, 2), hi_m(n, 2), nz(c))) for c in range(3)) <= ac_m(n) + ar_m(0) * kB for n in range(az_m(0))) and 0 <= ar_m(2) and sum(rv(cw(c, 0), ar_m(2) ** 2) for c in range(3)) <= ar_m(0) * kB and all(lo_m(az_m(1), d) + ar_m(2) <= (nz(c) if d == 2 else 0) and (nz(c) if d == 2 else 0) + ar_m(2) <= hi_m(az_m(1), d) for c in range(3) for d in range(3))
@table(az_m(2), az_m(2), rn(1))
def g2_m(i: Nat, j: Nat, k: Nat) -> Real:
    return G2(1 / (4 * ra(1, k)), ax_m(i) - ax_m(j)) / sqrt(4 * pi * ra(1, k))
@table(az_m(3), 3, az_m(2))
def h1_m(i: Nat, d: Nat, j: Nat) -> Real:
    return HI(pa(i), pc(i, d), pn(i, d), ax_m(j))
@table(az_m(0), az_m(3))
def h3_m(n: Nat, i: Nat) -> Real:
    return prod(h1_m(i, d, ah_m(n, d)) - h1_m(i, d, al_m(n, d)) for d in range(3))
@table(az_m(0), n0)
def bX_m(n: Nat, f: Nat) -> Real:
    return sum(fc(fo(nU + nL + f) + k) * h3_m(n, fi(fo(nU + nL + f) + k)) for k in range(fn(nU + nL + f)))
#F R_m
assert psd(az_m(0), lambda i, j: 0 if i < j else (1 if i == j else 2) * ((prod(hi_m(i, d) - lo_m(i, d) for d in range(3)) * (ar_m(1) / ac_m(i) - az_m(0) * dr(0)) if i == j else 0) - sum(rc(1, k) * prod(g2_m(ah_m(i, d), al_m(j, d), k) - g2_m(ah_m(i, d), ah_m(j, d), k) - (g2_m(al_m(i, d), al_m(j, d), k) - g2_m(al_m(i, d), ah_m(j, d), k)) for d in range(3)) for k in range(rn(1))) + sum(bX_m(i, f) * bX_m(j, f) for f in range(n0))))
def az_p(i: Nat) -> Nat: ...
def ar_p(i: Nat) -> Real: ...
def ax_p(i: Nat) -> Real: ...
def al_p(n: Nat, d: Nat) -> Nat: ...
def ah_p(n: Nat, d: Nat) -> Nat: ...
def at_p(n: Nat, i: Nat) -> Nat: ...
def ac_p(n: Nat) -> Real: ...
def lo_p(n: Nat, d: Nat) -> Real:
    return ax_p(al_p(n, d))
def hi_p(n: Nat, d: Nat) -> Real:
    return ax_p(ah_p(n, d))
#F tree_p
assert all((n < az_p(0) and at_p(n, 0) == n and at_p(n, 1) == n + 1) or (at_p(n, 2) < n and at_p(n, 3) < n and at_p(at_p(n, 2), 0) == at_p(n, 0) and at_p(at_p(n, 2), 1) == at_p(at_p(n, 3), 0) and at_p(at_p(n, 3), 1) == at_p(n, 1) and at_p(n, 4) < 3 and ah_p(at_p(n, 2), at_p(n, 4)) == al_p(at_p(n, 3), at_p(n, 4)) and all(al_p(at_p(n, 2), d) == al_p(n, d) and ah_p(at_p(n, 3), d) == ah_p(n, d) and (d == at_p(n, 4) or (ah_p(at_p(n, 2), d) == ah_p(n, d) and al_p(at_p(n, 3), d) == al_p(n, d))) for d in range(3))) for n in range(az_p(1) + 1)) and at_p(az_p(1), 0) == 0 and at_p(az_p(1), 1) == az_p(0) and all(lo_p(n, d) < hi_p(n, d) for n in range(az_p(1) + 1) for d in range(3))
#F box_p
assert 0 < ar_p(0) and 0 < ar_p(1) and all(0 < ac_p(n) and all(ac_p(n) * ((hi_p(n, d) - lo_p(n, d)) / 3.14) ** 2 <= ar_p(0) * kT for d in range(3)) and sum(rv(2, dd(lo_p(n, 0), hi_p(n, 0), 0) + dd(lo_p(n, 1), hi_p(n, 1), 0) + dd(lo_p(n, 2), hi_p(n, 2), 0.0)) for c in range(1)) <= ac_p(n) + ar_p(0) * kB for n in range(az_p(0))) and 0 <= ar_p(2) and sum(rv(2, ar_p(2) ** 2) for c in range(1)) <= ar_p(0) * kB and all(lo_p(az_p(1), d) + ar_p(2) <= (0.0 if d == 2 else 0) and (0.0 if d == 2 else 0) + ar_p(2) <= hi_p(az_p(1), d) for c in range(1) for d in range(3))
@table(az_p(2), az_p(2), rn(1))
def g2_p(i: Nat, j: Nat, k: Nat) -> Real:
    return G2(1 / (4 * ra(1, k)), ax_p(i) - ax_p(j)) / sqrt(4 * pi * ra(1, k))
@table(az_p(3), 3, az_p(2))
def h1_p(i: Nat, d: Nat, j: Nat) -> Real:
    return HI(pa(i), pc(i, d), pn(i, d), ax_p(j))
@table(az_p(0), az_p(3))
def h3_p(n: Nat, i: Nat) -> Real:
    return prod(h1_p(i, d, ah_p(n, d)) - h1_p(i, d, al_p(n, d)) for d in range(3))
@table(az_p(0), nU)
def bX_p(n: Nat, f: Nat) -> Real:
    return sum(fc(fo(nU + nL + n0 + f) + k) * h3_p(n, fi(fo(nU + nL + n0 + f) + k)) for k in range(fn(nU + nL + n0 + f)))
#F R_p
assert psd(az_p(0), lambda i, j: 0 if i < j else (1 if i == j else 2) * ((prod(hi_p(i, d) - lo_p(i, d) for d in range(3)) * (ar_p(1) / ac_p(i) - az_p(0) * dr(0)) if i == j else 0) - sum(rc(1, k) * prod(g2_p(ah_p(i, d), al_p(j, d), k) - g2_p(ah_p(i, d), ah_p(j, d), k) - (g2_p(al_p(i, d), al_p(j, d), k) - g2_p(al_p(i, d), ah_p(j, d), k)) for d in range(3)) for k in range(rn(1))) + sum(bX_p(i, f) * bX_p(j, f) for f in range(nU))))
def tz(e: Nat, i: Nat) -> Nat: ...
def tr(e: Nat, d: Nat, t: Nat, u: Nat) -> Nat: ...
def tk(e: Nat, t: Nat, d: Nat) -> Nat: ...
def tp(e: Nat, i: Nat, j: Nat) -> Nat: ...
def Ud0(i: Nat) -> Real: ...
def tri(i: Nat, j: Nat) -> Nat:
    return max(i, j) * (max(i, j) + 1) // 2 + min(i, j)
def Ud(p: Nat, q: Nat, r: Nat, s: Nat) -> Real:
    return Ud0(tri(tri(p, q), tri(r, s)))
def tq(e: Nat, d: Nat, i: Nat, j: Nat, u: Nat) -> Nat:
    return tr(e, d, tk(e, tp(e, i, j), d), u)
def tsw(e: Nat, d: Nat, i: Nat, j: Nat) -> Nat: ...
#F tcl
assert all(tsw(e, d, i, j) < 2 and pa(tq(e, d, i, j, tsw(e, d, i, j))) == pa(tz(e, 0) + i) and pc(tq(e, d, i, j, tsw(e, d, i, j)), d) == pc(tz(e, 0) + i, d) and pn(tq(e, d, i, j, tsw(e, d, i, j)), d) == pn(tz(e, 0) + i, d) and pa(tq(e, d, i, j, 1 - tsw(e, d, i, j))) == pa(tz(e, 0) + j) and pc(tq(e, d, i, j, 1 - tsw(e, d, i, j)), d) == pc(tz(e, 0) + j, d) and pn(tq(e, d, i, j, 1 - tsw(e, d, i, j)), d) == pn(tz(e, 0) + j, d) for e in range(2) for i in range(tz(e, 1)) for j in range(tz(e, 1)) for d in range(3))
#F tsup
assert all(tz(e, 0) <= fi(fo(tz(e, 6) + f) + k) and fi(fo(tz(e, 6) + f) + k) < tz(e, 0) + tz(e, 1) for e in range(2) for f in range(tz(e, 7)) for k in range(fn(tz(e, 6) + f)))
def ta(e: Nat, d: Nat, t: Nat) -> Real:
    return pa(tr(e, d, t, 0)) + pa(tr(e, d, t, 1))
@table(2, 3, 1400)
def tc(e: Nat, d: Nat, t: Nat) -> Real:
    return (pa(tr(e, d, t, 0)) * pc(tr(e, d, t, 0), d) + pa(tr(e, d, t, 1)) * pc(tr(e, d, t, 1), d)) / ta(e, d, t)
def tn(e: Nat, d: Nat, t: Nat) -> Nat:
    return pn(tr(e, d, t, 0), d) + pn(tr(e, d, t, 1), d) + 1
@table(2, 3, 1400, 9)
def tE(e: Nat, d: Nat, t: Nat, u: Nat) -> Real:
    return Ec(pn(tr(e, d, t, 0), d), pn(tr(e, d, t, 1), d), u, pa(tr(e, d, t, 1)), pa(tr(e, d, t, 0)), pc(tr(e, d, t, 1), d) - pc(tr(e, d, t, 0), d))
def X1(e: Nat, d: Nat, t: Nat, s: Nat, g: Real) -> Real:
    p = ta(e, d, t)
    q = ta(e, d, s)
    n = p * q + (p + q) * g
    a = p * q * g / n
    r = tc(e, d, t) - tc(e, d, s)
    b = -2 * a
    c = b * r
    return pi / sqrt(n) * exp(-a * r ** 2) * sum((tE(e, d, t, u) if u % 2 == 0 else -tE(e, d, t, u)) * sum(tE(e, d, s, v) * He(v + u, c, b) for v in range(tn(e, d, s))) for u in range(tn(e, d, t)))
@table(7, 7)
def uS(a: Nat, b: Nat) -> Real:
    return sum(fc(fo(tz(1, 6) + a) + ki) * (sum(fc(fo(tz(1, 6) + b) + kj) * (tS(fi(fo(tz(1, 6) + a) + ki), fi(fo(tz(1, 6) + b) + kj), 0, 0, 0)) for kj in range(fn(tz(1, 6) + b)))) for ki in range(fn(tz(1, 6) + a)))
@table(7, 7)
def GS(j: Nat, a: Nat) -> Real:
    return (1.0 if a == j else 0.0) - sum(sum(GS(k, b) * uS(b, j) for b in range(7)) / sum(GS(k, b) * uS(b, c) * GS(k, c) for b in range(7) for c in range(7)) * GS(k, a) for k in range(j))
def uN(k: Nat) -> Real:
    return sum(GS(k, b) * uS(b, c) * GS(k, c) for b in range(7) for c in range(7))
def orb(i: Nat) -> Nat:
    return i if i < 6 else i - 5
@table(12, 7)
def uC(i: Nat, a: Nat) -> Real:
    return GS(orb(i), a) / sqrt(uN(orb(i)))
def uW(p: Nat, q: Nat, r: Nat, s: Nat) -> Real:
    return sum((uC(i, p) * uC(i, q) * uC(j, r) * uC(j, s) - (1.0 if i // 6 == j // 6 else 0.0) * (uC(i, p) * uC(j, q) * uC(j, r) * uC(i, s))) for i in range(12) for j in range(i))
def cost(e: Nat, p: Nat, q: Nat, r: Nat, s: Nat, v: Real) -> Real:
    return (v - Ud(p, q, r, s)) ** 2 if e == 0 else uW(p, q, r, s) * v
def TE(e: Nat) -> Real:
    @table(tz(e, 3), tz(e, 3), rn(tz(e, 5)))
    def XT(t: Nat, s: Nat, k: Nat) -> Real:
        return rc(tz(e, 5), k) * X1(e, 0, t, s, ra(tz(e, 5), k))
    @table(tz(e, 3), tz(e, 3), rn(tz(e, 5)))
    def YT(t: Nat, s: Nat, k: Nat) -> Real:
        return X1(e, 1, t, s, ra(tz(e, 5), k))
    @table(tz(e, 4), tz(e, 4), rn(tz(e, 5)))
    def ZT(t: Nat, s: Nat, k: Nat) -> Real:
        return X1(e, 2, t, s, ra(tz(e, 5), k))
    @table(tz(e, 2), tz(e, 2))
    def H0(t: Nat, s: Nat) -> Real:
        return sum(XT(tk(e, t, 0), tk(e, s, 0), k) * YT(tk(e, t, 1), tk(e, s, 1), k) * ZT(tk(e, t, 2), tk(e, s, 2), k) for k in range(rn(tz(e, 5))))
    @table(tz(e, 2), tz(e, 7), tz(e, 1))
    def H1(t: Nat, s: Nat, i: Nat) -> Real:
        return sum(fc(fo(tz(e, 6) + s) + kj) * (H0(t, tp(e, i, fi(fo(tz(e, 6) + s) + kj) - tz(e, 0)))) for kj in range(fn(tz(e, 6) + s)))
    @table(tz(e, 2), tz(e, 7), tz(e, 7))
    def H2(t: Nat, r: Nat, s: Nat) -> Real:
        return sum(fc(fo(tz(e, 6) + r) + kj) * (H1(t, s, fi(fo(tz(e, 6) + r) + kj) - tz(e, 0))) for kj in range(fn(tz(e, 6) + r)))
    @table(tz(e, 7), tz(e, 7), tz(e, 7), tz(e, 1))
    def H3(r: Nat, s: Nat, q: Nat, i: Nat) -> Real:
        return sum(fc(fo(tz(e, 6) + q) + kj) * (H2(tp(e, i, fi(fo(tz(e, 6) + q) + kj) - tz(e, 0)), r, s)) for kj in range(fn(tz(e, 6) + q)))
    return sum(cost(e, p, q, r, s, sum(fc(fo(tz(e, 6) + p) + kj) * (H3(r, s, q, fi(fo(tz(e, 6) + p) + kj) - tz(e, 0))) for kj in range(fn(tz(e, 6) + p)))) for p in range(tz(e, 7)) for q in range(tz(e, 7)) for r in range(tz(e, 7)) for s in range(tz(e, 7)))
#F te1
assert TE(1) <= dr(16) and all(0 < uN(k) for k in range(7))
#F te0
assert TE(0) <= dr(15) ** 2 and 0 <= dr(15)
nS = dz(7)
nP = dz(9)
nT = dz(10)
nv = dz(11)
nM = dz(12)
m0 = nL + n0
m1 = nL + nS
mc = nU + nL
mx1 = nU + nS
mz1 = nU + m1
Lam = 100000000000000.0
def Hm(i: Nat, j: Nat) -> Real: ...
def oDat(f: Nat, g: Nat, c: Nat) -> Real: ...
def owt(r: Nat) -> Real: ...
def km(c: Nat, i: Nat, j: Nat) -> Real: ...
def k0(c: Nat) -> Real: ...
def rw(e: Nat, r: Nat) -> Nat: ...
def vi(v: Nat, e: Nat) -> Nat: ...
def vk(v: Nat) -> Real: ...
def vF(v: Nat, m: Nat, f: Nat) -> Real: ...
def gr(d: Nat, g: Nat) -> Real: ...
def cl(d: Nat, i: Nat) -> Nat: ...
def rp(d: Nat, c: Nat) -> Nat: ...
def ek(w: Nat, k: Nat) -> Nat: ...
def dl(i: Nat, j: Nat, x: Real) -> Real:
    return x if i == j else 0
#F fns
assert all(fn(f) == 1 and fi(fo(f)) == f and 0 < fc(fo(f)) and all(fi(fo(nU + nL + n0 + f) + k) < nU for k in range(fn(nU + nL + n0 + f))) for f in range(nU)) and all(nU <= fi(fo(nU + f) + k) for f in range(m0) for k in range(fn(nU + f))) and nS <= n0 and nM <= nL and 0 < dr(1) and 3 <= dz(3) and all(cw(c, 1) == cw(c, 0) and cp(c, 3) == 0 for c in range(3))
@table(nT, nT)
def pG(i: Nat, j: Nat) -> Real:
    return iG(i, j)
@table(nP, nT)
def pS(i: Nat, j: Nat) -> Real:
    return tS(i, j, 0, 0, 0)
@table(nT, nT)
def pW(i: Nat, j: Nat) -> Real:
    return 0 if i < j else sum(iS(i, j, cw(c, 0), 0, nz(c)) for c in range(3))
@table(nT, nT, 3)
def pO(i: Nat, j: Nat, c: Nat) -> Real:
    return 0 if i < j else iB(i, j, cw(c, 2), 0, nz(c), kB, kT, kB, kT)
@table(nP, nT, 3)
def pOL(i: Nat, j: Nat, c: Nat) -> Real:
    return iB(i, j, cw(c, 2), 0, nz(c), 1, 0, kB, kT)
@table(nP, nP, 3)
def pLL(i: Nat, j: Nat, c: Nat) -> Real:
    return iS(i, j, cw(c, 2), 0, nz(c))
@table(nT, m0, 3)
def hB(i: Nat, g: Nat, c: Nat) -> Real:
    return sum(fc(fo(nU + g) + kj) * (pOL(fi(fo(nU + g) + kj), i, c)) for kj in range(fn(nU + g))) if g < nL else sum(fc(fo(nU + g) + kj) * (pO(max(i, fi(fo(nU + g) + kj)), min(i, fi(fo(nU + g) + kj)), c)) for kj in range(fn(nU + g)))
@table(nP, m0, 3)
def hL(i: Nat, g: Nat, c: Nat) -> Real:
    return sum(fc(fo(nU + g) + kj) * (pLL(i, fi(fo(nU + g) + kj), c)) for kj in range(fn(nU + g))) if g < nL else sum(fc(fo(nU + g) + kj) * (pOL(i, fi(fo(nU + g) + kj), c)) for kj in range(fn(nU + g)))
@table(m0, m0, 3)
def oN(f: Nat, g: Nat, c: Nat) -> Real:
    return (sum(fc(fo(nU + f) + ki) * (hL(fi(fo(nU + f) + ki), g, c)) for ki in range(fn(nU + f))) if f < nL else sum(fc(fo(nU + f) + ki) * (hB(fi(fo(nU + f) + ki), g, c)) for ki in range(fn(nU + f)))) + dl(f, g, 0.0000000001)
@table(nT, n0)
def hG(i: Nat, a: Nat) -> Real:
    return sum(fc(fo(nU + (nL + a)) + kj) * (pG(i, fi(fo(nU + (nL + a)) + kj))) for kj in range(fn(nU + (nL + a))))
@table(nT, n0)
def hW(i: Nat, a: Nat) -> Real:
    return sum(fc(fo(nU + (nL + a)) + kj) * (pW(max(i, fi(fo(nU + (nL + a)) + kj)), min(i, fi(fo(nU + (nL + a)) + kj)))) for kj in range(fn(nU + (nL + a))))
@table(nP, m0)
def hS(i: Nat, g: Nat) -> Real:
    return sum(fc(fo(nU + g) + kj) * (pS(i, fi(fo(nU + g) + kj))) for kj in range(fn(nU + g)))
@table(n0, n0)
def oG(a: Nat, b: Nat) -> Real:
    return sum(fc(fo(nU + (nL + a)) + ki) * (hG(fi(fo(nU + (nL + a)) + ki), b)) for ki in range(fn(nU + (nL + a))))
@table(n0, n0)
def oW(a: Nat, b: Nat) -> Real:
    return sum(fc(fo(nU + (nL + a)) + ki) * (hW(fi(fo(nU + (nL + a)) + ki), b)) for ki in range(fn(nU + (nL + a))))
@table(nL, m0)
def oS(f: Nat, g: Nat) -> Real:
    return sum(fc(fo(nU + f) + ki) * (hS(fi(fo(nU + f) + ki), g)) for ki in range(fn(nU + f)))
#F gram
assert psd(n0, lambda i, j: dl(i, j, 1) - oG(i, j)) and psd(nL, lambda i, j: dl(i, j, 1) - oS(i, j)) and psd(nU, lambda a, b: dl(a, b, 1) - sum(fc(fo(nU + nL + n0 + a) + ki) * (sum(fc(fo(nU + nL + n0 + b) + kj) * (pG(fi(fo(nU + nL + n0 + a) + ki), fi(fo(nU + nL + n0 + b) + kj))) for kj in range(fn(nU + nL + n0 + b)))) for ki in range(fn(nU + nL + n0 + a))))
th0 = (1 + dr(1)) * (ar_m(0) + ar_m(1))
def oA1(a: Nat, i: Nat) -> Real:
    return ((dl(nL + a, (i), -1)) if i < m0 else (((oG(a, (i - m0))) if i - m0 < n0 else (0))))
def oA2(c: Nat, f: Nat, i: Nat) -> Real:
    return ((dl(f, (i), dr(1))) if i < m0 else (((-(1 + dr(1)) * (oS(f, nL + (i - m0)) if f < nL else oG(f - nL, (i - m0)))) if i - m0 < n0 else (((oDat(f, (i - m0 - n0), c) if c == 0 else 0) if i - m0 - n0 < m0 else (((oDat(f, (i - m0 - n0 - m0), c) if c == 1 else 0) if i - m0 - n0 - m0 < m0 else (oDat(f, (i - m0 - n0 - m0 - m0), c) if c == 2 else 0))))))))
on = m0 + (n0 + (m0 + (m0 + m0)))
@table(on, dz(13))
def oA(i: Nat, r: Nat) -> Real:
    return oA2(rw(0, r), rw(1, r), i) if rw(0, r) < 3 and rw(1, r) < m0 else (oA1(rw(1, r), i) if rw(1, r) < n0 else 0)
@table(on, dz(13))
def oB(i: Nat, r: Nat) -> Real:
    return owt(r) * oA(i, r)
def oQ(i: Nat, j: Nat) -> Real:
    return (((-(Hm((i), (j)) if (i) < m1 and (j) < m1 else 0)) if j < m0 else 0) if i < m0 else (0 if j < m0 else ((((th0 * oG((i - m0), (j - m0)) - (1 + 1 / dr(1)) * oW((i - m0), (j - m0))) if j - m0 < n0 else 0) if i - m0 < n0 else (0 if j - m0 < n0 else ((((oDat((i - m0 - n0), (j - m0 - n0), 0) / dr(1)) if j - m0 - n0 < m0 else 0) if i - m0 - n0 < m0 else (0 if j - m0 - n0 < m0 else ((((oDat((i - m0 - n0 - m0), (j - m0 - n0 - m0), 1) / dr(1)) if j - m0 - n0 - m0 < m0 else 0) if i - m0 - n0 - m0 < m0 else (0 if j - m0 - n0 - m0 < m0 else (oDat((i - m0 - n0 - m0 - m0), (j - m0 - n0 - m0 - m0), 2) / dr(1)))))))))))))
#F odom
assert all(psd(m0, lambda i, j: oDat(i, j, c) - oN(i, j, c)) for c in range(3))
#F osup
assert all(rw(3, i) <= dz(13) and all((rw(2, i) <= r and r < rw(3, i)) or oA(i, r) == 0 for r in range(dz(13))) for i in range(on))
#F once
assert psd(on, lambda i, j: oQ(i, j) + (0 if i < j else (1 if i == j else 2) * (Lam * sum(oB(i, max(rw(2, i), rw(2, j)) + k) * oB(j, max(rw(2, i), rw(2, j)) + k) for k in range(min(rw(3, i), rw(3, j)) - max(rw(2, i), rw(2, j)))))))
def vX(v: Nat) -> Real:
    return gr(0, vi(v, 0))
def vZ(v: Nat) -> Real:
    return gr(2, vi(v, 1))
def vc(v: Nat) -> Nat:
    return vi(v, 2)
def pid(v: Nat, i: Nat) -> Nat:
    return nT + v * nU + i if i < nU else i
#F vprim
assert all(vc(v) < dz(3) and 4 <= vc(v) and vi(v, 3) < dz(20) and 0 <= vk(v) and all(pa(pid(v, i)) == pa(i) and all(pn(pid(v, i), d) == pn(i, d) and pc(pid(v, i), d) == pc(i, d) + (vX(v) if d == 0 else (0 if d == 1 else vZ(v))) for d in range(3)) for i in range(nU)) for v in range(nv))
#F clas
assert all(pa(rp(d, cl(d, i))) == pa(i) and pc(rp(d, cl(d, i)), d) == pc(i, d) and pn(rp(d, cl(d, i)), d) == pn(i, d) for i in range(nP) for d in range(3)) and all(fi(fo(f) + k) < nP for f in range(mc + nS) for k in range(fn(f)))
@table(dz(3))
def thp(c: Nat) -> Real:
    return (1 + cp(c, 10)) * cp(c, 12) * (ar_p(0) + ar_p(1)) + (1 + 1 / cp(c, 11)) * rc(cw(c, 3), 0) / kT
#F pcl
assert all(c < 4 or (all(ra(3, ek(cw(c, 1 + e), k)) == ra(cw(c, 1 + e), k) for e in range(2) for k in range(rn(cw(c, 1 + e)))) and 0 < cp(c, 10) and 0 < cp(c, 11) and 0 <= cp(c, 12) and th0 + thp(c) <= 1 and 0 <= cp(c, 1) and cp(c, 3) == 0 and rn(cw(c, 3)) == 1 and ra(cw(c, 3), 0) == cp(c, 6) and cp(c, 0) == 1 and cp(c, 7) / 2 * exp(cp(c, 6) * cp(c, 9)) <= rc(cw(c, 3), 0) and rn(cw(c, 1)) == rn(cw(c, 0)) and all(ra(cw(c, 1), k) == ra(cw(c, 0), k) and rc(cw(c, 0), k) * exp(ra(cw(c, 0), k) * cp(c, 9)) <= rc(cw(c, 1), k) for k in range(rn(cw(c, 0)))) and all(rv(cw(c, 1), (i / 200) ** 2) <= cp(c, 12) * rv(2, ((i + 1) / 200) ** 2) for i in range(10000)) and rv(cw(c, 1), 2500) <= cp(c, 12) * rt(2, 2500)) for c in range(dz(3))) and all(0 <= rc(2, k) for k in range(rn(2)))
def I1(a: Real, A: Real, b: Real, B: Real, g: Real, R: Real, n: Nat, m: Nat) -> Real:
    p = a + b + g
    u = (a * A + b * B + g * R) / p
    return sqrt(pi / p) * exp(p * u ** 2 - a * A ** 2 - b * B ** 2 - g * R ** 2) * Wk(n, m, 2 * a * (A - u), 2 * b * (B - u), 2 * a * a / p - 2 * a, 2 * b * b / p - 2 * b, 2 * a * b / p)
def I2(d: Nat, i: Nat, j: Nat, g: Real, R: Real) -> Real:
    return I1(pa(i), pc(i, d), pa(j), pc(j, d), g, R, pn(i, d), pn(j, d))
@table(dz(14), dz(16), dz(16), rn(3))
def Tx(g: Nat, a: Nat, b: Nat, k: Nat) -> Real:
    return I2(0, rp(0, a), rp(0, b), ra(3, k), gr(0, g))
@table(dz(16), dz(16), rn(3))
def Ty(a: Nat, b: Nat, k: Nat) -> Real:
    return I2(1, rp(1, a), rp(1, b), ra(3, k), 0)
@table(dz(15), dz(17), dz(17), rn(3))
def Tz(g: Nat, a: Nat, b: Nat, k: Nat) -> Real:
    return I2(2, rp(2, a), rp(2, b), ra(3, k), gr(2, g))
def fS(v: Nat, i: Nat, j: Nat, w: Nat) -> Real:
    return 0 if yodd(i, j) == 1 else sum(rc(w, k) * (Tx(vi(v, 0), cl(0, i), cl(0, j), ek(w, k)) * Ty(cl(1, i), cl(1, j), ek(w, k)) * Tz(vi(v, 1), cl(2, i), cl(2, j), ek(w, k))) for k in range(rn(w)))
def ok(i: Nat) -> Real:
    return kB if i < nU else 1
def ot(i: Nat) -> Real:
    return kT if i < nU else 0
def vO0(v: Nat, i: Nat, j: Nat) -> Real:
    return iB(pid(v, i), pid(v, j), cw(vc(v), 2), vX(v), vZ(v), ok(i), ot(i), ok(j), ot(j)) if i < nU or j < nU else fS(v, i, j, cw(vc(v), 2))
def vW0(v: Nat, i: Nat, j: Nat) -> Real:
    return (1 + 1 / cp(vc(v), 10)) * (iS(pid(v, i), pid(v, j), cw(vc(v), 1), vX(v), vZ(v)) if i < nU or j < nU else fS(v, i, j, cw(vc(v), 1))) + (1 + cp(vc(v), 11)) * iK(pid(v, i), pid(v, j), cw(vc(v), 3), vX(v), vZ(v))
def I4(d: Nat, i: Nat, j: Nat, g: Real, R: Real, s: Real, n: Nat, m: Nat) -> Real:
    return I1(pa(i), pc(i, d), pa(j), pc(j, d) + s, g, R, pn(i, d) + n, pn(j, d) + m)
@table(dz(14), dz(16), nU, rn(3), 2)
def TMx(g: Nat, a: Nat, j: Nat, k: Nat, e: Nat) -> Real:
    return I4(0, rp(0, a), j, ra(3, k), gr(0, g), gr(0, g), 0, 2 * e)
@table(dz(14), dz(16), dz(16), dz(3) - 4, 2)
def TKx(g: Nat, a: Nat, b: Nat, c: Nat, e: Nat) -> Real:
    return I4(0, rp(0, a), rp(0, b), ra(cw(c + 4, 3), 0), gr(0, g), 0, e, e)
@table(dz(16), nU, rn(3), 2)
def TMy(a: Nat, j: Nat, k: Nat, e: Nat) -> Real:
    return I4(1, rp(1, a), j, ra(3, k), 0, 0, 0, 2 * e)
@table(dz(16), dz(16), dz(3) - 4, 2)
def TKy(a: Nat, b: Nat, c: Nat, e: Nat) -> Real:
    return I4(1, rp(1, a), rp(1, b), ra(cw(c + 4, 3), 0), 0, 0, e, e)
@table(dz(15), dz(17), nU, rn(3), 2)
def TMz(g: Nat, a: Nat, j: Nat, k: Nat, e: Nat) -> Real:
    return I4(2, rp(2, a), j, ra(3, k), gr(2, g), gr(2, g), 0, 2 * e)
@table(dz(15), dz(17), dz(17), dz(3) - 4, 2)
def TKz(g: Nat, a: Nat, b: Nat, c: Nat, e: Nat) -> Real:
    return I4(2, rp(2, a), rp(2, b), ra(cw(c + 4, 3), 0), gr(2, g), 0, e, e)
def mxS(v: Nat, i: Nat, j: Nat, w: Nat) -> Real:
    return 0 if yodd(i, pid(v, j)) == 1 else sum(rc(w, k) * (TMx(vi(v, 0), cl(0, i), j, ek(w, k), 0) * TMy(cl(1, i), j, ek(w, k), 0) * TMz(vi(v, 1), cl(2, i), j, ek(w, k), 0)) for k in range(rn(w)))
def mxB(v: Nat, i: Nat, j: Nat, w: Nat) -> Real:
    return 0 if yodd(i, pid(v, j)) == 1 else sum(rc(w, k) * (TMx(vi(v, 0), cl(0, i), j, ek(w, k), 0) * TMy(cl(1, i), j, ek(w, k), 0) * (kB * TMz(vi(v, 1), cl(2, i), j, ek(w, k), 0) - kT * TMz(vi(v, 1), cl(2, i), j, ek(w, k), 1)) - kT * (TMx(vi(v, 0), cl(0, i), j, ek(w, k), 1) * TMy(cl(1, i), j, ek(w, k), 0) + TMx(vi(v, 0), cl(0, i), j, ek(w, k), 0) * TMy(cl(1, i), j, ek(w, k), 1)) * TMz(vi(v, 1), cl(2, i), j, ek(w, k), 0)) for k in range(rn(w)))
def stK(v: Nat, i: Nat, j: Nat) -> Real:
    return 0 if yodd(i, j) == 1 else rc(cw(vc(v), 3), 0) * ((TKx(vi(v, 0), cl(0, i), cl(0, j), vc(v) - 4, 1) * TKy(cl(1, i), cl(1, j), vc(v) - 4, 0) + TKx(vi(v, 0), cl(0, i), cl(0, j), vc(v) - 4, 0) * TKy(cl(1, i), cl(1, j), vc(v) - 4, 1)) * TKz(vi(v, 1), cl(2, i), cl(2, j), vc(v) - 4, 0) + TKx(vi(v, 0), cl(0, i), cl(0, j), vc(v) - 4, 0) * TKy(cl(1, i), cl(1, j), vc(v) - 4, 0) * TKz(vi(v, 1), cl(2, i), cl(2, j), vc(v) - 4, 1))
def vO1(v: Nat, i: Nat, j: Nat) -> Real:
    return vO0(v, i, j) if i < nU else (mxB(v, i, j, cw(vc(v), 2)) if j < nU else vO0(v, i, j))
def vW1(v: Nat, i: Nat, j: Nat) -> Real:
    return vW0(v, i, j) if i < nU else (1 + 1 / cp(vc(v), 10)) * (mxS(v, i, j, cw(vc(v), 1)) if j < nU else fS(v, i, j, cw(vc(v), 1))) + (1 + cp(vc(v), 11)) * (iK(pid(v, i), pid(v, j), cw(vc(v), 3), vX(v), vZ(v)) if j < nU else stK(v, i, j))
@table(nv, nP, nP + 1)
def vP(v: Nat, i: Nat, j: Nat) -> Real:
    return vO1(v, i, j) if j <= i else vW1(v, j - 1, i)
def xi(a: Nat) -> Nat:
    return a if a < nU else a + nL
@table(nv, mc, nP)
def vOh(v: Nat, g: Nat, i: Nat) -> Real:
    return sum(fc(fo(g) + kj) * (vP(v, max(i, fi(fo(g) + kj)), min(i, fi(fo(g) + kj)))) for kj in range(fn(g)))
@table(nv, mx1, nP)
def vWh(v: Nat, b: Nat, i: Nat) -> Real:
    return sum(fc(fo(xi(b)) + kj) * (vP(v, min(i, fi(fo(xi(b)) + kj)), max(i, fi(fo(xi(b)) + kj)) + 1)) for kj in range(fn(xi(b))))
@table(nv, mc, mc)
def vN(v: Nat, f: Nat, g: Nat) -> Real:
    return sum(fc(fo(f) + ki) * (vOh(v, g, fi(fo(f) + ki))) for ki in range(fn(f))) + dl(f, g, 0.0000000001)
@table(nv, nU, nP)
def vGp(v: Nat, i: Nat, j: Nat) -> Real:
    return iG(pid(v, i), pid(v, j))
@table(nv, nU, nP)
def vSp(v: Nat, i: Nat, j: Nat) -> Real:
    return tS(pid(v, i), pid(v, j), 0, 0, 0)
@table(nv, nU, mz1)
def vGf(v: Nat, f: Nat, g: Nat) -> Real:
    return sum(fc(fo(f) + ki) * (sum(fc(fo(g) + kj) * (vGp(v, fi(fo(f) + ki), fi(fo(g) + kj))) for kj in range(fn(g)))) for ki in range(fn(f)))
@table(nv, nU, mc)
def vSf(v: Nat, f: Nat, g: Nat) -> Real:
    return sum(fc(fo(f) + ki) * (sum(fc(fo(g) + kj) * (vSp(v, fi(fo(f) + ki), fi(fo(g) + kj))) for kj in range(fn(g)))) for ki in range(fn(f)))
def vG(v: Nat, a: Nat, b: Nat) -> Real:
    return vGf(v, a, xi(b)) if a < nU else (vGf(v, b, xi(a)) if b < nU else oG(a - nU, b - nU))
def vR(v: Nat, f: Nat, b: Nat) -> Real:
    return vGf(v, f, xi(b)) if f < nU else (vSf(v, b, f) if b < nU else oS(f - nU, nL + (b - nU)))
def vA1(v: Nat, a: Nat, i: Nat) -> Real:
    return ((dl(xi(a), (i), -1)) if i < mz1 else (((vG(v, a, (i - mz1))) if i - mz1 < mx1 else (0))))
def vA2(v: Nat, f: Nat, i: Nat) -> Real:
    return ((dl(f, (i), cp(vc(v), 10))) if i < mz1 else (((-(1 + cp(vc(v), 10)) * vR(v, f, (i - mz1))) if i - mz1 < mx1 else (vN(v, f, (i - mz1 - mx1))))))
vn = mz1 + (mx1 + mc)
@table(nv, vn, dz(18))
def vA(v: Nat, i: Nat, r: Nat) -> Real:
    return vA1(v, rw(5, r), i) if rw(4, r) == 0 and rw(5, r) < mx1 else (vA2(v, rw(5, r), i) if rw(5, r) < mc else 0)
def Hz(dk: Real, s: Real, i: Nat, j: Nat) -> Real:
    return Hm(i, j) + dl(i, j, dk if i < nL else s)
def kz(c: Nat, i: Nat, j: Nat) -> Real:
    return km(c, i, j) if i < nM and j < nM else 0
def FF(v: Nat, i: Nat, j: Nat) -> Real:
    return sum(vF(v, m, i) * vF(v, m, j) for m in range(vi(v, 4)))
def vWx(v: Nat, a: Nat, b: Nat) -> Real:
    return sum(fc(fo(xi(a)) + ki) * (vWh(v, b, fi(fo(xi(a)) + ki))) for ki in range(fn(xi(a))))
def vQ(v: Nat, i: Nat, j: Nat) -> Real:
    return ((((((0) if j < nU else 0) if i < nU else (0 if j < nU else (Hz(vk(v), 0, (i - nU), (j - nU)) + kz(vi(v, 3), (i - nU), (j - nU))))) + (FF(v, i, j) if i < mc and j < mc else 0)) if j < mz1 else 0) if i < mz1 else (0 if j < mz1 else (((((1 - th0) * vG(v, (i - mz1), (j - mz1)) - vWx(v, (i - mz1), (j - mz1))) if j - mz1 < mx1 else 0) if i - mz1 < mx1 else (0 if j - mz1 < mx1 else (vN(v, (i - mz1 - mx1), (j - mz1 - mx1)) / cp(vc(v), 10)))))))
#F vsup
assert all(rw(7, i) <= dz(18) and all((rw(6, i) <= r and r < rw(7, i)) or vA(v, i, r) == 0 for r in range(dz(18))) for v in range(nv) for i in range(vn))
#F vert
assert all(psd(vn, lambda i, j: vQ(v, i, j) + (0 if i < j else (1 if i == j else 2) * (Lam * sum(vA(v, i, max(rw(6, i), rw(6, j)) + k) * vA(v, j, max(rw(6, i), rw(6, j)) + k) for k in range(min(rw(7, i), rw(7, j)) - max(rw(6, i), rw(6, j))))))) for v in range(nv))
def vSS(v: Nat, f: Nat, g: Nat) -> Real:
    return (sum(fc(fo(f) + ki) * (sum(fc(fo(g) + kj) * (tB(pid(v, fi(fo(f) + ki)), pid(v, fi(fo(g) + kj)), 0, 0, 0, kB, kT, kB, kT)) for kj in range(fn(g)))) for ki in range(fn(f))) if g < nU else vGf(v, f, g)) if f < nU else (vGf(v, g, f) if g < nU else oS(f - nU, g - nU))
de0 = cp(0, 8) + cp(1, 8) + cp(2, 8)
@table(nv)
def vE(v: Nat) -> Real:
    return 12 * (vk(v) + kB - de0 - cp(vc(v), 8)) + 2 * sum(FF(v, f, g) * vSS(v, f, g) for f in range(mc) for g in range(mc))
EC = 28 / 3.033 + 7 / 5.532 + 4 / 2.499 - 66 * dr(2) - 6 * smv(1, 0, 0) - sum(smv(cp(a, 1) * cp(b, 1), cp(a, 2) + cp(b, 2), (nz(a) - nz(b)) ** 2) for a in range(3) for b in range(3)) / 2
#F nuc
assert cp(0, 0) == 7 and cp(1, 0) == 4 and cp(2, 0) == 1 and kT + sum(cp(c, 0) * cp(c, 7) / 2 for c in range(3)) <= 0.5 and all(0 <= cp(c, 1) for c in range(3))
def cv(c: Nat, e: Nat) -> Nat: ...
def cd(c: Nat, a: Nat) -> Real: ...
def cg(i: Nat, j: Nat) -> Nat: ...
def nucl(c: Nat, a: Nat, d: Real, s: Real) -> Real:
    return cp(a, 0) * (3 / (2 * d) - s / (2 * d ** 3)) - smv(cp(a, 1) * cp(c, 1), cp(a, 2) + cp(c, 2), s - cp(c, 9))
#F cell
assert all(all(cv(c, e) < nv and vc(cv(c, e)) == vc(cv(c, 0)) and vi(cv(c, e), 3) == vi(cv(c, 0), 3) and vX(cv(c, e)) == vX(cv(c, 3 * (e % 2))) and vZ(cv(c, e)) == vZ(cv(c, 3 * (e // 2))) and dr(3) <= EC + k0(vi(cv(c, 0), 3)) - smv(cp(vc(cv(c, 0)), 1) ** 2, 2 * cp(vc(cv(c, 0)), 2), 0) / 2 - vE(cv(c, e)) + sum(nucl(vc(cv(c, 0)), a, cd(c, a), vX(cv(c, e)) ** 2 + (vZ(cv(c, e)) - nz(a)) ** 2) for a in range(3)) for e in range(4)) and all(0 < cd(c, a) for a in range(3)) and (vX(cv(c, 3)) - vX(cv(c, 0))) ** 2 + (vZ(cv(c, 3)) - vZ(cv(c, 0))) ** 2 <= 4 * cp(vc(cv(c, 0)), 9) for c in range(dz(19)))
#F cover
assert all((cg(i, j) < dz(19) and vX(cv(cg(i, j), 0)) <= i / 32 and (i + 1) / 32 <= vX(cv(cg(i, j), 3)) and vZ(cv(cg(i, j), 0)) <= j / 32 - 13 and (j + 1) / 32 - 13 <= vZ(cv(cg(i, j), 3))) or dr(4) ** 2 <= (i / 32) ** 2 + dd(j / 32 - 13, (j + 1) / 32 - 13, dr(5)) for i in range(384) for j in range(832)) and 0 <= dr(4) and dr(4) <= 12 and abs(dr(5)) <= 1
def fab(e: Nat, s: Real) -> Real:
    return (1 - th0) * kT - cp(3, 7) / 2 * exp(-cp(3, 6) * s) if e == 0 else (1 - th0) * kB + vk(nv) - rv(cw(3, 0), s)
#F env
assert all(1 <= min(rl(4 + e, sg(i), 0), rl(4 + e, sg(i), sg(i + 1) - sg(i))) * fab(e, max(dr(4) - sqrt(sg(i + 1)), 0) ** 2) for i in range(dz(2)) for e in range(2)) and all(0 < fab(e, 0) and 1 <= rt(4 + e, sg(dz(2))) * fab(e, 0) for e in range(2))
def fR(a: Nat) -> Real:
    return dr(4) - abs(nz(a) - dr(5))
def fPm(q: Real, t: Real, i: Nat) -> Real:
    return min(sml(q, t, sg(i), 0), sml(q, t, sg(i), sg(i + 1) - sg(i)))
#F fnuc
assert all(sqrt(sg(i + 1)) < fR(a) or 0 <= dr(12 + a) + cp(a, 0) / sqrt(sg(i + 1)) + fPm(-cp(a, 1) * cp(3, 1), cp(a, 2) + cp(3, 2), i) for i in range(dz(2)) for a in range(3)) and all(0 < fR(a) and 0 <= dr(12 + a) + smt(-cp(a, 1) * cp(3, 1), cp(a, 2) + cp(3, 2), sg(dz(2))) for a in range(3))
def fk(a: Nat) -> Real:
    return 1 if a == 0 else kB
def ft(a: Nat) -> Real:
    return 0 if a == 0 else kT
def fs(f: Nat) -> Nat:
    return 0 if f < nL else 1
@table(nP, nP, 2, 2)
def fp(i: Nat, j: Nat, a: Nat, b: Nat) -> Real:
    return fk(a) * fk(b) * iS(i, j, 5, 0, dr(5)) + ft(a) * ft(b) * iK(i, j, 4, 0, dr(5))
@table(m1, m1)
def fN(f: Nat, g: Nat) -> Real:
    return sum(fc(fo(nU + f) + ki) * (sum(fc(fo(nU + g) + kj) * (fp(fi(fo(nU + f) + ki), fi(fo(nU + g) + kj), fs(f), fs(g))) for kj in range(fn(nU + g)))) for ki in range(fn(nU + f))) + dl(f, g, 0.0000000001)
def fA(i: Nat, f: Nat) -> Real:
    return ((dl(f, (i), -1)) if i < m1 else (fN(f, (i - m1))))
def fQ(i: Nat, j: Nat) -> Real:
    return (((Hm((i), (j)) + kz(0, (i), (j)) + (FF(nv, (i), (j)) if (i) < nL and (j) < nL else 0)) if j < m1 else 0) if i < m1 else (0 if j < m1 else (fN((i - m1), (j - m1)))))
#F far
assert psd(m1 + m1, lambda i, j: fQ(i, j) + Lam * sum(fA(i, f) * fA(j, f) for f in range(m1)))
#F fE
assert 3 < dz(3) and cp(3, 0) == 1 and dz(20) == 1 and dr(3) <= EC + k0(0) - smv(cp(3, 1) ** 2, 2 * cp(3, 2), 0) / 2 - sum(dr(12 + a) for a in range(3)) - (12 * (vk(nv) + kB - de0 - cp(3, 8)) + 2 * sum(FF(nv, f, g) * oS(f, g) for f in range(nL) for g in range(nL)))
def gA(u: Nat, p: Nat, q: Nat, m: Nat) -> Real: ...
def ga(m: Nat) -> Real: ...
def gp(p: Nat, q: Nat) -> Nat: ...
def gq(m: Nat) -> Nat: ...
nR = dz(21)
nM2 = nM * nM
#F gsup
assert all(gp(p, q) == gq(m) or gA(u, p, q, m) == 0 for p in range(nM) for q in range(nM) for m in range(nR) for u in range(2)) and tz(0, 5) == 6 and tz(0, 6) == nU and tz(0, 7) == nM and dz(20) == 1
def vl(i: Nat, h: Real) -> Real:
    return 3 / (2 * sqrt(sg(i + 1))) - (sg(i) + h) / (2 * sqrt(sg(i + 1)) ** 3) + dr(2) + sml(-1, 0, sg(i), h)
#F urad
assert all(0 < sg(i + 1) and 0 < vl(i, 0) and 0 < vl(i, sg(i + 1) - sg(i)) and 1 <= rl(6, sg(i), 0) * vl(i, 0) and 1 <= rl(6, sg(i), sg(i + 1) - sg(i)) * vl(i, sg(i + 1) - sg(i)) for i in range(dz(2)))
#F utail
assert 0 < dr(2) + smt(-1, 0, sg(dz(2))) and 1 <= rt(6, sg(dz(2))) * (dr(2) + smt(-1, 0, sg(dz(2))))
@table(nM, nM, nM, nM, 2)
def gZ(p: Nat, q: Nat, r: Nat, s: Nat, u: Nat) -> Real:
    return sum(gA(u, p, q, m) * gA(u, r, s, m) for m in range(nR)) if gp(p, q) == gp(r, s) else 0
def gV(q: Nat, r: Nat, p: Nat, s: Nat) -> Real:
    return gZ(p, q, r, s, 0) - gZ(p, q, r, s, 1) - 2 * gZ(s, q, r, p, 1)
@table(nM2, nM2)
def VV(i: Nat, j: Nat) -> Real:
    return gV(i // nM, i % nM, j // nM, j % nM) + gV(i % nM, i // nM, j % nM, j // nM)
@table(nM2, nM2)
def UU(i: Nat, j: Nat) -> Real:
    return Ud(i // nM, j // nM, i % nM, j % nM) + dl(i, j, dr(15))
@table(nM2)
def pr(i: Nat) -> Nat:
    return gp(i // nM, i % nM)
#F usup
assert all(pr(i) == pr(j) or (UU(i, j) == 0 and VV(i, j) == 0) for i in range(nM2) for j in range(nM2))
#F upos
assert psd(nM2, lambda i, j: UU(i, j) - dl(i, j, 0.001))
@table(nM2, nM2)
def VU(j: Nat, i: Nat) -> Real:
    return sum(VV(i, k) * UU(j, k) for k in range(nM2)) if pr(i) == pr(j) else 0
@table(nM2, nM2)
def UVU(i: Nat, j: Nat) -> Real:
    return sum(UU(i, k) * VU(j, k) for k in range(nM2)) if pr(i) == pr(j) else 0
#F uvu
assert psd(nM2, lambda i, j: UU(i, j) - UVU(i, j))
#F kk
assert psd(nM, lambda q, s: sum(2 * ga(m) * gA(0, q, s, m) for m in range(nR)) - sum(gZ(p, q, p, s, 0) + 3 * gZ(p, q, p, s, 1) for p in range(nM)) - km(0, q, s)) and k0(0) + sum(ga(m) ** 2 for m in range(nR)) <= 0
def uZ(a: Nat) -> Real:
    return 7 if a == 0 else (4 if a == 1 else 1)
def uz(a: Nat) -> Real:
    return nz(a) if a < 3 else 3.4
@table(7, 7)
def uH(a: Nat, b: Nat) -> Real:
    return sum(fc(fo(tz(1, 6) + a) + ki) * (sum(fc(fo(tz(1, 6) + b) + kj) * (0.50012 * tK(fi(fo(tz(1, 6) + a) + ki), fi(fo(tz(1, 6) + b) + kj), 0, 0, 0) - sum(uZ(c) * iS(fi(fo(tz(1, 6) + a) + ki), fi(fo(tz(1, 6) + b) + kj), 7, 0, uz(c)) for c in range(4))) for kj in range(fn(tz(1, 6) + b)))) for ki in range(fn(tz(1, 6) + a)))
def lgr(i: Nat) -> Real:
    return 0.00000001 * (exp(0.00005 * i) - 1)
nLg = 26 * dz(2)
#F lrad
assert all((rv(7, lgr(i)) - 0.000001) * sqrt(lgr(i + 1)) <= 1 for i in range(nLg)) and rv(7, lgr(nLg)) <= 0.000001 and all(0 <= rc(7, k) for k in range(rn(7)))
def ul(i: Nat, h: Real) -> Real:
    return rl(8, sg(i), h) + sml(-cp(2, 1), cp(2, 2), sg(i), h) + cp(2, 8)
#F hrad
assert all(rv(cw(2, 0), sg(i)) <= min(ul(i, 0), ul(i, sg(i + 1) - sg(i))) for i in range(dz(2))) and rv(cw(2, 0), sg(dz(2))) <= rt(8, sg(dz(2))) + smt(-cp(2, 1), cp(2, 2), sg(dz(2))) + cp(2, 8) and cp(2, 7) <= 0.00002 and tz(1, 5) == 8 and tz(1, 7) == 7
#F up
assert sum(uC(i, a) * uH(a, b) * uC(i, b) for i in range(12) for a in range(7) for b in range(7)) + dr(16) + 16.669 <= dr(17)
assert -76.001 <= dr(3) and dr(17) < -69.8058
```

## Proof

Comments that start with `-->` or `/->` are Lean's own output: what is new in the first goal and its hypotheses before the next tactic, apart from very long entries. In them, … is a subterm that hasn't changed since that goal or hypothesis was last shown.

```lean
set_option maxRecDepth 10000 in
set_option maxHeartbeats 2000000 in
class F1 : Prop where
  cls :   (∀ «c» : ℕ, «c» < (Numerics.«dz» (3 : ℕ)) → (((0 : ℝ) ≤ (Numerics.«cp» «c» (0 : ℕ))) ∧ (((0 : ℝ) ≤ (Numerics.«cp» «c» (2 : ℕ))) ∧ (((0 : ℝ) ≤ (((2 : ℝ) * (Numerics.«cp» «c» (5 : ℕ))) - (Numerics.«cp» … (the rest restates the numerics in Lean)
set_option maxRecDepth 10000 in
set_option maxHeartbeats 2000000 in
class F2 : Prop where
  fns :   ((∀ «f» : ℕ, «f» < Numerics.«nU» → (((Numerics.«fn» «f») = (1 : ℕ)) ∧ (((Numerics.«fi» (Numerics.«fo» «f»)) = «f») ∧ (((0 : ℝ) < (Numerics.«fc» (Numerics.«fo» «f»))) ∧ (∀ «k» : ℕ, «k» < … (the rest restates the numerics in Lean)
set_option maxRecDepth 10000 in
set_option maxHeartbeats 2000000 in
class F3 : Prop where
  tcl :   (∀ «e» : ℕ, «e» < (2 : ℕ) → (∀ «i» : ℕ, «i» < (Numerics.«tz» «e» (1 : ℕ)) → (∀ «j» : ℕ, «j» < (Numerics.«tz» «e» (1 : ℕ)) → (∀ «d» : ℕ, «d» < (3 : ℕ) → (((Numerics.«tsw» «e» «d» «i» «j») < (2 : ℕ)) ∧ … (the rest restates the numerics in Lean)
set_option maxRecDepth 10000 in
set_option maxHeartbeats 2000000 in
class F4 : Prop where
  gsup :   ((∀ «p» : ℕ, «p» < Numerics.«nM» → (∀ «q» : ℕ, «q» < Numerics.«nM» → (∀ «m» : ℕ, «m» < Numerics.«nR» → (∀ «u» : ℕ, «u» < (2 : ℕ) → (((Numerics.«gp» «p» «q») = (Numerics.«gq» «m»)) ∨ ((Numerics.«gA» … (the rest restates the numerics in Lean)
noncomputable section
namespace Q
open MeasureTheory Real Finset Numerics SchwartzMap LineDeriv

@[simp] lemma He0 (a s) : He 0 a s = 1 := by rw [He]; simp
@[simp] lemma He1 (a s) : He 1 a s = a := by rw [He]; simp
lemma HeS (n : ℕ) (a s) : He (n+1) a s = a * He n a s + n * s * He (n-1) a s := by
  rcases n with _|_|n <;> rw [He] <;> simp

def WF (n : ℕ) (a u s : ℝ) (k : ℕ) : ℝ := n.descFactorial k * s^k * He (n-k) a u
lemma Wk_eq (n m a b u v s) : Wk n m a b u v s = ∑ k ∈ range (m+1), (m.choose k : ℝ) * (WF n a u s k * He (m-k) b v) := by
  unfold Wk WF
  --> ⊢ (if m = 0 then He n a u else if n = 0 then He m b v else ∑ k ∈ range (m + 1), if n < k then 0 else cf n m k * s ^ k * He (n - k) a u * He (m - k) b v) = ∑ k ∈ range (m + 1), ↑(m.choose k) * (↑(n.descFactorial k) * s ^ k * He (n - k) a u * He (m - k) b v)
  split_ifs with h h
  --> h : m = 0  ⊢ He n a u = …
  · simp [h]
  --> h✝ : ¬m = 0;  h : n = 0  ⊢ He m b v = …
  · simp [h, sum_range_succ']
  --> h✝ : ¬m = 0;  h : ¬n = 0  ⊢ (∑ k ∈ range (m + 1), …) = …
  · refine sum_congr rfl fun k _ => ?_
    --> k : ℕ;  x✝ : k ∈ range (m + 1)  ⊢ (if n < k then 0 else …) = …
    split_ifs with h
    --> h : n < k  ⊢ 0 = ↑(m.choose k) * (↑(n.descFactorial k) * s ^ k * He (n - k) a u * He (m - k) b v)
    · simp [Nat.descFactorial_of_lt h]
    --> h : ¬n < k
    --> ⊢ cf n m k * s ^ k * He (n - k) a u * He (m - k) b v = ↑(m.choose k) * (↑(n.descFactorial k) * s ^ k * He (n - k) a u * He (m - k) b v)
    · simp [cf, Nat.descFactorial_eq_factorial_mul_choose]; /-> ⊢ ↑(m.choose k) * (↑k.factorial * ↑(n.choose k)) * s ^ k * He (n - k) a u * He (m - k) b v = ↑(m.choose k) * (↑k.factorial * ↑(n.choose k) * s ^ k * He (n - k) a u * He (m - k) b v) -/ ring
lemma WkS (n m : ℕ) (a b u v s) : Wk n (m+1) a b u v s = b * Wk n m a b u v s + m * v * Wk n (m-1) a b u v s + n * s * Wk (n-1) m a b u v s := by
  simp only [Wk_eq]
  --> ⊢ ∑ k ∈ range (m + 1 + 1), ↑((m + 1).choose k) * (WF n a u s k * He (m + 1 - k) b v) = b * ∑ k ∈ range (m + 1), ↑(m.choose k) * (WF n a u s k * He (m - k) b v) + ↑m * v * ∑ k ∈ range (m - 1 + 1), ↑((m - 1).choose k) * (WF n a u s k * He (m - 1 - k) b v) + ↑n * s * ∑ k ∈ range (m + 1), ↑(m.choose k) * (WF (n - 1) a u s k * He (m - k) b v)
  rw [sum_choose_succ_mul (fun k j => WF n a u s k * He j b v)]
  --> ⊢ ∑ i ∈ range (m + 1), ↑(m.choose i) * (WF n a u s i * He (m + 1 - i) b v) + ∑ i ∈ range (m + 1), ↑(m.choose i) * (WF n a u s (i + 1) * He (m - i) b v) = …
  congr 1
  --> ⊢ ∑ i ∈ range (m + 1), ↑(m.choose i) * (WF n a u s i * He (m + 1 - i) b v) = b * ∑ k ∈ range (m + 1), ↑(m.choose k) * (WF n a u s k * He (m - k) b v) + ↑m * v * ∑ k ∈ range (m - 1 + 1), ↑((m - 1).choose k) * (WF n a u s k * He (m - 1 - k) b v)
  · have : (m:ℝ) * v * ∑ k ∈ range (m-1+1), ((m-1).choose k : ℝ) * (WF n a u s k * He (m-1-k) b v) = ∑ k ∈ range (m+1), (m.choose k : ℝ) * (m-k:ℕ) * v * (WF n a u s k * He (m-k-1) b v) := by
      rcases m with _|m
      --> ⊢ ↑0 * v * ∑ k ∈ range (0 - 1 + 1), ↑((0 - 1).choose k) * (WF n a u s k * He (0 - 1 - k) b v) = ∑ k ∈ range (0 + 1), ↑(Nat.choose 0 k) * ↑(0 - k) * v * (WF n a u s k * He (0 - k - 1) b v)
      · simp
      --> ⊢ ↑(m + 1) * v * ∑ k ∈ range (m + 1 - 1 + 1), ↑((m + 1 - 1).choose k) * (WF n a u s k * He (m + 1 - 1 - k) b v) = ∑ k ∈ range (m + 1 + 1), ↑((m + 1).choose k) * ↑(m + 1 - k) * v * (WF n a u s k * He (m + 1 - k - 1) b v)
      rw [sum_range_succ _ (m+1), mul_sum]; simp only [Nat.sub_self, Nat.cast_zero, mul_zero, zero_mul, add_zero, Nat.add_sub_cancel]
      --> ⊢ ∑ x ∈ range (m + 1), ↑(m + 1) * v * (↑(m.choose x) * (WF n a u s x * He (m - x) b v)) = ∑ x ∈ range (m + 1), ↑((m + 1).choose x) * ↑(m + 1 - x) * v * (WF n a u s x * He (m + 1 - x - 1) b v)
      refine sum_congr rfl fun k _ => ?_
      --> k : ℕ;  x✝ : k ∈ range (m + 1)
      --> ⊢ ↑(m + 1) * v * (↑(m.choose k) * (WF n a u s k * He (m - k) b v)) = ↑((m + 1).choose k) * ↑(m + 1 - k) * v * (WF n a u s k * He (m + 1 - k - 1) b v)
      rw [← Nat.cast_mul, ← Nat.choose_mul_succ_eq, show m+1-k-1 = m-k by omega]; push_cast; /-> ⊢ (↑m + 1) * v * … = ↑(m.choose k) * (↑m + 1) * v * (WF n a u s k * He (m - k) b v) -/ ring
    rw [this, mul_sum, ← sum_add_distrib]
    --> ⊢ … = ∑ x ∈ range (m + 1), (b * (↑(m.choose x) * (WF n a u s x * He (m - x) b v)) + ↑(m.choose x) * ↑(m - x) * v * (WF n a u s x * He (m - x - 1) b v))
    refine sum_congr rfl fun k hk => ?_
    --> k : ℕ;  hk : k ∈ range (m + 1)
    --> ⊢ ↑(m.choose k) * (WF n a u s k * He (m + 1 - k) b v) = b * (↑(m.choose k) * (WF n a u s k * He (m - k) b v)) + ↑(m.choose k) * ↑(m - k) * v * (WF n a u s k * He (m - k - 1) b v)
    rw [show m+1-k = m-k+1 by have := mem_range.1 hk; omega, HeS]; /-> ⊢ ↑(m.choose k) * (WF n a u s k * (b * He (m - k) b v + ↑(m - k) * v * He (m - k - 1) b v)) = … -/ ring
  --> ⊢ ∑ i ∈ range (m + 1), ↑(m.choose i) * (WF n a u s (i + 1) * He (m - i) b v) = ↑n * s * ∑ k ∈ range (m + 1), ↑(m.choose k) * (WF (n - 1) a u s k * He (m - k) b v)
  · rw [mul_sum]; refine sum_congr rfl fun k _ => ?_
    --> k : ℕ;  x✝ : k ∈ range (m + 1)
    --> ⊢ ↑(m.choose k) * (WF n a u s (k + 1) * He (m - k) b v) = ↑n * s * (↑(m.choose k) * …)
    rcases n with _|n
    --> ⊢ ↑(m.choose k) * (WF 0 a u s (k + 1) * He (m - k) b v) = ↑0 * s * (↑(m.choose k) * (WF (0 - 1) a u s k * He (m - k) b v))
    · simp [WF]
    --> ⊢ ↑(m.choose k) * (WF (n + 1) a u s (k + 1) * He (m - k) b v) = ↑(n + 1) * s * (↑(m.choose k) * (WF (n + 1 - 1) a u s k * He (m - k) b v))
    · simp only [WF, Nat.succ_descFactorial_succ, Nat.add_sub_add_right, Nat.add_sub_cancel]; push_cast; /-> ⊢ ↑(m.choose k) * ((↑n + 1) * ↑(n.descFactorial k) * s ^ (k + 1) * He (n - k) a u * He (m - k) b v) = (↑n + 1) * s * (↑(m.choose k) * (↑(n.descFactorial k) * s ^ k * He (n - k) a u * He (m - k) b v)) -/ ring
lemma He_odd (n s) (h : n % 2 = 1) : He n 0 s = 0 := by
  induction n using Nat.twoStepInduction with
  --> h : 0 % 2 = 1  ⊢ He 0 0 s = 0
  | zero => simp at h
  --> h : 1 % 2 = 1  ⊢ He 1 0 s = 0
  | one => simp
  --> a : n % 2 = 1 → He n 0 s = 0;  a✝ : (n + 1) % 2 = 1 → He (n + 1) 0 s = 0;  h : (n + 2) % 2 = 1
  --> ⊢ He (n + 2) 0 s = 0
  | more n a _ => rw [HeS]; /-> ⊢ 0 * He (n + 1) 0 s + ↑(n + 1) * s * He (n + 1 - 1) 0 s = 0 -/ simp [a (by omega)]
lemma Wk_odd (n m u v s) (h : (n+m) % 2 = 1) : Wk n m 0 0 u v s = 0 := by
  rw [Wk_eq]; refine sum_eq_zero fun k hk => ?_
  --> k : ℕ;  hk : k ∈ range (m + 1)  ⊢ ↑(m.choose k) * (WF n 0 u s k * He (m - k) 0 v) = 0
  have := mem_range.1 hk
  --> this : k < m + 1
  obtain h|h|h : n < k ∨ (n-k)%2 = 1 ∨ (m-k)%2 = 1 := by omega
  · simp [WF, Nat.descFactorial_of_lt h]
  all_goals simp [WF, He_odd _ _ h]

def hh (a A : ℝ) (n : ℕ) (x : ℝ) : ℝ := He n (2*a*(A-x)) (-2*a) * exp (-a*(x-A)^2)
lemma hh0 (a A x) : hh a A 0 x = exp (-a*(x-A)^2) := by simp [hh]
lemma hhS (a A n x) : hh a A (n+1) x = 2*a*(A-x) * hh a A n x - 2*a*n * hh a A (n-1) x := by
  simp only [hh, HeS]; /-> ⊢ (2 * a * (A - x) * He n (2 * a * (A - x)) (-2 * a) + ↑n * (-2 * a) * He (n - 1) (2 * a * (A - x)) (-2 * a)) * rexp (-a * (x - A) ^ 2) = 2 * a * (A - x) * (He n (2 * a * (A - x)) (-2 * a) * rexp (-a * (x - A) ^ 2)) - 2 * a * ↑n * (He (n - 1) (2 * a * (A - x)) (-2 * a) * rexp (-a * (x - A) ^ 2)) -/ ring
lemma ind2 {P : ℕ → Prop} (h0 : P 0) (hs : ∀ n, P n → P (n-1) → P (n+1)) (n) : P n := by
  induction n using Nat.strong_induction_on with
  | _ n ih => cases n with
    | zero => exact h0
    | succ n => exact hs n (ih _ (by omega)) (ih _ (by omega))
lemma hh_d (a A n x) : HasDerivAt (hh a A n) (hh a A (n+1) x) x := by
  induction n using ind2 with
  | h0 =>
    --> ⊢ HasDerivAt (hh a A 0) (hh a A (0 + 1) x) x
    rw [funext (hh0 a A)]
    --> ⊢ HasDerivAt (fun x => rexp (-a * (x - A) ^ 2)) (hh a A (0 + 1) x) x
    exact ((((hasDerivAt_id' x).sub_const A).fun_pow 2).const_mul (-a)).exp.congr_deriv (by simp [hh]; /-> ⊢ -(rexp (-(a * (x - A) ^ 2)) * (a * (2 * (x - A)))) = 2 * a * (A - x) * rexp (-(a * (x - A) ^ 2)) -/ ring)
  | hs n p q =>
    --> p : HasDerivAt (hh a A n) (hh a A (n + 1) x) x
    --> q : HasDerivAt (hh a A (n - 1)) (hh a A (n - 1 + 1) x) x
    --> ⊢ HasDerivAt (hh a A (n + 1)) (hh a A (n + 1 + 1) x) x
    rw [funext (hhS a A n)]
    --> ⊢ HasDerivAt (fun x => 2 * a * (A - x) * hh a A n x - 2 * a * ↑n * hh a A (n - 1) x) (hh a A (n + 1 + 1) x) x
    refine (((((hasDerivAt_id' x).const_sub A).const_mul (2*a)).fun_mul p).fun_sub (q.const_mul (2*a*n))).congr_deriv ?_
    --> ⊢ 2 * a * -1 * hh a A n x + 2 * a * (A - x) * hh a A (n + 1) x - 2 * a * ↑n * hh a A (n - 1 + 1) x = hh a A (n + 1 + 1) x
    rw [hhS a A (n+1)]; /-> ⊢ … = 2 * a * (A - x) * hh a A (n + 1) x - 2 * a * ↑(n + 1) * hh a A (n + 1 - 1) x -/ rcases n with _|n <;> simp <;> ring
@[fun_prop] lemma hh_c (a A n) : Continuous (hh a A n) := continuous_iff_continuousAt.2 fun x => (hh_d a A n x).continuousAt
open Polynomial in
lemma hh_p (a A n) : ∃ p : ℝ[X], ∀ x, hh a A n x = p.eval x * hh a A 0 x := by
  induction n using ind2 with
  --> ⊢ ∃ p, ∀ (x : ℝ), hh a A 0 x = eval x p * hh a A 0 x
  | h0 => exact ⟨1, by simp⟩
  | hs n p q =>
    --> p : ∃ p, ∀ (x : ℝ), hh a A n x = eval x p * hh a A 0 x
    --> q : ∃ p, ∀ (x : ℝ), hh a A (n - 1) x = eval x p * hh a A 0 x
    --> ⊢ ∃ p, ∀ (x : ℝ), hh a A (n + 1) x = eval x p * hh a A 0 x
    obtain ⟨p, hp⟩ := p; obtain ⟨q, hq⟩ := q
    --> p : ℝ[X];  hp : ∀ (x : ℝ), hh a A n x = eval x p * hh a A 0 x;  q : ℝ[X]
    --> hq : ∀ (x : ℝ), hh a A (n - 1) x = eval x q * hh a A 0 x
    exact ⟨C (2*a) * (C A - X) * p - C (2*a*n) * q, fun x => by rw [hhS, hp, hq]; simp; /-> x : ℝ  ⊢ 2 * a * (A - x) * (eval x p * hh a A 0 x) - 2 * a * ↑n * (eval x q * hh a A 0 x) = (2 * a * (A - x) * eval x p - 2 * a * ↑n * eval x q) * hh a A 0 x -/ ring⟩
lemma pg_int {a : ℝ} (ha : 0 < a) (A : ℝ) (p : Polynomial ℝ) : Integrable fun x => p.eval x * hh a A 0 x := by
  have : ∀ p : Polynomial ℝ, Integrable fun x : ℝ => p.eval x * exp (-a*x^2) := by
    intro p
    induction p using Polynomial.induction_on' with
    --> ha : 0 < a✝;  q : Polynomial ℝ
    --> a : Integrable (fun x => Polynomial.eval x p * rexp (-a✝ * x ^ 2)) volume
    --> b : Integrable (fun x => Polynomial.eval x q * rexp (-a✝ * x ^ 2)) volume
    --> ⊢ Integrable (fun x => Polynomial.eval x (p + q) * rexp (-a✝ * x ^ 2)) volume
    | add p q a b => simpa [add_mul] using a.fun_add b
    | monomial n c =>
      --> n : ℕ;  c : ℝ
      --> ⊢ Integrable (fun x => Polynomial.eval x ((Polynomial.monomial n) c) * rexp (-a * x ^ 2)) volume
      simpa [mul_assoc] using (integrable_rpow_mul_exp_neg_mul_sq ha (s := n) (by have := n.cast_nonneg (α := ℝ); linarith)).const_mul c
  simpa [hh0] using (this (p.comp (.X + .C A))).comp_sub_right A
def mu (a A b B g R : ℝ) := (a*A+b*B+g*R)/(a+b+g)
def ex (a A b B g R : ℝ) := (a+b+g) * mu a A b B g R ^2 - a*A^2-b*B^2-g*R^2
def J1 (a A b B g R : ℝ) (n m : ℕ) := Wk n m (2*a*(A-mu a A b B g R)) (2*b*(B-mu a A b B g R)) (2*a*a/(a+b+g)-2*a) (2*b*b/(a+b+g)-2*b) (2*a*b/(a+b+g))
lemma hh3 {a b g : ℝ} (h : 0 < a+b+g) (A B R x) : hh a A 0 x * hh b B 0 x * hh g R 0 x = exp (ex a A b B g R) * hh (a+b+g) (mu a A b B g R) 0 x := by
  simp only [hh0, ← exp_add, ex, mu]; congr 1; field_simp; /-> ⊢ (-(a * (x - A) ^ 2) + -(b * (x - B) ^ 2) + -(g * (x - R) ^ 2)) * (a + b + g) = (a * A + b * B + g * R) ^ 2 - a * A ^ 2 * (a + b + g) - b * B ^ 2 * (a + b + g) - g * R ^ 2 * (a + b + g) + -(x * (a + b + g) - (a * A + b * B + g * R)) ^ 2 -/ ring
lemma hh_int {a b g : ℝ} (h : 0 < a+b+g) (A B R n m k) : Integrable fun x => hh a A n x * hh b B m x * hh g R k x := by
  obtain ⟨p, hp⟩ := hh_p a A n; obtain ⟨q, hq⟩ := hh_p b B m; obtain ⟨r, hr⟩ := hh_p g R k
  --> p : Polynomial ℝ;  hp : ∀ (x : ℝ), hh a A n x = Polynomial.eval x p * hh a A 0 x;  q : Polynomial ℝ
  --> hq : ∀ (x : ℝ), hh b B m x = Polynomial.eval x q * hh b B 0 x;  r : Polynomial ℝ
  --> hr : ∀ (x : ℝ), hh g R k x = Polynomial.eval x r * hh g R 0 x
  refine ((pg_int h (mu a A b B g R) (p*q*r)).const_mul (exp (ex a A b B g R))).congr (.of_forall fun x => ?_)
  --> x : ℝ
  --> ⊢ (fun x => rexp (ex a A b B g R) * (Polynomial.eval x (p * q * r) * hh (a + b + g) (mu a A b B g R) 0 x)) x = … x
  simp only []; rw [hp, hq, hr]; simp only [Polynomial.eval_mul]
  --> ⊢ rexp (ex a A b B g R) * (Polynomial.eval x p * Polynomial.eval x q * Polynomial.eval x r * hh (a + b + g) (mu a A b B g R) 0 x) = Polynomial.eval x p * hh a A 0 x * (Polynomial.eval x q * hh b B 0 x) * (Polynomial.eval x r * hh g R 0 x)
  linear_combination (-p.eval x * q.eval x * r.eval x) * hh3 h A B R x
lemma hh_rec {a b g : ℝ} (h : 0 < a+b+g) (A B R) (n m : ℕ) : ∫ x, hh a A n x * hh b B (m+1) x * hh g R 0 x =
    2*b*(B-mu a A b B g R) * (∫ x, hh a A n x * hh b B m x * hh g R 0 x) + m * (2*b*b/(a+b+g)-2*b) * (∫ x, hh a A n x * hh b B (m-1) x * hh g R 0 x) + n * (2*a*b/(a+b+g)) * ∫ x, hh a A (n-1) x * hh b B m x * hh g R 0 x := by
  have I := hh_int h A B R
  --> I : ∀ (n m k : ℕ), Integrable (fun x => hh a A n x * hh b B m x * hh g R k x) volume
  have Id := ((I (n+1) m 0).fun_add (I n (m+1) 0)).fun_add (I n m 1)
  --> Id : Integrable (fun i => hh a A (n + 1) i * hh b B m i * hh g R 0 i + hh a A n i * hh b B (m + 1) i * hh g R 0 i + hh a A n i * hh b B m i * hh g R 1 i) volume
  have z := integral_eq_zero_of_hasDerivAt_of_integrable (fun x => (((hh_d a A n x).fun_mul (hh_d b B m x)).fun_mul (hh_d g R 0 x)).congr_deriv (by simp only [zero_add]; ring)) Id (I n m 0)
  --> z : ∫ (x : ℝ), hh a A (n + 1) x * hh b B m x * hh g R 0 x + hh a A n x * hh b B (m + 1) x * hh g R 0 x + hh a A n x * hh b B m x * hh g R 1 x = 0
  have z := congrArg (b/(a+b+g) * ·) z
  --> z : b / (a + b + g) * … = b / (a + b + g) * 0
  simp only [mul_zero] at z
  --> z : b / (a + b + g) * ∫ (x : ℝ), hh a A (n + 1) x * hh b B m x * hh g R 0 x + hh a A n x * hh b B (m + 1) x * hh g R 0 x + hh a A n x * hh b B m x * hh g R 1 x = 0
  rw [← sub_zero (∫ x, hh a A n x * hh b B (m+1) x * hh g R 0 x), ← z]
  --> ⊢ (∫ (x : ℝ), …) - b / (a + b + g) * ∫ (x : ℝ), hh a A (n + 1) x * hh b B m x * hh g R 0 x + hh a A n x * hh b B (m + 1) x * hh g R 0 x + hh a A n x * hh b B m x * hh g R 1 x = …
  simp only [← integral_const_mul]
  rw [← integral_sub (I _ _ _) (Id.const_mul _), ← integral_add ((I _ _ _).const_mul _) ((I _ _ _).const_mul _), ← integral_add (((I _ _ _).const_mul _).fun_add ((I _ _ _).const_mul _)) ((I _ _ _).const_mul _)]
  congr 1; ext x; simp only [hhS, mu]; push_cast; field_simp; /-> x : ℝ  ⊢ (long) -/ ring
lemma hh_I {a b g : ℝ} (h : 0 < a+b+g) (A B R n m) : ∫ x, hh a A n x * hh b B m x * hh g R 0 x = √(π/(a+b+g)) * exp (ex a A b B g R) * J1 a A b B g R n m := by
  induction m using ind2 generalizing n with
  --> p : ∀ (n : ℕ), ∫ (x : ℝ), hh a A n x * hh b B m x * hh g R 0 x = √(π / (a + b + g)) * rexp (ex a A b B g R) * J1 a A b B g R n m
  --> q : ∀ (n : ℕ), ∫ (x : ℝ), hh a A n x * hh b B (m - 1) x * hh g R 0 x = √(π / (a + b + g)) * rexp (ex a A b B g R) * J1 a A b B g R n (m - 1)
  --> ⊢ ∫ (x : ℝ), hh a A n x * hh b B (m + 1) x * hh g R 0 x = … * J1 a A b B g R n (m + 1)
  | hs m p q => rw [hh_rec h, p, p, q]; simp only [J1, WkS]; ring
  | h0 =>
    --> ⊢ ∫ (x : ℝ), hh a A n x * hh b B 0 x * hh g R 0 x = … * J1 a A b B g R n 0
    induction n using ind2 with
    | h0 =>
      --> ⊢ ∫ (x : ℝ), hh a A 0 x * hh b B 0 x * hh g R 0 x = … * J1 a A b B g R 0 0
      simp only [hh3 h]; simp only [integral_const_mul, hh0]
      --> ⊢ rexp (ex a A b B g R) * ∫ (a_1 : ℝ), rexp (-(a + b + g) * (a_1 - mu a A b B g R) ^ 2) = …
      rw [integral_sub_right_eq_self (fun x => exp (-(a+b+g)*x^2)), integral_gaussian]; /-> ⊢ rexp (ex a A b B g R) * √(π / (a + b + g)) = √(π / (a + b + g)) * rexp (ex a A b B g R) * J1 a A b B g R 0 0 -/ simp [J1, Wk, mul_comm]
    | hs n p q =>
      --> p : ∫ (x : ℝ), hh a A n x * hh b B 0 x * hh g R 0 x = √(π / (a + b + g)) * rexp (ex a A b B g R) * J1 a A b B g R n 0
      --> q : ∫ (x : ℝ), hh a A (n - 1) x * hh b B 0 x * hh g R 0 x = √(π / (a + b + g)) * rexp (ex a A b B g R) * J1 a A b B g R (n - 1) 0
      --> ⊢ ∫ (x : ℝ), hh a A (n + 1) x * hh b B 0 x * hh g R 0 x = … * J1 a A b B g R (n + 1) 0
      have := hh_rec (a := b) (b := a) (g := g) (by linarith) B A R 0 n
      --> this : ∫ (x : ℝ), hh b B 0 x * hh a A (n + 1) x * hh g R 0 x = ((2 * a * (A - mu b B a A g R) * ∫ (x : ℝ), hh b B 0 x * hh a A n x * hh g R 0 x) + ↑n * (2 * a * a / (b + a + g) - 2 * a) * ∫ (x : ℝ), hh b B 0 x * hh a A (n - 1) x * hh g R 0 x) + ↑0 * (2 * b * a / (b + a + g)) * ∫ (x : ℝ), hh b B (0 - 1) x * hh a A n x * hh g R 0 x
      simp only [mul_comm (hh b B _ _)] at this
      --> this : ∫ (x : ℝ), hh a A (n + 1) x * hh b B 0 x * hh g R 0 x = ((2 * a * (A - mu b B a A g R) * ∫ (x : ℝ), hh a A n x * hh b B 0 x * hh g R 0 x) + … * ∫ (x : ℝ), hh a A (n - 1) x * hh b B 0 x * hh g R 0 x) + ↑0 * (2 * b * a / (b + a + g)) * ∫ (x : ℝ), hh a A n x * hh b B (0 - 1) x * hh g R 0 x
      rw [this, p, q]; simp only [J1, Wk, if_true, HeS, mu, add_comm b a, add_comm (b*B)]; push_cast; ring

abbrev F := 𝓢(Space, ℝ)
def ee (d : Fin 3) : Space := EuclideanSpace.single d 1
def D (d : Fin 3) : F →ₗ[ℝ] F := (lineDerivOpCLM ℝ F (ee d)).toLinearMap
lemma D_ap (d f x) : D d f x = fderiv ℝ f x (ee d) := rfl
lemma nsq (x : Space) : ‖x‖^2 = x 0^2 + x 1^2 + x 2^2 := by simp [EuclideanSpace.norm_sq_eq, Fin.sum_univ_three]
def gs (a : ℝ) (R x : Space) := exp (-a*‖x-R‖^2)
lemma gs_eq (a R x) : gs a R x = ∏ d, hh a (R d) 0 (x d) := by
  simp only [gs, nsq, Fin.prod_univ_three, hh0, ← exp_add, PiLp.sub_apply]; congr 1; /-> ⊢ -a * ((x.ofLp 0 - R.ofLp 0) ^ 2 + (x.ofLp 1 - R.ofLp 1) ^ 2 + (x.ofLp 2 - R.ofLp 2) ^ 2) = -a * (x.ofLp 0 - R.ofLp 0) ^ 2 + -a * (x.ofLp 1 - R.ofLp 1) ^ 2 + -a * (x.ofLp 2 - R.ofLp 2) ^ 2 -/ ring
lemma gs_S {a : ℝ} (ha : 0 < a) (R : Space) : ∃ f : F, ∀ x, f x = gs a R x := …  -- left out, as it's proved elsewhere
def p3 (a : ℝ) (c : Space) (i j k : ℕ) (x : Space) := hh a (c 0) i (x 0) * hh a (c 1) j (x 1) * hh a (c 2) k (x 2)
lemma p3_d {f : F} {a c i j k} (h : ∀ x, f x = p3 a c i j k x) (x) : D 0 f x = p3 a c (i+1) j k x ∧ D 1 f x = p3 a c i (j+1) k x ∧ D 2 f x = p3 a c i j (k+1) x := by
  have H := fun (d : Fin 3) n => (hh_d a (c d) n (x d)).comp_hasFDerivAt x (EuclideanSpace.proj d : Space →L[ℝ] ℝ).hasFDerivAt
  --> H : ∀ (d : Fin 3) (n : ℕ), HasFDerivAt (hh a (c.ofLp d) n ∘ ⇑(EuclideanSpace.proj d)) (hh a (c.ofLp d) (n + 1) (x.ofLp d) • EuclideanSpace.proj d) x
  have : HasFDerivAt (p3 a c i j k) _ x := ((H 0 i).mul (H 1 j)).mul (H 2 k)
  simp only [D_ap, funext h, this.fderiv]
  simp [ee, p3]; /-> ⊢ hh a (c.ofLp 2) k (x.ofLp 2) * (hh a (c.ofLp 1) j (x.ofLp 1) * hh a (c.ofLp 0) (i + 1) (x.ofLp 0)) = hh a (c.ofLp 0) (i + 1) (x.ofLp 0) * hh a (c.ofLp 1) j (x.ofLp 1) * hh a (c.ofLp 2) k (x.ofLp 2) ∧ hh a (c.ofLp 2) k (x.ofLp 2) * (hh a (c.ofLp 0) i (x.ofLp 0) * hh a (c.ofLp 1) (j + 1) (x.ofLp 1)) = hh a (c.ofLp 0) i (x.ofLp 0) * hh a (c.ofLp 1) (j + 1) (x.ofLp 1) * hh a (c.ofLp 2) k (x.ofLp 2) -/ refine ⟨?_, ?_⟩ <;> ring
lemma p3_S {a : ℝ} (ha : 0 < a) (c i j k) : ∃ f : F, ∀ x, f x = p3 a c i j k x := by
  induction i with
  --> h : ∃ f, ∀ (x : Space), f x = p3 a c i j k x  ⊢ ∃ f, ∀ (x : Space), f x = p3 a c (i + 1) j k x
  | succ i h => obtain ⟨f, h⟩ := h; /-> f : F;  h : ∀ (x : Space), f x = p3 a c i j k x -/ exact ⟨_, fun x => (p3_d h x).1⟩
  --> ⊢ ∃ f, ∀ (x : Space), f x = p3 a c 0 j k x
  | zero => induction j with
    --> h : ∃ f, ∀ (x : Space), f x = p3 a c 0 i k x  ⊢ ∃ f, ∀ (x : Space), f x = p3 a c 0 (i + 1) k x
    | succ i h => obtain ⟨f, h⟩ := h; /-> f : F;  h : ∀ (x : Space), f x = p3 a c 0 i k x -/ exact ⟨_, fun x => (p3_d h x).2.1⟩
    --> ⊢ ∃ f, ∀ (x : Space), f x = p3 a c 0 0 k x
    | zero => induction k with
      --> h : ∃ f, ∀ (x : Space), f x = p3 a c 0 0 i x  ⊢ ∃ f, ∀ (x : Space), f x = p3 a c 0 0 (i + 1) x
      | succ i h => obtain ⟨f, h⟩ := h; /-> f : F;  h : ∀ (x : Space), f x = p3 a c 0 0 i x -/ exact ⟨_, fun x => (p3_d h x).2.2⟩
      --> ⊢ ∃ f, ∀ (x : Space), f x = p3 a c 0 0 0 x
      | zero => simpa only [gs_eq, Fin.prod_univ_three, p3] using gs_S ha c
lemma pa_pos (i) : 0 < pa i := lt_max_of_lt_right (by norm_num)
lemma ra_nn (w k) : 0 ≤ ra w k := abs_nonneg _
def pcv (i : ℕ) : Space := !₂[pc i 0, pc i 1, pc i 2]
def pu' (i x y z : ℕ) : F := (p3_S (pa_pos i) (pcv i) (pn i 0 + x) (pn i 1 + y) (pn i 2 + z)).choose
lemma pu'_ap (i x y z r) : pu' i x y z r = p3 (pa i) (pcv i) (pn i 0 + x) (pn i 1 + y) (pn i 2 + z) r := (p3_S (pa_pos i) _ _ _ _).choose_spec r
def pu (i : ℕ) := pu' i 0 0 0
lemma pu_ap (i r) : pu i r = ∏ d : Fin 3, hh (pa i) (pc i d) (pn i d) (r d) := by simp [pu, pu'_ap, p3, Fin.prod_univ_three, pcv]
lemma pu_D (i x y z) : D 0 (pu' i x y z) = pu' i (x+1) y z ∧ D 1 (pu' i x y z) = pu' i x (y+1) z ∧ D 2 (pu' i x y z) = pu' i x y (z+1) := by
  have := p3_d (pu'_ap i x y z)
  --> this : ∀ (x_1 : Space), ((D 0) (pu' i x y z)) x_1 = p3 (pa i) (pcv i) (pn i 0 + x + 1) (pn i 1 + y) (pn i 2 + z) x_1 ∧ ((D 1) (pu' i x y z)) x_1 = p3 (pa i) (pcv i) (pn i 0 + x) (pn i 1 + y + 1) (pn i 2 + z) x_1 ∧ ((D 2) (pu' i x y z)) x_1 = p3 (pa i) (pcv i) (pn i 0 + x) (pn i 1 + y) (pn i 2 + z + 1) x_1
  refine ⟨?_, ?_, ?_⟩ <;> ext r <;> simp only [this r, pu'_ap, add_assoc]
lemma sep (f : Fin 3 → ℝ → ℝ) : ∫ x : Space, ∏ d, f d (x d) = ∏ d, ∫ t, f d t := by
  rw [← integral_fintype_prod_volume_eq_prod]
  exact (EuclideanSpace.volume_preserving_symm_measurableEquiv_toLp (Fin 3)).integral_comp' (fun x => ∏ d, f d (x d))

abbrev BC := BoundedContinuousFunction Space ℝ
lemma gs_le {a : ℝ} (h : 0 ≤ a) (R x) : gs a R x ≤ 1 := exp_le_one_iff.2 (by nlinarith [sq_nonneg ‖x-R‖])
lemma gs_pos (a R x) : 0 < gs a R x := exp_pos _
def gb (a : ℝ) (h : 0 ≤ a) (R : Space) : BC := .ofNormedAddCommGroup (gs a R) (by unfold gs; fun_prop) 1 fun x => by
  --> ⊢ ‖gs a R x‖ ≤ 1
  rw [norm_of_nonneg (gs_pos ..).le]; /-> ⊢ gs a R x ≤ 1 -/ exact gs_le h ..
@[simp] lemma gb_ap (a h R x) : gb a h R x = gs a R x := rfl
def rb (w : ℕ) (R : Space) : BC := ∑ k ∈ range (rn w), rc w k • gb (ra w k) (ra_nn w k) R
lemma rb_ap (w R x) : rb w R x = rv w (‖x-R‖^2) := by simp [rb, rv, gs]
lemma int_mul {h : Space → ℝ} (hi : Integrable h) (g : F) : Integrable fun x => h x * g x :=
  hi.mul_bdd g.continuous.aestronglyMeasurable (.of_forall (g.norm_le_seminorm ℝ))
lemma P_int (w : BC) (f g : F) : Integrable fun x => w x * f x * g x :=
  int_mul (f.integrable.bdd_mul w.continuous.aestronglyMeasurable (.of_forall w.norm_coe_le_norm)) g
abbrev Fm := F →ₗ[ℝ] F →ₗ[ℝ] ℝ
def P0 (w : BC) : Fm := LinearMap.mk₂ ℝ (fun f g : F => ∫ x, w x * f x * g x)
  (fun f g h => by rw [← integral_add (P_int ..) (P_int ..)]; congr 1; ext; simp; /-> x✝ : Space  ⊢ w x✝ * (f x✝ + g x✝) * h x✝ = w x✝ * f x✝ * h x✝ + w x✝ * g x✝ * h x✝ -/ ring)
  (fun f g h => by rw [← integral_smul]; congr 1; ext; simp; /-> x✝ : Space  ⊢ w x✝ * (f * g x✝) * h x✝ = f * (w x✝ * g x✝ * h x✝) -/ ring)
  (fun f g h => by rw [← integral_add (P_int ..) (P_int ..)]; congr 1; ext; simp; /-> x✝ : Space  ⊢ w x✝ * f x✝ * (g x✝ + h x✝) = w x✝ * f x✝ * g x✝ + w x✝ * f x✝ * h x✝ -/ ring)
  (fun f g h => by rw [← integral_smul]; congr 1; ext; simp; /-> x✝ : Space  ⊢ w x✝ * g x✝ * (f * h x✝) = f * (w x✝ * g x✝ * h x✝) -/ ring)
def P : BC →ₗ[ℝ] Fm where
  toFun := P0
  map_add' a b := by
    --> ⊢ P0 (a + b) = P0 a + P0 b
    ext f g; simp only [P0, LinearMap.add_apply, LinearMap.mk₂_apply]
    --> f g : F
    --> ⊢ ∫ (x : Space), (a + b) x * f x * g x = (∫ (x : Space), a x * f x * g x) + ∫ (x : Space), b x * f x * g x
    rw [← integral_add (P_int ..) (P_int ..)]; congr 1; ext; simp; /-> x✝ : Space  ⊢ (a x✝ + b x✝) * f x✝ * g x✝ = a x✝ * f x✝ * g x✝ + b x✝ * f x✝ * g x✝ -/ ring
  map_smul' a b := by
    --> ⊢ P0 (a • b) = (RingHom.id ℝ) a • P0 b
    ext f g; simp only [P0, LinearMap.smul_apply, LinearMap.mk₂_apply]
    --> f g : F  ⊢ ∫ (x : Space), (a • b) x * f x * g x = (RingHom.id ℝ) a • ∫ (x : Space), b x * f x * g x
    rw [← integral_smul]; congr 1; ext; simp; /-> x✝ : Space  ⊢ a * b x✝ * f x✝ * g x✝ = a * (b x✝ * f x✝ * g x✝) -/ ring
lemma P_ap (w f g) : P w f g = ∫ x, w x * f x * g x := rfl
lemma P_sy (w f g) : P w f g = P w g f := by simp only [P_ap, mul_right_comm]
lemma P_nn {w : BC} (h : ∀ x, 0 ≤ w x) (f) : 0 ≤ P w f f := integral_nonneg fun x => by
  --> ⊢ 0 x ≤ w x * f x * f x
  simp only [mul_assoc]; /-> ⊢ 0 x ≤ w x * (f x * f x) -/ exact mul_nonneg (h x) (mul_self_nonneg _)
def K (w : BC) : Fm := ∑ d, (P w).compl₁₂ (D d) (D d)
lemma K_ap (w f g) : K w f g = ∑ d, P w (D d f) (D d g) := by simp [K]
lemma K_sy (w f g) : K w f g = K w g f := by simp only [K_ap, P_sy]
lemma K_nn {w : BC} (h : ∀ x, 0 ≤ w x) (f) : 0 ≤ K w f f := by rw [K_ap]; /-> ⊢ 0 ≤ ∑ d, ((P w) ((D d) f)) ((D d) f) -/ exact sum_nonneg fun _ _ => P_nn h _
def Op (k t : ℝ) : F →ₗ[ℝ] F := k • LinearMap.id - t • ∑ d, D d ∘ₗ D d
lemma Op_P (k t f g) : P 1 (Op k t f) g = k * P 1 f g + t * K 1 f g := by
  have this (d) : P 1 (D d (D d f)) g = - P 1 (D d f) (D d g) := by
    rw [P_sy, P_sy 1 (D d f)]; simp only [P_ap, BoundedContinuousFunction.coe_one, Pi.one_apply, one_mul]
    --> ⊢ ∫ (x : Space), g x * ((D d) ((D d) f)) x = -∫ (x : Space), ((D d) g) x * ((D d) f) x
    exact integral_mul_lineDerivOp_right_eq_neg_left g (D d f) (ee d)
  simp [Op, K_ap, this]
def xz (X Z : ℝ) : Space := !₂[X, 0, Z]
def pre (i j : ℕ) (g X Z : ℝ) := √(π/(pa i+pa j+g))^3 * exp ((pa i+pa j+g) * (mu (pa i) (pc i 0) (pa j) (pc j 0) g X * mu (pa i) (pc i 0) (pa j) (pc j 0) g X + mu (pa i) (pc i 1) (pa j) (pc j 1) g 0 * mu (pa i) (pc i 1) (pa j) (pc j 1) g 0 + mu (pa i) (pc i 2) (pa j) (pc j 2) g Z * mu (pa i) (pc i 2) (pa j) (pc j 2) g Z) - pq i - pq j - g * (X*X+Z*Z))
lemma P_pu (i j g h X Z x y z x' y' z') : P (gb g h (xz X Z)) (pu' i x y z) (pu' j x' y' z') = pre i j g X Z *
    (J1 (pa i) (pc i 0) (pa j) (pc j 0) g X (pn i 0+x) (pn j 0+x') * J1 (pa i) (pc i 1) (pa j) (pc j 1) g 0 (pn i 1+y) (pn j 1+y') * J1 (pa i) (pc i 2) (pa j) (pc j 2) g Z (pn i 2+z) (pn j 2+z')) := by
  have hp : 0 < pa i + pa j + g := by linarith [pa_pos i, pa_pos j]
  have := sep fun d t => hh (pa i) (pcv i d) (pn i d + ![x,y,z] d) t * hh (pa j) (pcv j d) (pn j d + ![x',y',z'] d) t * hh g (xz X Z d) 0 t
  --> this : ∫ (x_1 : Space), ∏ d, hh (pa i) ((pcv i).ofLp d) (pn i ↑d + ![x, y, z] d) (x_1.ofLp d) * hh (pa j) ((pcv j).ofLp d) (pn j ↑d + ![x', y', z'] d) (x_1.ofLp d) * hh g ((xz X Z).ofLp d) 0 (x_1.ofLp d) = ∏ d, ∫ (t : ℝ), hh (pa i) ((pcv i).ofLp d) (pn i ↑d + ![x, y, z] d) t * hh (pa j) ((pcv j).ofLp d) (pn j ↑d + ![x', y', z'] d) t * hh g ((xz X Z).ofLp d) 0 t
  simp only [hh_I hp] at this
  refine Eq.trans ?_ (this.trans ?_)
  --> ⊢ … = ∫ (x_1 : Space), ∏ x_2, hh (pa i) ((pcv i).ofLp x_2) (pn i ↑x_2 + ![x, y, z] x_2) (x_1.ofLp x_2) * hh (pa j) ((pcv j).ofLp x_2) (pn j ↑x_2 + ![x', y', z'] x_2) (x_1.ofLp x_2) * hh g ((xz X Z).ofLp x_2) 0 (x_1.ofLp x_2)
  · rw [P_ap]; congr 1; ext r; simp [gs_eq, pu'_ap, p3, Fin.prod_univ_three]; /-> r : Space  ⊢ (long) -/ ring
  --> ⊢ ∏ x_1, √(π / (pa i + pa j + g)) * rexp (ex (pa i) ((pcv i).ofLp x_1) (pa j) ((pcv j).ofLp x_1) g ((xz X Z).ofLp x_1)) * J1 (pa i) ((pcv i).ofLp x_1) (pa j) ((pcv j).ofLp x_1) g ((xz X Z).ofLp x_1) (pn i ↑x_1 + ![x, y, z] x_1) (pn j ↑x_1 + ![x', y', z'] x_1) = …
  · have : pre i j g X Z = √(π/(pa i+pa j+g))^3 * (exp (ex (pa i) (pc i 0) (pa j) (pc j 0) g X) * exp (ex (pa i) (pc i 1) (pa j) (pc j 1) g 0) * exp (ex (pa i) (pc i 2) (pa j) (pc j 2) g Z)) := by
      simp only [pre, ← exp_add, ex, pq]; congr 2; ring
    rw [this]; simp [Fin.prod_univ_three, pcv, xz]; ring
lemma tS_eq (i j g h X Z) : tS i j g X Z = P (gb g h (xz X Z)) (pu i) (pu j) := by
  simp only [pu, P_pu, tS, pre, J1, mu, mul_zero, add_zero, Nat.cast_ofNat]
lemma tK_eq (i j g h X Z) : tK i j g X Z = K (gb g h (xz X Z)) (pu i) (pu j) := by
  simp only [K_ap, Fin.sum_univ_three, pu, pu_D, P_pu, tK, pre, J1, mu, mul_zero, add_zero, zero_add, Nat.cast_ofNat]; ring
lemma Op_pu (k t i) : Op k t (pu i) = k • pu' i 0 0 0 - t • (pu' i 2 0 0 + pu' i 0 2 0 + pu' i 0 0 2) := by
  simp [Op, Fin.sum_univ_three, pu, pu_D]
lemma tB_eq (i j g h X Z k t k' t') : tB i j g X Z k t k' t' = P (gb g h (xz X Z)) (Op k t (pu i)) (Op k' t' (pu j)) := by
  simp only [Op_pu, map_sub, map_add, map_smul, LinearMap.sub_apply, LinearMap.add_apply, LinearMap.smul_apply, smul_eq_mul]
  simp only [P_pu, tB, pre, J1, mu, mul_zero, add_zero, zero_add, Nat.cast_ofNat]; ring
lemma yodd_z {i j} (h : yodd i j = 1) (w X Z x y z x' y' z') (e : (y+y')%2 = 0) : P (rb w (xz X Z)) (pu' i x y z) (pu' j x' y' z') = 0 := by
  obtain ⟨a, b, c⟩ : (pn i 1 + pn j 1) % 2 = 1 ∧ pc i 1 = 0 ∧ pc j 1 = 0 := by simpa [yodd] using h
  have this (g) : J1 (pa i) (pc i 1) (pa j) (pc j 1) g 0 (pn i 1+y) (pn j 1+y') = 0 := by
    simp only [J1, mu, b, c, mul_zero, add_zero, zero_div, sub_zero]; /-> ⊢ Wk (pn i 1 + y) (pn j 1 + y') 0 0 (2 * pa i * pa i / (pa i + pa j + g) - 2 * pa i) (2 * pa j * pa j / (pa i + pa j + g) - 2 * pa j) (2 * pa i * pa j / (pa i + pa j + g)) = 0 -/ exact Wk_odd _ _ _ _ _ (by omega)
  simp [rb, P_pu, this]
lemma iS_eq (i j w X Z) : iS i j w X Z = P (rb w (xz X Z)) (pu i) (pu j) := by
  unfold iS; split_ifs with h
  --> h : yodd i j = 1  ⊢ 0 = ((P (rb w (xz X Z))) (pu i)) (pu j)
  · simp [pu, yodd_z h]
  --> h : ¬yodd i j = 1
  --> ⊢ ∑ k ∈ range (rn w), rc w k * tS i j (ra w k) X Z = ((P (rb w (xz X Z))) (pu i)) (pu j)
  · simp [rb, ← tS_eq]
lemma iK_eq (i j w X Z) : iK i j w X Z = K (rb w (xz X Z)) (pu i) (pu j) := by
  unfold iK; split_ifs with h
  --> h : yodd i j = 1  ⊢ 0 = ((K (rb w (xz X Z))) (pu i)) (pu j)
  · simp [K_ap, Fin.sum_univ_three, pu, pu_D, yodd_z h]
  --> h : ¬yodd i j = 1
  --> ⊢ ∑ k ∈ range (rn w), rc w k * tK i j (ra w k) X Z = ((K (rb w (xz X Z))) (pu i)) (pu j)
  · simp [rb, tK_eq _ _ _ (ra_nn _ _), K_ap, mul_sum]; /-> ⊢ ∑ x ∈ range (rn w), ∑ i_1, rc w x * ((P (gb (ra w x) ⋯ (xz X Z))) ((D i_1) (pu i))) ((D i_1) (pu j)) = ∑ x, ∑ x_1 ∈ range (rn w), rc w x_1 * ((P (gb (ra w x_1) ⋯ (xz X Z))) ((D x) (pu i))) ((D x) (pu j)) -/ exact sum_comm
lemma iB_eq (i j w X Z k t k' t') : iB i j w X Z k t k' t' = P (rb w (xz X Z)) (Op k t (pu i)) (Op k' t' (pu j)) := by
  unfold iB; split_ifs with h
  --> h : yodd i j = 1  ⊢ 0 = ((P (rb w (xz X Z))) ((Op k t) (pu i))) ((Op k' t') (pu j))
  · simp [Op_pu, yodd_z h]
  --> h : ¬yodd i j = 1  ⊢ ∑ k_1 ∈ range (rn w), rc w k_1 * tB i j (ra w k_1) X Z k t k' t' = …
  · simp [rb, ← tB_eq]
lemma gb0 (R) : gb 0 le_rfl R = 1 := by ext; /-> ⊢ (gb 0 ⋯ R) x✝ = 1 x✝ -/ simp [gs]
end Q
end
noncomputable section
namespace Q
open MeasureTheory Real Finset Numerics
lemma sg0 : sg 0 = 0 := by simp [sg]
lemma sg_nn (i) : 0 ≤ sg i := by
  have a : (1:ℝ) ≤ 1.001^i := one_le_pow₀ (by norm_num)
  have b : (1:ℝ) ≤ 1.01^(i-33000) := one_le_pow₀ (by norm_num)
  unfold sg; /-> ⊢ 0 ≤ 1e-11 * (1.001 ^ i - 1) + (1.01 ^ (i - 33000) - 1) -/ linarith
lemma grid {s : ℝ} (h : 0 ≤ s) (N) : (∃ i < N, sg i ≤ s ∧ s ≤ sg (i+1)) ∨ sg N ≤ s := by
  induction N with
  --> ⊢ (∃ i < 0, sg i ≤ s ∧ s ≤ sg (i + 1)) ∨ sg 0 ≤ s
  | zero => right; /-> ⊢ sg 0 ≤ s -/ rwa [sg0]
  | succ N ih =>
    --> ih : (∃ i < N, sg i ≤ s ∧ s ≤ sg (i + 1)) ∨ sg N ≤ s
    --> ⊢ (∃ i < N + 1, sg i ≤ s ∧ s ≤ sg (i + 1)) ∨ sg (N + 1) ≤ s
    rcases ih with ⟨i, a, b⟩ | a
    --> i : ℕ;  a : i < N;  b : sg i ≤ s ∧ s ≤ sg (i + 1)
    · exact .inl ⟨i, by omega, b⟩
    --> a : sg N ≤ s
    · exact (le_total s (sg (N+1))).imp (fun b => ⟨N, by omega, a, b⟩) id
lemma tl_le (c) {a s0 s : ℝ} (ha : 0 ≤ a ∨ 0 ≤ c) (h : s0 ≤ s) : tl c a s0 (s-s0) ≤ c * exp (-a*s) := by
  rw [show -a*s = -a*s0 + -(a*(s-s0)) by ring, exp_add, tl, mul_left_comm]
  --> ⊢ rexp (-a * s0) * (c * (1 - a * (s - s0)) + min c 0 * (a * (s - s0)) ^ 2) ≤ rexp (-a * s0) * (c * rexp (-(a * (s - s0))))
  refine mul_le_mul_of_nonneg_left ?_ (exp_pos _).le
  --> ⊢ c * (1 - a * (s - s0)) + min c 0 * (a * (s - s0)) ^ 2 ≤ c * rexp (-(a * (s - s0)))
  have h1 := add_one_le_exp (-(a*(s-s0)))
  --> h1 : -(a * (s - s0)) + 1 ≤ rexp (-(a * (s - s0)))
  rcases le_or_gt 0 c with hc | hc
  --> hc : 0 ≤ c
  · rw [min_eq_right hc]; /-> ⊢ c * (1 - a * (s - s0)) + 0 * (a * (s - s0)) ^ 2 ≤ c * rexp (-(a * (s - s0))) -/ nlinarith
  --> hc : c < 0
  have hx : 0 ≤ a*(s-s0) := mul_nonneg (ha.resolve_right hc.not_ge) (by linarith)
  generalize a*(s-s0) = x at *
  --> x : ℝ;  h1 : -x + 1 ≤ rexp (-x);  hx : 0 ≤ x  ⊢ c * (1 - x) + min c 0 * x ^ 2 ≤ c * rexp (-x)
  have : exp (-x) ≤ 1-x+x^2 := by
    rw [exp_neg, inv_le_iff_one_le_mul₀ (exp_pos _)]
    --> ⊢ 1 ≤ (1 - x + x ^ 2) * rexp x
    nlinarith [mul_le_mul_of_nonneg_left (add_one_le_exp x) (show 0 ≤ 1-x+x^2 by nlinarith [sq_nonneg (x-1)]), pow_nonneg hx 3]
  rw [min_eq_left hc.le]; /-> ⊢ c * (1 - x) + c * x ^ 2 ≤ c * rexp (-x) -/ nlinarith
lemma tt_le (c) {a s0 s : ℝ} (ha : 0 ≤ a) (h : s0 ≤ s) : tt c a s0 ≤ c * exp (-a*s) := by
  unfold tt; split_ifs with e
  · simp [e]
  have : exp (-a*s) ≤ exp (-a*s0) := exp_le_exp.2 (by nlinarith)
  nlinarith [min_le_left c 0, min_le_right c 0, exp_pos (-a*s)]
/-- `s` is the point with parameter `t` of the interval. -/
def Bt (s0 s1 t s : ℝ) := s0 ≤ s ∧ s - s0 = t * (s1-s0)
lemma bt {s0 s1 s : ℝ} (a : s0 ≤ s) (b : s ≤ s1) : ∃ t, 0 ≤ t ∧ t ≤ 1 ∧ Bt s0 s1 t s := by
  obtain ⟨u, t, hu, ht, e, f⟩ := Icc_subset_segment (𝕜 := ℝ) ⟨a, b⟩
  --> u t : ℝ;  hu : 0 ≤ u;  ht : 0 ≤ t;  e : u + t = 1;  f : u • s0 + t • s1 = s
  exact ⟨t, ht, by linarith, a, by simp only [smul_eq_mul] at f; /-> f : u * s0 + t * s1 = s  ⊢ s - s0 = t * (s1 - s0) -/ linear_combination -f + s0 * e⟩
lemma tl_bt (c) {a s0 s1 t s : ℝ} (ha : 0 ≤ a) (h : Bt s0 s1 t s) : (1-t) * tl c a s0 0 + t * tl c a s0 (s1-s0) ≤ c * exp (-a*s) ∨ ¬ (0 ≤ t ∧ t ≤ 1) := by
  refine or_not_of_imp fun ht => le_trans ?_ (tl_le c (.inl ha) h.1)
  --> ht : 0 ≤ t ∧ t ≤ 1  ⊢ (1 - t) * tl c a s0 0 + t * tl c a s0 (s1 - s0) ≤ tl c a s0 (s - s0)
  rw [h.2]; unfold tl
  --> ⊢ (1 - t) * (rexp (-a * s0) * (c * (1 - a * 0) + min c 0 * (a * 0) ^ 2)) + t * (rexp (-a * s0) * (c * (1 - a * (s1 - s0)) + min c 0 * (a * (s1 - s0)) ^ 2)) ≤ rexp (-a * s0) * (c * (1 - a * (t * (s1 - s0))) + min c 0 * (a * (t * (s1 - s0))) ^ 2)
  have := mul_nonneg (mul_nonneg (mul_nonneg (exp_pos (-a*s0)).le (neg_nonneg.2 (min_le_right c 0))) (sq_nonneg (a*(s1-s0)))) (mul_nonneg ht.1 (sub_nonneg.2 ht.2))
  --> this : 0 ≤ rexp (-a * s0) * -min c 0 * (a * (s1 - s0)) ^ 2 * (t * (1 - t))
  linarith
section
variable {s0 s1 t s : ℝ} (t0 : 0 ≤ t) (t1 : t ≤ 1) (h : Bt s0 s1 t s)
include t0 t1 h
lemma tl_b (c) {a : ℝ} (ha : 0 ≤ a) : (1-t) * tl c a s0 0 + t * tl c a s0 (s1-s0) ≤ c * exp (-a*s) := (tl_bt c ha h).resolve_right (by tauto)
lemma rl_b (w) : (1-t) * rl w s0 0 + t * rl w s0 (s1-s0) ≤ rv w s := by
  simp only [rl, rv, mul_sum, ← sum_add_distrib]; /-> ⊢ ∑ x ∈ range (rn w), ((1 - t) * tl (rc w x) (ra w x) s0 0 + t * tl (rc w x) (ra w x) s0 (s1 - s0)) ≤ ∑ k ∈ range (rn w), rc w k * rexp (-ra w k * s) -/ exact sum_le_sum fun k _ => tl_b t0 t1 h _ (ra_nn ..)
omit t0 t1 h in
lemma sma_nn (k) {u : ℝ} (hu : 0 ≤ u) : 0 ≤ sma k u := by have := ra_nn 0 k; unfold sma; /-> this : 0 ≤ ra 0 k  ⊢ 0 ≤ ra 0 k / (1 + ra 0 k * u) -/ positivity
lemma sml_b (q) {u : ℝ} (hu : 0 ≤ u) : (1-t) * sml q u s0 0 + t * sml q u s0 (s1-s0) ≤ smv q u s := by
  simp only [sml, smv, mul_sum, ← sum_add_distrib]; /-> ⊢ ∑ x ∈ range (rn 0), ((1 - t) * tl (q * smc x u) (sma x u) s0 0 + t * tl (q * smc x u) (sma x u) s0 (s1 - s0)) ≤ ∑ k ∈ range (rn 0), q * smc k u * rexp (-sma k u * s) -/ exact sum_le_sum fun k _ => tl_b t0 t1 h _ (sma_nn k hu)
omit h in
lemma min_b (a b : ℝ) : min a b ≤ (1-t)*a+t*b := by nlinarith [min_le_left a b, min_le_right a b]
omit h in
lemma qc {c a b x y u v : ℝ} (hc : 0 ≤ c) (hx : 0 < x) (hy : 0 < y) (h1 : c ≤ a*x) (h2 : c ≤ b*y) (hu : (1-t)*a+t*b ≤ u) (hv : (1-t)*x+t*y ≤ v) : 0 < v ∧ c ≤ u*v := by
  have a0 : 0 ≤ a := by by_contra! k; /-> k : a < 0  ⊢ False -/ nlinarith
  have b0 : 0 ≤ b := by by_contra! k; /-> k : b < 0  ⊢ False -/ nlinarith
  have t2 := sub_nonneg.2 t1
  --> t2 : 0 ≤ 1 - t
  have p := (lt_min hx hy).trans_le (min_b t0 t1 x y)
  --> p : 0 < (1 - t) * x + t * y
  have q : 0 ≤ (1-t)*a+t*b := by positivity
  refine ⟨by linarith, le_trans ?_ (mul_le_mul hu hv p.le (by linarith))⟩
  --> ⊢ c ≤ ((1 - t) * a + t * b) * ((1 - t) * x + t * y)
  have : 2*c ≤ a*y+b*x := by
    apply le_of_mul_le_mul_right _ (mul_pos hx hy)
    --> ⊢ 2 * c * (x * y) ≤ (a * y + b * x) * (x * y)
    nlinarith [mul_nonneg hc (sq_nonneg (x-y)), mul_le_mul_of_nonneg_right h1 (sq_nonneg y), mul_le_mul_of_nonneg_right h2 (sq_nonneg x)]
  linarith [mul_le_mul_of_nonneg_right this (mul_nonneg t0 t2), mul_le_mul_of_nonneg_right h1 (sq_nonneg (1-t)), mul_le_mul_of_nonneg_right h2 (sq_nonneg t)]
lemma sqrt_b (a : 0 ≤ s0) (b : 0 ≤ s1) : (1-t)*√s0+t*√s1 ≤ √s := by
  apply le_sqrt_of_sq_le
  --> ⊢ ((1 - t) * √s0 + t * √s1) ^ 2 ≤ s
  have := h.2; rw [← sq_sqrt a, ← sq_sqrt b] at this
  --> this : s - √s0 ^ 2 = t * (√s1 ^ 2 - √s0 ^ 2)
  nlinarith [mul_nonneg (mul_nonneg t0 (sub_nonneg.2 t1)) (sq_nonneg (√s0-√s1))]
end
lemma rt_le (w) {s0 s : ℝ} (h : s0 ≤ s) : rt w s0 ≤ rv w s := sum_le_sum fun k _ => tt_le _ (ra_nn ..) h
lemma smt_le (q) {u s0 s : ℝ} (hu : 0 ≤ u) (h : s0 ≤ s) : smt q u s0 ≤ smv q u s := sum_le_sum fun k _ => tt_le _ (sma_nn k hu) h
@[simp] lemma smv0 (t s) : smv 0 t s = 0 := by simp [smv]
def Pos (w : ℕ) := ∀ k < rn w, 0 ≤ rc w k
lemma Pos.nn {w} (h : Pos w) (s) : 0 ≤ rv w s := sum_nonneg fun k hk => mul_nonneg (h k (mem_range.1 hk)) (exp_pos _).le
lemma Pos.an {w} (h : Pos w) {s u : ℝ} (l : s ≤ u) : rv w u ≤ rv w s := sum_le_sum fun k hk => mul_le_mul_of_nonneg_left (exp_le_exp.2 (by nlinarith [ra_nn w k])) (h k (mem_range.1 hk))
lemma kT_pos : 0 < kT := by norm_num [kT]
lemma kB_pos : 0 < kB := by norm_num [kB]
def sb (q t : ℝ) (R : Space) : BC := ∑ k ∈ range (rn 0), (q * smc k t) • gb |sma k t| (abs_nonneg _) R
lemma sb_ap (q) {t : ℝ} (h : 0 ≤ t) (R x) : sb q t R x = smv q t (‖x-R‖^2) := by
  simp [sb, smv, gs, abs_of_nonneg (sma_nn _ h)]
def ep (n : ℕ) : ℝ := 1/(n+1)
lemma ep_pos (n) : 0 < ep n := by unfold ep; positivity
def rho (n : ℕ) (R x : Space) := √(‖x-R‖^2+ep n)
lemma rho_pos (n R x) : 0 < rho n R x := by have := ep_pos n; unfold rho; /-> this : 0 < ep n  ⊢ 0 < √(‖x - R‖ ^ 2 + ep n) -/ positivity
lemma rho_sq (n R x) : rho n R x^2 = ‖x-R‖^2+ep n := sq_sqrt (by have := ep_pos n; /-> this : 0 < ep n  ⊢ 0 ≤ ‖x - R‖ ^ 2 + ep n -/ positivity)
lemma rho_ge (n R x) : ‖x-R‖ ≤ rho n R x := le_sqrt_of_sq_le (by linarith [ep_pos n])
@[fun_prop] lemma rho_c (n R) : Continuous (rho n R) := by unfold rho; /-> ⊢ Continuous fun x => √(‖x - R‖ ^ 2 + ep n) -/ fun_prop
def vb (n : ℕ) (R : Space) : BC := .ofNormedAddCommGroup (fun x => 1/rho n R x) (continuous_const.div (rho_c ..) fun x => (rho_pos ..).ne') (1/√(ep n)) fun x => by
  --> ⊢ ‖1 / rho n R x‖ ≤ 1 / √(ep n)
  rw [norm_of_nonneg (one_div_pos.2 (rho_pos ..)).le]
  --> ⊢ 1 / rho n R x ≤ 1 / √(ep n)
  exact one_div_le_one_div_of_le (sqrt_pos.2 (ep_pos n)) (sqrt_le_sqrt (by nlinarith [sq_nonneg ‖x-R‖]))
lemma vb_ap (n R x) : vb n R x = 1/rho n R x := rfl
def nb (n : ℕ) (R : Space) (d : Fin 3) : BC := .ofNormedAddCommGroup (fun x => (x d-R d)/rho n R x) (Continuous.div (by fun_prop) (rho_c ..) fun x => (rho_pos ..).ne') 1 fun x => by
  --> ⊢ ‖(x.ofLp d - R.ofLp d) / rho n R x‖ ≤ 1
  rw [norm_div, norm_of_nonneg (rho_pos ..).le, div_le_one (rho_pos ..)]
  --> ⊢ ‖x.ofLp d - R.ofLp d‖ ≤ rho n R x
  exact (PiLp.norm_apply_le (x-R) d).trans (rho_ge ..)
lemma nb_ap (n R d x) : nb n R d x = (x d-R d)/rho n R x := rfl
def HI' (u : Space → ℝ) (v : ℝ) := Integrable u ∧ ∫ x, u x = v
lemma HI'.add {u v a b} (h : HI' u a) (k : HI' v b) : HI' (fun x => u x+v x) (a+b) := ⟨h.1.add k.1, by rw [integral_add h.1 k.1, h.2, k.2]⟩
lemma HI'.mul {u a} (h : HI' u a) (c : ℝ) : HI' (fun x => c*u x) (c*a) := ⟨h.1.const_mul c, by rw [integral_const_mul, h.2]⟩
lemma HI'.nn {u a} (h : HI' u a) (k : ∀ x, 0 ≤ u x) : 0 ≤ a := h.2 ▸ integral_nonneg k
lemma HI'.cg {u v a b} (h : HI' u a) (k : ∀ x, u x = v x) (e : a = b) : HI' v b := by rwa [← funext k, ← e]
lemma hP (w f g) : HI' (fun x => w x*f x*g x) (P w f g) := ⟨P_int .., rfl⟩
def g2 (f : F) (x : Space) := D 0 f x^2+D 1 f x^2+D 2 f x^2
lemma g2_nn (f x) : 0 ≤ g2 f x := by unfold g2; /-> ⊢ 0 ≤ ((D 0) f) x ^ 2 + ((D 1) f) x ^ 2 + ((D 2) f) x ^ 2 -/ positivity
lemma hK (w f) : HI' (fun x => w x*g2 f x) (K w f f) :=
  (((hP w (D 0 f) (D 0 f)).add (hP w (D 1 f) (D 1 f))).add (hP w (D 2 f) (D 2 f))).cg (fun x => by unfold g2; ring) (by rw [K_ap, Fin.sum_univ_three])
lemma P_le {v w : BC} (h : ∀ x, v x ≤ w x) (f) : P v f f ≤ P w f f := by
  simpa using P_nn (w := w-v) (fun x => by simpa using h x) f
lemma lD (f : F) (x : Space) (d) (t : ℝ) : HasDerivAt (fun t : ℝ => f (x+t • ee d)) (D d f (x+t • ee d)) t := by
  rw [D_ap]
  exact f.differentiableAt.hasFDerivAt.comp_hasDerivAt t (by simpa using ((hasDerivAt_id t).smul_const (ee d)).const_add x)
lemma nsq' (x R : Space) : ‖x-R‖^2 = (x 0-R 0)^2+(x 1-R 1)^2+(x 2-R 2)^2 := by simp [nsq]
lemma gl1 (n R) {b : ℝ} (hb : 0 ≤ b) (g f : F) (hg : ∀ x, g x = gs b R x) (d) : HI' (fun x => gs b R x * ((1-nb n R d x^2-2*b*(x d-R d)^2)/rho n R x * f x^2 + 2*nb n R d x*f x*D d f x)) 0 := by
  have ds (x : Space) : HasDerivAt (fun t : ℝ => ‖x+t • ee d-R‖^2) (2*(x d-R d)) 0 := by
    have := ((((hasDerivAt_id (0:ℝ)).smul_const (ee d)).const_add x).sub_const R).norm_sq
    --> this : HasDerivAt (fun x_1 => ‖x + id x_1 • ee d - R‖ ^ 2) (2 * inner ℝ (x + id 0 • ee d - R) (1 • ee d)) 0
    simpa [ee, EuclideanSpace.inner_single_right] using this
  have dg (x) : D d g x = -2*b*(x d-R d)*g x := by
    have a := lD g x d 0
    --> a : HasDerivAt (fun t => g (x + t • ee d)) (((D d) g) (x + 0 • ee d)) 0
    simp only [hg, gs] at a ⊢
    --> a : HasDerivAt (fun t => rexp (-b * ‖x + t • ee d - R‖ ^ 2)) (((D d) g) (x + 0 • ee d)) 0
    --> ⊢ ((D d) g) x = -2 * b * (x.ofLp d - R.ofLp d) * rexp (-b * ‖x - R‖ ^ 2)
    have := a.unique ((ds x).const_mul (-b)).exp
    --> this : ((D d) g) (x + 0 • ee d) = rexp (-b * ‖x + 0 • ee d - R‖ ^ 2) * (-b * (2 * (x.ofLp d - R.ofLp d)))
    simp only [zero_smul, add_zero] at this; rw [this]; /-> this : ((D d) g) x = rexp (-b * ‖x - R‖ ^ 2) * (-b * (2 * (x.ofLp d - R.ofLp d)))  ⊢ rexp (-b * ‖x - R‖ ^ 2) * (-b * (2 * (x.ofLp d - R.ofLp d))) = … -/ ring
  let Y : BC := g.toBoundedContinuousFunction * nb n R d
  let Z : BC := (D d g).toBoundedContinuousFunction * nb n R d + g.toBoundedContinuousFunction * ((1-nb n R d^2) * vb n R)
  have i1 : Integrable fun x => Z x * (f x * f x) := by simpa only [mul_assoc] using P_int Z f f
  have i2 : Integrable fun x => Y x * (2 * f x * D d f x) := ((P_int Y f (D d f)).const_mul 2).congr (.of_forall fun x => by ring)
  have := integral_bilinear_hasLineDerivAt_right_eq_neg_left_of_integrable (μ := volume) (B := ContinuousLinearMap.mul ℝ ℝ) (f := Y) (f' := Z) (g := fun x => f x*f x) (g' := fun x => 2*f x*D d f x) (v := ee d) i1 i2 (by simpa [mul_assoc] using P_int Y f f) (fun x _ => by
    --> x : Space;  x✝ : x ∈ tsupport fun x => f x * f x  ⊢ HasLineDerivAt ℝ (⇑Y) (Z x) x (ee d)
    have r : HasDerivAt (fun t : ℝ => rho n R (x+t • ee d)) (2*(x d-R d)/(2*rho n R (x+(0:ℝ) • ee d))) 0 := ((ds x).add_const (ep n)).sqrt (by have := ep_pos n; /-> this : 0 < ep n  ⊢ ‖x + 0 • ee d - R‖ ^ 2 + ep n ≠ 0 -/ positivity)
    have l : HasDerivAt (fun t : ℝ => (x+t • ee d) d - R d) 1 0 := by simpa [ee] using (hasDerivAt_id' (0:ℝ)).const_add (x d)
    refine ((lD g x d 0).mul (l.div r (rho_pos ..).ne')).congr_deriv ?_
    --> ⊢ ((D d) g) (x + 0 • ee d) * ((fun t => (x + t • ee d).ofLp d - R.ofLp d) / fun t => rho n R (x + t • ee d)) 0 + g (x + 0 • ee d) * ((1 * rho n R (x + 0 • ee d) - ((x + 0 • ee d).ofLp d - R.ofLp d) * (2 * (x.ofLp d - R.ofLp d) / (2 * rho n R (x + 0 • ee d)))) / rho n R (x + 0 • ee d) ^ 2) = Z x
    have := rho_pos n R x
    --> this : 0 < rho n R x
    simp [Z, nb_ap, vb_ap, -mul_eq_mul_left_iff]; field_simp) (fun x _ => ((lD f x d 0).mul (lD f x d 0)).congr_deriv (by simp; /-> x : Space;  x✝ : x ∈ tsupport ⇑Y  ⊢ ((D d) f) x * f x + f x * ((D d) f) x = 2 * f x * ((D d) f) x -/ ring))
  --> this : ∫ (x : Space), ((ContinuousLinearMap.mul ℝ ℝ) (Y x)) (2 * f x * ((D d) f) x) = -∫ (x : Space), ((ContinuousLinearMap.mul ℝ ℝ) (Z x)) (f x * f x)
  refine (HI'.add ⟨i1, rfl⟩ ⟨i2, this⟩).cg (fun x => ?_) (by simp)
  --> x : Space  ⊢ Z x * (f x * f x) + Y x * (2 * f x * ((D d) f) x) = …
  simp [Y, Z, dg, hg, vb_ap, nb_ap]; ring
/-- Divergence identity; `v` is the radial derivative. -/
lemma gl (n R) {b : ℝ} (hb : 0 < b) (f : F) : ∃ u, HI' u 0 ∧ ∀ x, ∃ v, v^2 ≤ g2 f x ∧ (x 0-R 0)*D 0 f x+(x 1-R 1)*D 1 f x+(x 2-R 2)*D 2 f x = ‖x-R‖*v ∧ gs b R x * ((1/rho n R x - b*‖x-R‖) * f x^2 + ‖x-R‖/rho n R x*f x*v) ≤ u x := by
  obtain ⟨g, hg⟩ := gs_S hb R
  --> g : F;  hg : ∀ (x : Space), g x = gs b R x
  have h := gl1 n R hb.le g f hg
  --> h : ∀ (d : Fin 3), HI' (fun x => gs b R x * ((1 - (nb n R d) x ^ 2 - 2 * b * (x.ofLp d - R.ofLp d) ^ 2) / rho n R x * f x ^ 2 + 2 * (nb n R d) x * f x * ((D d) f) x)) 0
  refine ⟨_, ((((h 0).add (h 1)).add (h 2)).mul (1/2)).cg (fun _ => rfl) (by simp), fun x => ?_⟩
  --> x : Space  ⊢ (long)
  set y := (x 0-R 0)*D 0 f x+(x 1-R 1)*D 1 f x+(x 2-R 2)*D 2 f x with hy
  have cs : y^2 ≤ ‖x-R‖^2 * g2 f x := by
    simpa only [Fin.sum_univ_three, nsq', g2] using sum_mul_sq_le_sq_mul_sq univ (fun d => x d-R d) (fun d => D d f x)
  have e : y = ‖x-R‖*(y/‖x-R‖) := by
    by_cases z : ‖x-R‖ = 0
    --> z : ‖x - R‖ = 0
    · rw [z] at cs ⊢; /-> cs : y ^ 2 ≤ 0 ^ 2 * g2 f x  ⊢ y = 0 * (y / 0) -/ simpa using cs
    --> z : ¬‖x - R‖ = 0
    · field_simp
  refine ⟨y/‖x-R‖, by rw [div_pow]; exact div_le_of_le_mul₀ (sq_nonneg _) (g2_nn ..) (by linarith), e, ?_⟩
  generalize y/‖x-R‖ = v at e
  --> v : ℝ;  e : y = ‖x - R‖ * v
  --> ⊢ … ≤ 1 / 2 * (gs b R x * ((1 - (nb n R 0) x ^ 2 - 2 * b * (x.ofLp 0 - R.ofLp 0) ^ 2) / rho n R x * f x ^ 2 + 2 * (nb n R 0) x * f x * ((D 0) f) x) + gs b R x * ((1 - (nb n R 1) x ^ 2 - 2 * b * (x.ofLp 1 - R.ofLp 1) ^ 2) / rho n R x * f x ^ 2 + 2 * (nb n R 1) x * f x * ((D 1) f) x) + gs b R x * ((1 - (nb n R 2) x ^ 2 - 2 * b * (x.ofLp 2 - R.ofLp 2) ^ 2) / rho n R x * f x ^ 2 + 2 * (nb n R 2) x * f x * ((D 2) f) x))
  have p := rho_pos n R x
  --> p : 0 < rho n R x
  have q : ‖x-R‖/rho n R x ≤ 1 := (div_le_one p).2 (rho_ge ..)
  have q0 : 0 ≤ ‖x-R‖/rho n R x := by positivity
  have q1 := sub_nonneg.2 q
  --> q1 : 0 ≤ 1 - ‖x - R‖ / rho n R x
  have q2 : 0 ≤ 1-(‖x-R‖/rho n R x)^2 := by nlinarith
  have gp := gs_pos b R x
  --> gp : 0 < gs b R x
  have : 0 ≤ gs b R x * f x^2 * ((1-(‖x-R‖/rho n R x)^2)/rho n R x/2 + b*‖x-R‖*(1-‖x-R‖/rho n R x)) := by positivity
  simp only [nb_ap]; rw [hy] at e
  --> e : (x.ofLp 0 - R.ofLp 0) * ((D 0) f) x + (x.ofLp 1 - R.ofLp 1) * ((D 1) f) x + (x.ofLp 2 - R.ofLp 2) * ((D 2) f) x = ‖x - R‖ * v
  --> ⊢ (long)
  linear_combination this - gs b R x * f x / rho n R x * e - gs b R x * f x^2 * (1/rho n R x^3/2 + b/rho n R x) * nsq' x R
lemma omexp (b : ℝ) {s s1 : ℝ} (hb : 0 ≤ b) (h : 0 ≤ s) (h1 : s ≤ s1) : (1-exp (-b*s))/√s ≤ b*√s1 := by
  refine le_trans (div_le_of_le_mul₀ (sqrt_nonneg _) (by positivity) ?_) (mul_le_mul_of_nonneg_left (sqrt_le_sqrt h1) hb)
  --> ⊢ 1 - rexp (-b * s) ≤ b * √s * √s
  rw [mul_assoc, mul_self_sqrt h]; /-> ⊢ 1 - rexp (-b * s) ≤ b * s -/ linarith [add_one_le_exp (-b*s)]
lemma omrho {b : ℝ} (hb : 0 ≤ b) (n R x) : (1-gs b R x)/rho n R x ≤ (1-gs b R x)/‖x-R‖ := by
  rcases (norm_nonneg (x-R)).eq_or_lt with z | z
  --> z : 0 = ‖x - R‖
  · simp [gs, ← z]
  --> z : 0 < ‖x - R‖
  · exact div_le_div_of_nonneg_left (sub_nonneg.2 (gs_le hb ..)) z (rho_ge ..)
variable [F1]
lemma sgN : 0 < sg (dz 2) := by
  have h (i j : ℕ) (h : 0 < i) : (0:ℝ) < 0.00000000001*(1.001^i-1)+(1.01^j-1) := by
    have a : (1:ℝ) < 1.001^i := one_lt_pow₀ (by norm_num) h.ne'
    have b : (1:ℝ) ≤ 1.01^j := one_le_pow₀ (by norm_num)
    linarith
  exact h _ _ F1.res.2.2.1
lemma omg {c} (hc : c < dz 3) {s : ℝ} (hs : 0 ≤ s) : 0 < rv (cw c 1) s ∧ 1 ≤ rv (cw c 2) s * rv (cw c 1) s := by
  rcases grid hs (dz 2) with ⟨i, hi, a, b⟩ | a
  --> i : ℕ;  hi : i < dz 2;  a : sg i ≤ s;  b : s ≤ sg (i + 1)
  · obtain ⟨t, t0, t1, h⟩ := bt a b
    --> t : ℝ;  t0 : 0 ≤ t;  t1 : t ≤ 1;  h : Bt (sg i) (sg (i + 1)) t s
    obtain ⟨p, q, r, u⟩ := F1.omg i hi c hc
    --> p : 0 < rl (cw c 1) (sg i) 0;  q : 0 < rl (cw c 1) (sg i) (sg (i + 1) - sg i)
    --> r : 1 ≤ rl (cw c 2) (sg i) 0 * rl (cw c 1) (sg i) 0
    --> u : 1 ≤ rl (cw c 2) (sg i) (sg (i + 1) - sg i) * rl (cw c 1) (sg i) (sg (i + 1) - sg i)
    exact qc t0 t1 zero_le_one p q r u (rl_b t0 t1 h _) (rl_b t0 t1 h _)
  --> a : sg (dz 2) ≤ s
  · obtain ⟨p, q⟩ := F1.omt c hc
    --> p : 0 < rt (cw c 1) (sg (dz 2));  q : 1 ≤ rt (cw c 2) (sg (dz 2)) * rt (cw c 1) (sg (dz 2))
    exact qc le_rfl zero_le_one zero_le_one p p q q (by simpa using rt_le _ a) (by simpa using rt_le _ a)
lemma pos01 (w) (h : w < 2) : Pos w := fun k hk => (F1.res.2.2.2.2 w h k hk).1.le
lemma resol {s : ℝ} (hs : 0 ≤ s) : 1 ≤ (rv 1 s + dr 0) * (kB+kT*s) := by
  have := kT_pos; have := kB_pos
  --> this✝ : 0 < kT;  this : 0 < kB
  rcases grid hs (dz 2) with ⟨i, hi, a, b⟩ | a
  --> i : ℕ;  hi : i < dz 2;  a : sg i ≤ s;  b : s ≤ sg (i + 1)
  · obtain ⟨t, t0, t1, h⟩ := bt a b
    --> t : ℝ;  t0 : 0 ≤ t;  t1 : t ≤ 1;  h : Bt (sg i) (sg (i + 1)) t s
    obtain ⟨r, u⟩ := F1.res.1 i hi
    --> r : 1 ≤ (rl 1 (sg i) 0 + dr 0) * (kB + kT * sg i)
    --> u : 1 ≤ (rl 1 (sg i) (sg (i + 1) - sg i) + dr 0) * (kB + kT * sg (i + 1))
    have := sg_nn i; have := sg_nn (i+1)
    --> this✝ : 0 ≤ sg i;  this : 0 ≤ sg (i + 1)
    exact (qc t0 t1 zero_le_one (by positivity) (by positivity) r u (by linarith [rl_b t0 t1 h 1]) (by linear_combination (-kT) * h.2)).2
  --> a : sg (dz 2) ≤ s
  · refine F1.res.2.1.trans ?_
    --> ⊢ dr 0 * (kB + kT * sg (dz 2)) ≤ (rv 1 s + dr 0) * (kB + kT * s)
    have := (pos01 1 (by omega)).nn s; have := F1.res.2.2.2.1; have := sgN
    --> this✝¹ : 0 ≤ rv 1 s;  this✝ : 0 < dr 0;  this : 0 < sg (dz 2)
    gcongr; /-> ⊢ dr 0 ≤ rv 1 s + dr 0 -/ linarith
lemma clr {c} (hc : c < dz 3) {s : ℝ} (hs : 0 ≤ s) : cp c 0 * ((1-exp (-cp c 5*s))/√s) ≤ rv (cw c 0) s + smv (cp c 1) (cp c 2) s + -(cp c 0/(2*cp c 7)) * exp (-(2*cp c 5-cp c 6)*s) - (cp c 8 + cp c 0*cp c 5*(√s*exp (-cp c 5*s))) := by
  obtain ⟨Z, u, b2, b, b1, m, -, tl⟩ := F1.cls c hc
  --> Z : 0 ≤ cp c 0;  u : 0 ≤ cp c 2;  b2 : 0 ≤ 2 * cp c 5 - cp c 6;  b : 0 < cp c 5;  b1 : 0 ≤ cp c 6
  --> m : 0 < cp c 7
  --> tl : 2 * cp c 0 / √(sg (dz 2)) + cp c 8 ≤ rt (cw c 0) (sg (dz 2)) + smt (cp c 1) (cp c 2) (sg (dz 2)) + tt (-(cp c 0 / (2 * cp c 7))) (2 * cp c 5 - cp c 6) (sg (dz 2))
  rcases grid hs (dz 2) with ⟨i, hi, a, a1⟩ | a
  --> i : ℕ;  hi : i < dz 2;  a : sg i ≤ s;  a1 : s ≤ sg (i + 1)
  · obtain ⟨t, t0, t1, h⟩ := bt a a1
    --> t : ℝ;  t0 : 0 ≤ t;  t1 : t ≤ 1;  h : Bt (sg i) (sg (i + 1)) t s
    have k : cp c 0*cp c 5*(√s*exp (-cp c 5*s)) ≤ cp c 0*cp c 5*(√(sg (i+1))*exp (-cp c 5*sg i)) :=
      mul_le_mul_of_nonneg_left (mul_le_mul (sqrt_le_sqrt a1) (exp_le_exp.2 (by nlinarith)) (exp_pos _).le (sqrt_nonneg _)) (by positivity)
    refine le_trans (b := (1-t)*fl c (sg i) (sg (i+1)) 0+t*fl c (sg i) (sg (i+1)) (sg (i+1)-sg i)) ?_ (by unfold fl; linarith [rl_b t0 t1 h (cw c 0), sml_b t0 t1 h (cp c 1) u, tl_b t0 t1 h (-(cp c 0/(2*cp c 7))) b2])
    --> ⊢ … ≤ (1 - t) * fl c (sg i) (sg (i + 1)) 0 + t * fl c (sg i) (sg (i + 1)) (sg (i + 1) - sg i)
    rcases F1.clr i hi c hc with ⟨z, p, q⟩ | p
    --> z : 0 < sg i;  p : cp c 0 * (1 - rexp (-cp c 5 * sg (i + 1))) ≤ fl c (sg i) (sg (i + 1)) 0 * √(sg i)
    --> q : cp c 0 * (1 - rexp (-cp c 5 * sg (i + 1))) ≤ fl c (sg i) (sg (i + 1)) (sg (i + 1) - sg i) * √(sg (i + 1))
    · have e : exp (-cp c 5*sg (i+1)) ≤ exp (-cp c 5*s) := exp_le_exp.2 (by nlinarith)
      have e1 : exp (-cp c 5*s) ≤ 1 := exp_le_one_iff.2 (by nlinarith)
      obtain ⟨v, w⟩ := qc t0 t1 (mul_nonneg Z (by linarith)) (sqrt_pos.2 z) (sqrt_pos.2 (by linarith)) p q le_rfl (sqrt_b t0 t1 h (sg_nn _) (sg_nn _))
      --> v : 0 < √s
      --> w : cp c 0 * (1 - rexp (-cp c 5 * sg (i + 1))) ≤ ((1 - t) * fl c (sg i) (sg (i + 1)) 0 + t * fl c (sg i) (sg (i + 1)) (sg (i + 1) - sg i)) * √s
      rw [← mul_div_assoc, div_le_iff₀ v]; /-> ⊢ cp c 0 * (1 - rexp (-cp c 5 * s)) ≤ (… + …) * √s -/ linarith [mul_le_mul_of_nonneg_left e Z]
    --> p : cp c 0 * (cp c 5 * √(sg (i + 1))) ≤ min (fl c (sg i) (sg (i + 1)) 0) (fl c (sg i) (sg (i + 1)) (sg (i + 1) - sg i))
    · exact (mul_le_mul_of_nonneg_left (omexp _ b.le hs a1) Z).trans (p.trans (min_b t0 t1 ..))
  --> a : sg (dz 2) ≤ s
  · have p := sqrt_pos.2 sgN
    --> p : 0 < √(sg (dz 2))
    have q := sqrt_le_sqrt a
    --> q : √(sg (dz 2)) ≤ √s
    have r := p.trans_le q
    --> r : 0 < √s
    have : (1-exp (-cp c 5*s))/√s + cp c 5*(√s*exp (-cp c 5*s)) ≤ 2/√(sg (dz 2)) := by
      refine le_trans ?_ (div_le_div_of_nonneg_left (by norm_num) p q)
      --> ⊢ (1 - rexp (-cp c 5 * s)) / √s + cp c 5 * (√s * rexp (-cp c 5 * s)) ≤ 2 / √s
      rw [le_div_iff₀ r, add_mul, div_mul_cancel₀ _ r.ne']
      --> ⊢ 1 - rexp (-cp c 5 * s) + cp c 5 * (√s * rexp (-cp c 5 * s)) * √s ≤ 2
      have e := mul_le_mul_of_nonneg_right (add_one_le_exp (cp c 5*s)) (exp_pos (-cp c 5*s)).le
      --> e : (cp c 5 * s + 1) * rexp (-cp c 5 * s) ≤ rexp (cp c 5 * s) * rexp (-cp c 5 * s)
      rw [← exp_add, show cp c 5*s + -cp c 5*s = 0 by ring, exp_zero] at e
      --> e : (cp c 5 * s + 1) * rexp (-cp c 5 * s) ≤ 1
      linear_combination e + 2 * (exp_pos (-cp c 5*s)).le + cp c 5*exp (-cp c 5*s) * mul_self_sqrt hs
    linear_combination mul_le_mul_of_nonneg_left this Z + tl + rt_le (cw c 0) a + smt_le (cp c 1) u a + tt_le (-(cp c 0/(2*cp c 7))) b2 a
lemma coul {c} (hc : c < dz 3) (n R f) : cp c 0 * P (vb n R) f f ≤ P (rb (cw c 0) R) f f + P (sb (cp c 1) (cp c 2) R) f f - cp c 8 * P 1 f f + cp c 0*cp c 7/2 * K (gb (cp c 6) (F1.cls c hc).2.2.2.2.1 R) f f := by
  obtain ⟨Z, u, b2, b, b1, m, -, -⟩ := F1.cls c hc
  --> Z : 0 ≤ cp c 0;  u : 0 ≤ cp c 2;  b2 : 0 ≤ 2 * cp c 5 - cp c 6;  b : 0 < cp c 5;  b1 : 0 ≤ cp c 6
  --> m : 0 < cp c 7;  left✝ : ∀ k < rn (cw c 0), 0 ≤ rc (cw c 0) k
  --> right✝ : 2 * cp c 0 / √(sg (dz 2)) + cp c 8 ≤ rt (cw c 0) (sg (dz 2)) + smt (cp c 1) (cp c 2) (sg (dz 2)) + tt (-(cp c 0 / (2 * cp c 7))) (2 * cp c 5 - cp c 6) (sg (dz 2))
  obtain ⟨U, hU, k⟩ := gl n R b f
  --> U : Space → ℝ;  hU : HI' U 0
  --> k : ∀ (x : Space), ∃ v, v ^ 2 ≤ g2 f x ∧ (x.ofLp 0 - R.ofLp 0) * ((D 0) f) x + (x.ofLp 1 - R.ofLp 1) * ((D 1) f) x + (x.ofLp 2 - R.ofLp 2) * ((D 2) f) x = ‖x - R‖ * v ∧ gs (cp c 5) R x * ((1 / rho n R x - cp c 5 * ‖x - R‖) * f x ^ 2 + ‖x - R‖ / rho n R x * f x * v) ≤ U x
  have := ((((((hP (rb (cw c 0) R) f f).add (hP (sb (cp c 1) (cp c 2) R) f f)).add ((hP 1 f f).mul (-cp c 8))).add ((hK (gb _ b1 R) f).mul (cp c 0*cp c 7/2))).add ((hP (vb n R) f f).mul (-cp c 0))).add (hU.mul (cp c 0))).nn fun x => by
    --> x : Space
    --> ⊢ 0 ≤ (rb (cw c 0) R) x * f x * f x + (sb (cp c 1) (cp c 2) R) x * f x * f x + -cp c 8 * (1 x * f x * f x) + cp c 0 * cp c 7 / 2 * ((gb (cp c 6) b1 R) x * g2 f x) + -cp c 0 * ((vb n R) x * f x * f x) + cp c 0 * U x
    obtain ⟨v, v1, -, v2⟩ := k x
    --> v : ℝ;  v1 : v ^ 2 ≤ g2 f x
    --> v2 : gs (cp c 5) R x * ((1 / rho n R x - cp c 5 * ‖x - R‖) * f x ^ 2 + ‖x - R‖ / rho n R x * f x * v) ≤ U x
    have r := clr hc (sq_nonneg ‖x-R‖)
    --> r : cp c 0 * ((1 - rexp (-cp c 5 * ‖x - R‖ ^ 2)) / √(‖x - R‖ ^ 2)) ≤ rv (cw c 0) (‖x - R‖ ^ 2) + smv (cp c 1) (cp c 2) (‖x - R‖ ^ 2) + -(cp c 0 / (2 * cp c 7)) * rexp (-(2 * cp c 5 - cp c 6) * ‖x - R‖ ^ 2) - (cp c 8 + cp c 0 * cp c 5 * (√(‖x - R‖ ^ 2) * rexp (-cp c 5 * ‖x - R‖ ^ 2)))
    rw [sqrt_sq (norm_nonneg _)] at r
    --> r : cp c 0 * ((1 - rexp (-cp c 5 * ‖x - R‖ ^ 2)) / ‖x - R‖) ≤ … - (cp c 8 + cp c 0 * cp c 5 * (‖x - R‖ * rexp (-cp c 5 * ‖x - R‖ ^ 2)))
    change _*((1-gs _ R x)/_) ≤ _ + _*gs _ R x - (_+_*(_*gs _ R x)) at r
    --> r : cp c 0 * ((1 - gs (cp c 5) R x) / ‖x - R‖) ≤ … + -(cp c 0 / (2 * cp c 7)) * gs (2 * cp c 5 - cp c 6) R x - (cp c 8 + cp c 0 * cp c 5 * (‖x - R‖ * gs (cp c 5) R x))
    have p := rho_pos n R x
    --> p : 0 < rho n R x
    have q : (‖x-R‖/rho n R x)^2 ≤ 1 := pow_le_one₀ (by positivity) ((div_le_one p).2 (rho_ge ..))
    have g1 := gs_pos (cp c 6) R x
    --> g1 : 0 < gs (cp c 6) R x
    have e : gs (2*cp c 5-cp c 6) R x = gs (cp c 5) R x^2/gs (cp c 6) R x := by
      simp only [gs]; rw [← exp_nat_mul, ← exp_sub]; congr 1; push_cast; /-> ⊢ -(2 * cp c 5 - cp c 6) * ‖x - R‖ ^ 2 = 2 * (-cp c 5 * ‖x - R‖ ^ 2) - -cp c 6 * ‖x - R‖ ^ 2 -/ ring
    generalize ‖x-R‖/rho n R x = y at *
    --> y : ℝ;  v2 : gs (cp c 5) R x * ((1 / rho n R x - cp c 5 * ‖x - R‖) * f x ^ 2 + y * f x * v) ≤ U x
    --> q : y ^ 2 ≤ 1
    have v3 : (y*v)^2 ≤ g2 f x := by nlinarith [sq_nonneg v]
    have am : 0 ≤ gs (2*cp c 5-cp c 6) R x/(2*cp c 7)*f x^2 + cp c 7/2*gs (cp c 6) R x*(y*v)^2 + gs (cp c 5) R x*y*f x*v := by
      refine le_of_le_of_eq (b := (gs (cp c 5) R x*f x+cp c 7*gs (cp c 6) R x*y*v)^2/(2*cp c 7*gs (cp c 6) R x)) (by positivity) ?_
      --> ⊢ (gs (cp c 5) R x * f x + cp c 7 * gs (cp c 6) R x * y * v) ^ 2 / (2 * cp c 7 * gs (cp c 6) R x) = …
      rw [e]; field_simp; /-> ⊢ … = gs (cp c 5) R x ^ 2 * f x ^ 2 + cp c 7 ^ 2 * gs (cp c 6) R x ^ 2 * y ^ 2 * v ^ 2 + gs (cp c 5) R x * f x * cp c 7 * gs (cp c 6) R x * y * v * 2 -/ ring
    simp only [rb_ap, sb_ap _ u, gb_ap, vb_ap, BoundedContinuousFunction.coe_one, Pi.one_apply]
    --> ⊢ 0 ≤ rv (cw c 0) (‖x - R‖ ^ 2) * f x * f x + smv (cp c 1) (cp c 2) (‖x - R‖ ^ 2) * f x * f x + -cp c 8 * (1 * f x * f x) + cp c 0 * cp c 7 / 2 * (gs (cp c 6) R x * g2 f x) + -cp c 0 * (1 / rho n R x * f x * f x) + cp c 0 * U x
    linear_combination f x^2*r + cp c 0*am + cp c 0*v2 + (cp c 0*cp c 7/2*gs (cp c 6) R x)*v3 + (cp c 0*f x^2)*omrho b.le n R x
  --> this : 0 ≤ ((P (rb (cw c 0) R)) f) f + ((P (sb (cp c 1) (cp c 2) R)) f) f + -cp c 8 * ((P 1) f) f + cp c 0 * cp c 7 / 2 * ((K (gb (cp c 6) b1 R)) f) f + -cp c 0 * ((P (vb n R)) f) f + cp c 0 * 0
  linarith
end Q
end
noncomputable section
namespace Q
open MeasureTheory Real Finset Numerics
def av (a b : ℝ) (f : ℝ → ℝ) := (∫ t in a..b, f t)/(b-a)
@[fun_prop] lemma av_c {X} [TopologicalSpace X] (a b) {f : X → ℝ → ℝ} (h : Continuous ↿f) : Continuous fun x => av a b (f x) :=
  (intervalIntegral.continuous_parametric_intervalIntegral_of_continuous' h a b).div_const _
section
variable {a b c d : ℝ} {f g : ℝ → ℝ}
lemma av_add (hf : Continuous f) (hg : Continuous g) : av a b (fun t => f t+g t) = av a b f+av a b g := by
  unfold av; rw [intervalIntegral.integral_add (hf.intervalIntegrable ..) (hg.intervalIntegrable ..), add_div]
lemma av_sub (hf : Continuous f) (hg : Continuous g) : av a b (fun t => f t-g t) = av a b f-av a b g := by
  unfold av; rw [intervalIntegral.integral_sub (hf.intervalIntegrable ..) (hg.intervalIntegrable ..), sub_div]
lemma av_mul : av a b (fun t => c*f t) = c*av a b f := by simp [av, mul_div_assoc]
lemma av_k (h : a < b) : av a b (fun _ => c) = c := by have := sub_pos.2 h; simp [av]; field_simp
lemma av_le (h : a < b) (l : ∀ t, f t ≤ g t) (hf : Continuous f := by fun_prop) (hg : Continuous g := by fun_prop) : av a b f ≤ av a b g :=
  div_le_div_of_nonneg_right (intervalIntegral.integral_mono h.le (hf.intervalIntegrable ..) (hg.intervalIntegrable ..) l) (sub_pos.2 h).le
lemma av_var (h : a < b) (hf : Continuous f) : av a b (fun t => (f t-av a b f)^2) = av a b (fun t => f t^2)-av a b f^2 := by
  have e (t) : (f t-av a b f)^2 = f t^2 - (2*av a b f)*f t + av a b f^2 := by ring
  simp only [e]; rw [av_add, av_sub, av_mul, av_k h]; ring
  all_goals fun_prop
lemma av_sq (h : a < b) (hf : Continuous f) : av a b f^2 ≤ av a b (fun t => f t^2) := by
  have := av_le h (fun t => sq_nonneg (f t-av a b f)); rw [av_k h, av_var h hf] at this; linarith
lemma av_sw (h : a < b) (k : c < d) {f : ℝ → ℝ → ℝ} (hf : Continuous ↿f) : av a b (fun x => av c d (f x)) = av c d (fun y => av a b (f · y)) := by
  simp only [av, intervalIntegral.integral_div]; simp only [intervalIntegral.integral_of_le h.le, intervalIntegral.integral_of_le k.le]
  rw [integral_integral_swap, div_right_comm]; rw [Measure.prod_restrict]
  exact (hf.continuousOn.integrableOn_compact (isCompact_Icc.prod isCompact_Icc)).mono_set (Set.prod_mono Set.Ioc_subset_Icc_self Set.Ioc_subset_Icc_self)
def Pq (a b : ℝ) (f g : ℝ → ℝ) := av a b (fun t => f t^2) ≤ av a b f^2+av a b g
lemma poin1 (h : a < b) (hd : ∀ t, HasDerivAt f (g t) t) (hg : Continuous g) (hc : ((b-a)/3.14)^2 ≤ c) : Pq a b f (fun t => c*g t^2) := by
  have hf : Continuous f := continuous_iff_continuousAt.2 fun t => (hd t).continuousAt
  have p := sub_pos.2 h
  --> p : 0 < b - a
  suffices av a b (fun t => (f t-av a b f)^2) ≤ av a b (fun t => c*g t^2) by rw [av_var h hf] at this; unfold Pq; /-> this : (av a b fun t => f t ^ 2) - av a b f ^ 2 ≤ av a b fun t => c * g t ^ 2  ⊢ (av a b fun t => f t ^ 2) ≤ av a b f ^ 2 + av a b fun t => c * g t ^ 2 -/ linarith
  have Ub : ∫ t in a..b, (f t-av a b f) = 0 := by
    rw [intervalIntegral.integral_sub (hf.intervalIntegrable ..) (by simp), intervalIntegral.integral_const, av, smul_eq_mul]; field_simp; /-> ⊢ (∫ (x : ℝ) in a..b, f x) * (1 - 1) = 0 -/ ring
  generalize av a b f = m at *
  --> m : ℝ;  Ub : ∫ (t : ℝ) in a..b, f t - m = 0
  --> ⊢ (av a b fun t => (f t - m) ^ 2) ≤ av a b fun t => c * g t ^ 2
  obtain ⟨U, dU, Ua, Ub⟩ : ∃ U : ℝ → ℝ, (∀ t, HasDerivAt U (f t-m) t) ∧ U a = 0 ∧ U b = 0 :=
    ⟨fun x => ∫ t in a..x, (f t-m), fun t => ((hf.sub continuous_const).integral_hasStrictDerivAt a t).hasDerivAt, by simp, Ub⟩
  obtain ⟨k, k0, hk⟩ : ∃ k : ℝ, 0 < k ∧ k*(b-a) = 3.14 := ⟨3.14/(b-a), by positivity, by field_simp⟩
  rw [show (b-a)/3.14 = 1/k by rw [← hk]; field_simp] at hc
  --> hc : (1 / k) ^ 2 ≤ c
  let T := fun t => k*tan (k*(t-(a+b)/2))
  have dT (t) (ht : t ∈ Set.Icc a b) : HasDerivAt T (k^2+T t^2) t := by
    have := pi_gt_d2
    --> this : 3.14 < π
    have q : cos (k*(t-(a+b)/2)) ≠ 0 := (cos_pos_of_mem_Ioo ⟨by nlinarith [ht.1], by nlinarith [ht.2]⟩).ne'
    refine (((hasDerivAt_tan q).comp t (((hasDerivAt_id' t).sub_const _).const_mul k)).const_mul k).congr_deriv ?_
    --> ⊢ k * (1 / cos (k * (t - (a + b) / 2)) ^ 2 * (k * 1)) = k ^ 2 + T t ^ 2
    rw [← inv_one_add_tan_sq q]; simp [T]; /-> ⊢ k * ((1 + tan (k * (t - (a + b) / 2)) ^ 2) * k) = k ^ 2 + (k * tan (k * (t - (a + b) / 2))) ^ 2 -/ ring
  have dd (t ht) := (((dU t).fun_mul ((hd t).sub_const m)).const_mul 2).fun_add ((dT t ht).fun_mul ((dU t).fun_mul (dU t)))
  --> dd : ∀ t ∈ Set.Icc a b, HasDerivAt (fun i => 2 * (U i * (f i - m)) + T i * (U i * U i)) (2 * ((f t - m) * (f t - m) + U t * g t) + ((k ^ 2 + T t ^ 2) * (U t * U t) + T t * ((f t - m) * U t + U t * (f t - m)))) t
  have := intervalIntegral.integral_le_sub_of_hasDeriv_right_of_le (φ := fun t => (f t-m)^2-c*g t^2) h.le (fun t ht => (dd t ht).continuousAt.continuousWithinAt)
    (fun t ht => (dd t (Set.Ioo_subset_Icc_self ht)).hasDerivWithinAt) (Continuous.integrableOn_Icc (by fun_prop)) (fun t _ => by
      --> t : ℝ;  x✝ : t ∈ Set.Ioo a b
      --> ⊢ (f t - m) ^ 2 - c * g t ^ 2 ≤ 2 * ((f t - m) * (f t - m) + U t * g t) + ((k ^ 2 + T t ^ 2) * (U t * U t) + T t * ((f t - m) * U t + U t * (f t - m)))
      have e : (g t/k+k*U t)^2 = (1/k)^2*g t^2+2*g t*U t+k^2*U t^2 := by field_simp; /-> ⊢ (g t + k ^ 2 * U t) ^ 2 = g t * (g t + k ^ 2 * U t * 2) + k ^ 4 * U t ^ 2 -/ ring
      nlinarith [sq_nonneg (g t/k+k*U t), sq_nonneg (f t-m+T t*U t), mul_le_mul_of_nonneg_right hc (sq_nonneg (g t))])
  --> this : ∫ (y : ℝ) in a..b, (f y - m) ^ 2 - c * g y ^ 2 ≤ 2 * (U b * (f b - m)) + T b * (U b * U b) - (2 * (U a * (f a - m)) + T a * (U a * U a))
  rw [← sub_nonpos, ← av_sub (by fun_prop) (by fun_prop)]
  --> ⊢ (av a b fun t => (f t - m) ^ 2 - c * g t ^ 2) ≤ 0
  exact div_nonpos_of_nonpos_of_nonneg (this.trans (by simp [Ua, Ub])) p.le
lemma Pq.avg (h : a < b) (k : c < d) {f g : ℝ → ℝ → ℝ} (H : ∀ y, Pq a b (f · y) (g · y)) (hf : Continuous ↿f := by fun_prop) (hg : Continuous ↿g := by fun_prop) :
    Pq a b (fun x => av c d (f x)) (fun x => av c d (g x)) := by
  have h1 := av_le h (fun x => av_sq (f := fun y => f x y-av a b (f · y)) k (by fun_prop))
  --> h1 : (av a b fun x => (av c d fun y => f x y - av a b fun x => f x y) ^ 2) ≤ av a b fun x => av c d fun t => (f x t - av a b fun x => f x t) ^ 2
  have e (x) : av c d (fun y => f x y-av a b (f · y)) = av c d (f x)-av a b (fun x => av c d (f x)) := by
    rw [av_sub (by fun_prop) (by fun_prop), av_sw h k hf]
  simp only [e] at h1
  --> h1 : (av a b fun x => (av c d (f x) - av a b fun x => av c d (f x)) ^ 2) ≤ …
  rw [av_var h (by fun_prop), av_sw h k (f := fun x y => (f x y-av a b (f · y))^2) (by fun_prop)] at h1
  --> h1 : (av a b fun t => av c d (f t) ^ 2) - (av a b fun x => av c d (f x)) ^ 2 ≤ av c d fun y => av a b fun x => (f x y - av a b fun x => f x y) ^ 2
  have h2 := av_le (f := fun y => av a b (fun x => (f x y-av a b (f · y))^2)) (g := fun y => av a b (g · y)) k (fun y => by
    --> y : ℝ  ⊢ (av a b fun x => (f x y - av a b fun x => f x y) ^ 2) ≤ av a b fun x => g x y
    rw [av_var h (by fun_prop)]; /-> ⊢ (av a b fun t => f t y ^ 2) - (av a b fun x => f x y) ^ 2 ≤ av a b fun x => g x y -/ exact sub_le_iff_le_add'.2 (H y))
  --> h2 : (av c d fun y => av a b fun x => (f x y - av a b fun x => f x y) ^ 2) ≤ av c d fun y => av a b fun x => g x y
  unfold Pq; rw [av_sw h k hg]; /-> ⊢ (av a b fun t => (fun x => av c d (f x)) t ^ 2) ≤ (av a b fun x => av c d (f x)) ^ 2 + av c d fun y => av a b fun x => g x y -/ linarith
lemma Pq.step (H : Pq a b f g) (h : a < b) {u v : ℝ → ℝ} (l : ∀ t, u t ≤ f t^2+v t) (hf : Continuous f := by fun_prop) (hg : Continuous g := by fun_prop)
    (hu : Continuous u := by fun_prop) (hv : Continuous v := by fun_prop) : av a b u ≤ av a b f^2+av a b (fun t => g t+v t) := by
  have := av_le h l; rw [av_add (by fun_prop) hv] at this ⊢; unfold Pq at H; /-> H : (av a b fun t => f t ^ 2) ≤ av a b f ^ 2 + av a b g;  this : av a b u ≤ (av a b fun t => f t ^ 2) + av a b v  ⊢ av a b u ≤ av a b f ^ 2 + (av a b g + av a b v) -/ linarith
end
def bxs (l h : Fin 3 → ℝ) : Set Space := {x | ∀ d, x d ∈ Set.Ioc (l d) (h d)}
lemma bxs_m (l h) : MeasurableSet (bxs l h) := by
  rw [bxs, Set.setOf_forall]; exact .iInter fun d => measurableSet_Ioc.preimage (by fun_prop)
lemma bxs_i {E} [NormedAddCommGroup E] (l h) {f : Space → E} (hf : Continuous f) : IntegrableOn f (bxs l h) :=
  (hf.continuousOn.integrableOn_compact ((isCompact_Icc (a := l) (b := h)).image (PiLp.continuous_toLp 2 _))).mono_set
    fun x hx => ⟨x.ofLp, ⟨fun d => (hx d).1.le, fun d => (hx d).2⟩, rfl⟩
lemma bxs_p (l h) (f : Fin 3 → ℝ → ℝ) (x) : (bxs l h).indicator (fun x => ∏ d, f d (x d)) x = ∏ d, (Set.Ioc (l d) (h d)).indicator (f d) (x d) := by
  classical
  simp only [Set.indicator_apply, Fintype.prod_ite_zero]; /-> ⊢ (if x ∈ bxs l h then ∏ x_1, f x_1 (x.ofLp x_1) else 0) = if ∀ (i : Fin 3), x.ofLp i ∈ Set.Ioc (l i) (h i) then ∏ i, f i (x.ofLp i) else 0 -/ congr
section
variable {l h : Fin 3 → ℝ} (H : ∀ d, l d < h d)
include H
lemma bsep (f : Fin 3 → ℝ → ℝ) : ∫ x in bxs l h, ∏ d, f d (x d) = ∏ d, ∫ t in l d..h d, f d t := by
  rw [← integral_indicator (bxs_m ..)]; simp only [bxs_p]; rw [sep]
  simp only [integral_indicator measurableSet_Ioc, intervalIntegral.integral_of_le (H _).le]
lemma bftc (f g : Fin 3 → ℝ → ℝ) (hd : ∀ d t, HasDerivAt (g d) (f d t) t) (hc : ∀ d, Continuous (f d)) : ∫ x in bxs l h, ∏ d, f d (x d) = ∏ d, (g d (h d)-g d (l d)) := by
  rw [bsep H]; /-> ⊢ ∏ d, ∫ (t : ℝ) in l d..h d, f d t = ∏ d, (g d (h d) - g d (l d)) -/ exact prod_congr rfl fun d _ => intervalIntegral.integral_eq_sub_of_hasDerivAt (fun t _ => hd d t) ((hc d).intervalIntegrable ..)
lemma biter {f : Space → ℝ} (hf : Continuous f) : av (l 0) (h 0) (fun x => av (l 1) (h 1) fun y => av (l 2) (h 2) fun z => f !₂[x,y,z]) = (∫ x in bxs l h, f x)/∏ d, (h d-l d) := by
  have m : MeasurePreserving (fun p : ℝ×ℝ×ℝ => (!₂[p.1,p.2.1,p.2.2] : Space)) := by
    have := (PiLp.volume_preserving_toLp (Fin 3)).comp (((volume_preserving_piFinSuccAbove (fun _ : Fin 3 => ℝ) 0).symm _).comp ((MeasurePreserving.id volume).prod ((volume_preserving_finTwoArrow ℝ).symm _)))
    --> this : MeasurePreserving (WithLp.toLp 2 ∘ ⇑(MeasurableEquiv.piFinSuccAbove (fun x => ℝ) 0).symm ∘ Prod.map id ⇑MeasurableEquiv.finTwoArrow.symm) (volume.prod volume) volume
    convert this using 1
    --> ⊢ (fun p => !₂[p.1, p.2.1, p.2.2]) = WithLp.toLp 2 ∘ ⇑(MeasurableEquiv.piFinSuccAbove (fun x => ℝ) 0).symm ∘ Prod.map id ⇑MeasurableEquiv.finTwoArrow.symm
    · ext p d; /-> p : ℝ × ℝ × ℝ;  d : Fin 3  ⊢ !₂[p.1, p.2.1, p.2.2].ofLp d = ((WithLp.toLp 2 ∘ …) p).ofLp d -/ fin_cases d <;> simp [MeasurableEquiv.piFinSuccAbove, Fin.insertNthEquiv] <;> rfl
    --> ⊢ volume = volume.prod volume
    all_goals rfl
  have e : (fun p : ℝ×ℝ×ℝ => (!₂[p.1,p.2.1,p.2.2] : Space)) ⁻¹' bxs l h = Set.Ioc (l 0) (h 0) ×ˢ Set.Ioc (l 1) (h 1) ×ˢ Set.Ioc (l 2) (h 2) := by
    ext p; /-> p : ℝ × ℝ × ℝ  ⊢ p ∈ (fun p => !₂[p.1, p.2.1, p.2.2]) ⁻¹' bxs l h ↔ p ∈ Set.Ioc (l 0) (h 0) ×ˢ Set.Ioc (l 1) (h 1) ×ˢ Set.Ioc (l 2) (h 2) -/ simp [bxs, Fin.forall_fin_succ]
  have s {a b : ℝ} := @Set.Ioc_subset_Icc_self ℝ _ a b
  --> s : ∀ {a b : ℝ}, Set.Ioc a b ⊆ Set.Icc a b
  rw [← m.map_eq, setIntegral_map (bxs_m ..) hf.aestronglyMeasurable m.aemeasurable, e, Measure.volume_eq_prod, setIntegral_prod]
  --> ⊢ … = (∫ (x : ℝ) in Set.Ioc (l 0) (h 0), ∫ (y : ℝ × ℝ) in Set.Ioc (l 1) (h 1) ×ˢ Set.Ioc (l 2) (h 2), f !₂[(x, y).1, (x, y).2.1, (x, y).2.2]) / ∏ d, (h d - l d)
  · simp only [av, intervalIntegral.integral_div, div_div]; simp only [intervalIntegral.integral_of_le (H _).le]; congr 1
    --> ⊢ ∫ (x : ℝ) in Set.Ioc (l 0) (h 0), ∫ (x_1 : ℝ) in Set.Ioc (l 1) (h 1), ∫ (t : ℝ) in Set.Ioc (l 2) (h 2), f !₂[x, x_1, t] ∂volume ∂volume ∂volume = ∫ (x : ℝ) in Set.Ioc (l 0) (h 0), ∫ (y : ℝ × ℝ) in …, f !₂[x, y.1, y.2]
    · congr 1; ext x; rw [Measure.volume_eq_prod, setIntegral_prod]
      --> x : ℝ
      --> ⊢ IntegrableOn (fun y => f !₂[x, y.1, y.2]) (Set.Ioc (l 1) (h 1) ×ˢ Set.Ioc (l 2) (h 2)) (volume.prod volume)
      exact (ContinuousOn.integrableOn_compact (isCompact_Icc.prod isCompact_Icc) (Continuous.continuousOn (by fun_prop))).mono_set (Set.prod_mono s s)
    --> ⊢ (h 2 - l 2) * (h 1 - l 1) * (h 0 - l 0) = ∏ d, (h d - l d)
    · rw [Fin.prod_univ_three]; /-> ⊢ (h 2 - l 2) * (h 1 - l 1) * (h 0 - l 0) = (h 0 - l 0) * (h 1 - l 1) * (h 2 - l 2) -/ ring
  --> ⊢ IntegrableOn (fun x => f !₂[x.1, x.2.1, x.2.2]) (Set.Ioc (l 0) (h 0) ×ˢ Set.Ioc (l 1) (h 1) ×ˢ Set.Ioc (l 2) (h 2)) (volume.prod volume)
  · exact (ContinuousOn.integrableOn_compact (isCompact_Icc.prod (isCompact_Icc.prod isCompact_Icc)) (Continuous.continuousOn (by fun_prop))).mono_set (Set.prod_mono s (Set.prod_mono s s))
lemma poin3 {c : ℝ} (hc : ∀ d, ((h d-l d)/3.14)^2 ≤ c) (f : F) : ∫ x in bxs l h, f x^2 ≤ (∫ x in bxs l h, f x)^2/(∏ d, (h d-l d)) + c*∫ x in bxs l h, g2 f x := by
  have p (d) (u : ℝ → Space) (e : ∀ t, u t = u 0+t • ee d) : Pq (l d) (h d) (fun t => f (u t)) (fun t => c*D d f (u t)^2) := by
    rw [funext e]; /-> ⊢ Pq (l d) (h d) (fun t => f ((fun x => u 0 + x • ee d) t)) fun t => c * ((D d) f) ((fun x => u 0 + x • ee d) t) ^ 2 -/ exact poin1 (H d) (lD f _ d) (by fun_prop) (hc d)
  have p0 (y z) := p 0 (fun x => !₂[x,y,z]) fun t => by ext d; /-> y z t : ℝ;  d : Fin 3  ⊢ !₂[t, y, z].ofLp d = (!₂[0, y, z] + t • ee 0).ofLp d -/ fin_cases d <;> simp [ee]
  --> p0 : ∀ (y z : ℝ), Pq (l 0) (h 0) (fun t => f !₂[t, y, z]) fun t => c * ((D 0) f) !₂[t, y, z] ^ 2
  have p1 (x z) := p 1 (fun y => !₂[x,y,z]) fun t => by ext d; /-> x z t : ℝ;  d : Fin 3  ⊢ !₂[x, t, z].ofLp d = (!₂[x, 0, z] + t • ee 1).ofLp d -/ fin_cases d <;> simp [ee]
  --> p1 : ∀ (x z : ℝ), Pq (l 1) (h 1) (fun t => f !₂[x, t, z]) fun t => c * ((D 1) f) !₂[x, t, z] ^ 2
  have p2 (x y) := p 2 (fun z => !₂[x,y,z]) fun t => by ext d; /-> x y t : ℝ;  d : Fin 3  ⊢ !₂[x, y, t].ofLp d = (!₂[x, y, 0] + t • ee 2).ofLp d -/ fin_cases d <;> simp [ee]
  --> p2 : ∀ (x y : ℝ), Pq (l 2) (h 2) (fun t => f !₂[x, y, t]) fun t => c * ((D 2) f) !₂[x, y, t] ^ 2
  have := (Pq.avg (H 0) (H 1) fun y => Pq.avg (H 0) (H 2) (p0 y)).step (H 0) fun x => (Pq.avg (H 1) (H 2) (p1 x)).step (H 1) (p2 x)
  simp (disch := fun_prop) only [← av_add] at this
  conv at this => enter [2,2,3,x]; rw [← av_add (by fun_prop) (by fun_prop)]; enter [3,y]; try rw [← av_add (by fun_prop) (by fun_prop)]
  --> this : (av (l 0) (h 0) fun x => av (l 1) (h 1) fun t => av (l 2) (h 2) fun t_1 => f !₂[x, t, t_1] ^ 2) ≤ (av (l 0) (h 0) fun x => av (l 1) (h 1) fun y => av (l 2) (h 2) fun y_1 => f !₂[x, y, y_1]) ^ 2 + av (l 0) (h 0) fun x => av (l 1) (h 1) fun y => av (l 2) (h 2) fun t => c * ((D 0) f) !₂[x, y, t] ^ 2 + (c * ((D 1) f) !₂[x, y, t] ^ 2 + c * ((D 2) f) !₂[x, y, t] ^ 2)
  simp only [← mul_add, ← add_assoc] at this
  --> this : … ≤ … + av (l 0) (h 0) fun x => av (l 1) (h 1) fun y => av (l 2) (h 2) fun t => c * (((D 0) f) !₂[x, y, t] ^ 2 + ((D 1) f) !₂[x, y, t] ^ 2 + ((D 2) f) !₂[x, y, t] ^ 2)
  rw [biter H (f := fun x => f x^2) (by fun_prop), biter H f.continuous, biter H (f := fun x => c*(D 0 f x^2+D 1 f x^2+D 2 f x^2)) (by fun_prop), integral_const_mul] at this
  --> this : (∫ (x : Space) in bxs l h, f x ^ 2) / ∏ d, (h d - l d) ≤ ((∫ (x : Space) in bxs l h, f x) / ∏ d, (h d - l d)) ^ 2 + (c * ∫ (a : Space) in bxs l h, ((D 0) f) a ^ 2 + ((D 1) f) a ^ 2 + ((D 2) f) a ^ 2) / ∏ d, (h d - l d)
  have v : 0 < ∏ d, (h d-l d) := prod_pos fun d _ => sub_pos.2 (H d)
  rw [div_le_iff₀ v] at this; refine this.trans_eq ?_; unfold g2; /-> this : ∫ (x : Space) in bxs l h, f x ^ 2 ≤ (… + …) * ∏ d, (h d - l d)  ⊢ (((∫ (x : Space) in bxs l h, f x) / ∏ d, (h d - l d)) ^ 2 + (c * ∫ (a : Space) in bxs l h, ((D 0) f) a ^ 2 + ((D 1) f) a ^ 2 + ((D 2) f) a ^ 2) / ∏ d, (h d - l d)) * ∏ d, (h d - l d) = … + c * ∫ (x : Space) in bxs l h, ((D 0) f) x ^ 2 + ((D 1) f) x ^ 2 + ((D 2) f) x ^ 2 -/ field_simp
end
end Q
end
noncomputable section
namespace Q
open MeasureTheory Real Finset Numerics FourierTransform LineDeriv
def Bf : Fm := kB • P 1+kT • K 1
lemma Bf_ap (f g) : Bf f g = kB*P 1 f g+kT*K 1 f g := rfl
lemma Bf_sy (f g) : Bf f g = Bf g f := by rw [Bf_ap, Bf_ap, P_sy, K_sy]
lemma P1_nn (f) : 0 ≤ P 1 f f := P_nn (fun _ => zero_le_one) f
lemma K1_nn (f) : 0 ≤ K 1 f f := K_nn (fun _ => zero_le_one) f
lemma Bf_nn (f) : 0 ≤ Bf f f := add_nonneg (mul_nonneg kB_pos.le (P1_nn f)) (mul_nonneg kT_pos.le (K1_nn f))
lemma HI'.sum {ι} {s : Finset ι} {u : ι → Space → ℝ} {a : ι → ℝ} (h : ∀ i ∈ s, HI' (u i) (a i)) : HI' (fun x => ∑ i ∈ s, u i x) (∑ i ∈ s, a i) :=
  ⟨integrable_finset_sum _ fun i k => (h i k).1, by rw [integral_finset_sum _ fun i k => (h i k).1]; exact sum_congr rfl fun i k => (h i k).2⟩
lemma HI'.le {u v a b} (h : HI' u a) (k : HI' v b) (l : ∀ x, u x ≤ v x) : a ≤ b := h.2 ▸ k.2 ▸ integral_mono h.1 k.1 l
def ce (c : ℝ) (x ξ : Space) := Complex.exp ((c*inner ℝ x ξ : ℝ)*Complex.I)
def uu (c : ℝ) (s : Set Space) (ξ : Space) := ∫ x in s, ce c x ξ
def k2 (ξ : Space) := (2*π)^2*‖ξ‖^2
lemma flipu (c) {s : Set Space} (hs : volume s < ⊤) {g : Space → ℂ} (hg : Integrable g) :
    Integrable (fun ξ => uu c s ξ*g ξ) ∧ ∫ ξ, uu c s ξ*g ξ = ∫ x in s, ∫ ξ, ce c x ξ*g ξ := by
  have := Fact.mk hs
  --> this : Fact (volume s < ⊤)
  have i : Integrable (fun p : Space×Space => ce c p.2 p.1*g p.1) (volume.prod (volume.restrict s)) :=
    (hg.comp_fst _).bdd_mul (c := 1) (Continuous.aestronglyMeasurable (by unfold ce; fun_prop)) (.of_forall fun _ => (Complex.norm_exp_ofReal_mul_I _).le)
  simp only [uu, ← integral_mul_const]; /-> ⊢ Integrable (fun ξ => ∫ (a : Space) in s, ce c a ξ * g ξ) volume ∧ ∫ (ξ : Space), ∫ (a : Space) in s, ce c a ξ * g ξ = … -/ exact ⟨i.integral_prod_left, integral_integral_swap i⟩
lemma hre {g : Space → ℂ} {a : ℝ} (h : Integrable g) (e : ∫ x, g x = a) : HI' (fun x => (g x).re) a := ⟨h.re, (integral_re h).trans (by simp [e])⟩
lemma four (f : F) : ∃ h : Space → ℂ, (∀ s, volume s < ⊤ → HI' (fun ξ => (uu (2*π) s ξ*h ξ).re) (∫ x in s, f x)) ∧ HI' (fun ξ => (kB+kT*k2 ξ)*‖h ξ‖^2) (Bf f f) := by
  let C (f : F) : SchwartzMap Space ℂ := SchwartzMap.postcompCLM (𝕜 := ℝ) Complex.ofRealCLM f
  have Ca (f x) : C f x = f x := rfl
  have pl (f) : HI' (fun ξ => ‖𝓕 (C f) ξ‖^2) (P 1 f f) := ⟨((𝓕 (C f)).memLp 2).norm.integrable_sq, by rw [SchwartzMap.integral_norm_sq_fourier, P_ap]; /-> ⊢ ∫ (x : Space), ‖(C f) x‖ ^ 2 = ∫ (x : Space), 1 x * f x * f x -/ simp [Ca, sq]⟩
  have dd (d ξ) : ‖𝓕 (C (D d f)) ξ‖^2 = (2*π)^2*ξ d^2*‖𝓕 (C f) ξ‖^2 := by
    have : C (D d f) = ∂_{ee d} (C f) := by
      ext x; rw [SchwartzMap.lineDerivOp_apply_eq_fderiv]
      --> x : Space  ⊢ (C ((D d) f)) x = (fderiv ℝ (⇑(C f)) x) (ee d)
      exact (congrArg (· (ee d)) (Complex.ofRealCLM.hasFDerivAt.comp x (f.hasFDerivAt x)).fderiv).symm
    --> this : C ((D d) f) = ∂_{ee d} (C f)
    rw [this, SchwartzMap.fourier_lineDerivOp_eq, SchwartzMap.smul_apply, SchwartzMap.smulLeftCLM_apply_apply (by fun_prop)]
    --> ⊢ ‖(2 * ↑π * Complex.I) • inner ℝ ξ (ee d) • (𝓕 (C f)) ξ‖ ^ 2 = (2 * π) ^ 2 * ξ.ofLp d ^ 2 * ‖(𝓕 (C f)) ξ‖ ^ 2
    simp [ee, EuclideanSpace.inner_single_right, mul_pow, mul_assoc]
  refine ⟨(𝓕 (C f) : SchwartzMap Space ℂ), fun s hs => ?_, (((pl f).mul kB).add ((((pl (D 0 f)).add (pl (D 1 f))).add (pl (D 2 f))).mul kT)).cg (fun ξ => by simp only [dd, k2, nsq]; ring) (by simp [Bf_ap, K_ap, Fin.sum_univ_three])⟩
  --> s : Set Space;  hs : volume s < ⊤
  --> ⊢ HI' (fun ξ => (uu (2 * π) s ξ * (𝓕 (C f)) ξ).re) (∫ (x : Space) in s, f x)
  obtain ⟨a, b⟩ := flipu (2*π) hs (𝓕 (C f)).integrable
  --> a : Integrable (fun ξ => uu (2 * π) s ξ * (𝓕 (C f)) ξ) volume
  --> b : ∫ (ξ : Space), uu (2 * π) s ξ * (𝓕 (C f)) ξ = ∫ (x : Space) in s, ∫ (ξ : Space), ce (2 * π) x ξ * (𝓕 (C f)) ξ
  refine hre a ?_; rw [b, ← integral_complex_ofReal]; congr 1; ext x
  --> x : Space  ⊢ ∫ (ξ : Space), ce (2 * π) x ξ * (𝓕 (C f)) ξ = ↑(f x)
  have : 𝓕⁻ (𝓕 (C f)) x = f x := by rw [fourierInv_fourier_eq]; /-> ⊢ (C f) x = ↑(f x) -/ rfl
  rw [← this, SchwartzMap.fourierInv_coe, fourierInv_eq']; /-> ⊢ … = ∫ (v : Space), Complex.exp (↑(2 * π * inner ℝ v x) * Complex.I) • (𝓕 (C f)) v -/ simp only [ce, smul_eq_mul, real_inner_comm]
def hk (a : ℝ) (x y : Space) := gs (1/(4*a)) x y/√(4*π*a)^3
def Gm (a : ℝ) (s t : Set Space) := ∫ x in s, ∫ y in t, hk a x y
lemma gs_I {a : ℝ} (h : 0 < a) (R) : HI' (gs a R) (√(π/a)^3) := by
  obtain ⟨f, hf⟩ := gs_S h R
  --> f : F;  hf : ∀ (x : Space), f x = gs a R x
  refine ⟨funext hf ▸ f.integrable, ?_⟩
  --> ⊢ ∫ (x : Space), gs a R x = √(π / a) ^ 3
  simp only [gs_eq]; rw [sep fun d => hh a (R d) 0]; simp only [hh0, integral_sub_right_eq_self (fun x => exp (-a*x^2)), integral_gaussian]; /-> ⊢ ∏ x, √(π / a) = √(π / a) ^ 3 -/ simp
lemma Gm_I {a : ℝ} (h : 0 < a) {s t} (hs : volume s < ⊤) (ht : volume t < ⊤) :
    HI' (fun ξ => exp (-a*k2 ξ)*inner ℝ (uu (2*π) s ξ) (uu (2*π) t ξ)) (Gm a s t) := by
  have i : Integrable fun ξ => (exp (-a*k2 ξ) : ℂ) := ((gs_I (a := a*(2*π)^2) (by positivity) 0).cg (v := fun ξ => exp (-a*k2 ξ)) (by simp [gs, k2, mul_assoc]) rfl).1.ofReal
  obtain ⟨p, q⟩ := flipu (2*π) hs (flipu (-(2*π)) ht i).1
  --> p : Integrable (fun ξ => uu (2 * π) s ξ * (uu (-(2 * π)) t ξ * ↑(rexp (-a * k2 ξ)))) volume
  --> q : ∫ (ξ : Space), uu (2 * π) s ξ * (uu (-(2 * π)) t ξ * ↑(rexp (-a * k2 ξ))) = ∫ (x : Space) in s, ∫ (ξ : Space), ce (2 * π) x ξ * (uu (-(2 * π)) t ξ * ↑(rexp (-a * k2 ξ)))
  refine (hre (a := Gm a s t) p ?_).cg (fun ξ => ?_) rfl
  --> ⊢ ∫ (x : Space), uu (2 * π) s x * (uu (-(2 * π)) t x * ↑(rexp (-a * k2 x))) = ↑(Gm a s t)
  · rw [q, Gm, ← integral_complex_ofReal]; congr 1; ext x; simp only [mul_left_comm (ce _ _ _) (uu _ _ _)]
    --> x : Space
    --> ⊢ ∫ (ξ : Space), uu (-(2 * π)) t ξ * (ce (2 * π) x ξ * ↑(rexp (-a * k2 ξ))) = ↑(∫ (y : Space) in t, hk a x y)
    rw [(flipu _ ht (i.bdd_mul (f := ce (2*π) x) (c := 1) (Continuous.aestronglyMeasurable (by unfold ce; fun_prop)) (.of_forall fun _ => (Complex.norm_exp_ofReal_mul_I _).le))).2, ← integral_complex_ofReal]
    --> ⊢ ∫ (x_1 : Space) in t, ∫ (ξ : Space), ce (-(2 * π)) x_1 ξ * … = ∫ (x_1 : Space) in t, ↑(hk a x x_1)
    congr 1; ext y
    --> y : Space  ⊢ ∫ (ξ : Space), ce (-(2 * π)) y ξ * (ce (2 * π) x ξ * ↑(rexp (-a * k2 ξ))) = ↑(hk a x y)
    refine Eq.trans ?_ ((GaussianFourier.integral_cexp_neg_mul_sq_norm_add (b := (a*(2*π)^2 : ℝ)) (by rw [Complex.ofReal_re]; positivity) (2*π*Complex.I) (x-y)).trans ?_)
    --> ⊢ … = ∫ (v : Space), Complex.exp (-↑(a * (2 * π) ^ 2) * ↑‖v‖ ^ 2 + 2 * ↑π * Complex.I * ↑(inner ℝ (x - y) v))
    · congr 1; ext ξ; simp only [ce, k2, Complex.ofReal_exp, ← Complex.exp_add, inner_sub_left]; congr 1; push_cast; /-> ξ : Space  ⊢ -(2 * ↑π) * ↑(inner ℝ y ξ) * Complex.I + (2 * ↑π * ↑(inner ℝ x ξ) * Complex.I + -↑a * ((2 * ↑π) ^ 2 * ↑‖ξ‖ ^ 2)) = -(↑a * (2 * ↑π) ^ 2) * ↑‖ξ‖ ^ 2 + 2 * ↑π * Complex.I * (↑(inner ℝ x ξ) - ↑(inner ℝ y ξ)) -/ ring
    --> ⊢ (↑π / ↑(a * (2 * π) ^ 2)) ^ (↑(Module.finrank ℝ Space) / 2) * Complex.exp ((2 * ↑π * Complex.I) ^ 2 * ↑‖x - y‖ ^ 2 / (4 * ↑(a * (2 * π) ^ 2))) = ↑(hk a x y)
    · have : (a:ℂ) ≠ 0 := by simpa using h.ne'
      rw [hk, div_eq_inv_mul (gs ..), Complex.ofReal_mul _ (gs ..)]; congr 1
      --> ⊢ (↑π / ↑(a * (2 * π) ^ 2)) ^ (↑(Module.finrank ℝ Space) / 2) = ↑(√(4 * π * a) ^ 3)⁻¹
      · rw [← inv_pow, ← sqrt_inv, sqrt_eq_rpow, ← rpow_natCast (_^_) 3, ← rpow_mul (by positivity), Complex.ofReal_cpow (by positivity)]; congr 1
        --> ⊢ ↑π / ↑(a * (2 * π) ^ 2) = ↑(4 * π * a)⁻¹
        · push_cast; field_simp; /-> ⊢ 4 = 2 ^ 2 -/ ring
        --> ⊢ ↑(Module.finrank ℝ Space) / 2 = ↑(1 / 2 * ↑3)
        · norm_num
      --> ⊢ Complex.exp ((2 * ↑π * Complex.I) ^ 2 * ↑‖x - y‖ ^ 2 / (4 * ↑(a * (2 * π) ^ 2))) = ↑(gs (1 / (4 * a)) x y)
      · rw [gs, Complex.ofReal_exp, norm_sub_rev, mul_pow _ Complex.I, Complex.I_sq]; congr 1; push_cast; /-> ⊢ (2 * ↑π) ^ 2 * -1 * ↑‖y - x‖ ^ 2 / (4 * (↑a * (2 * ↑π) ^ 2)) = -(1 / (4 * ↑a)) * ↑‖y - x‖ ^ 2 -/ field_simp
  --> ξ : Space  ⊢ (uu (2 * π) s ξ * (uu (-(2 * π)) t ξ * ↑(rexp (-a * k2 ξ)))).re = …
  · have : uu (-(2*π)) t ξ = starRingEnd ℂ (uu (2*π) t ξ) := by
      rw [uu, uu, ← integral_conj]; congr 1; ext x; rw [ce, ce, ← Complex.exp_conj, map_mul, Complex.conj_ofReal]; /-> x : Space  ⊢ Complex.exp (↑(-(2 * π) * inner ℝ x ξ) * Complex.I) = Complex.exp (↑(2 * π * inner ℝ x ξ) * (starRingEnd ℂ) Complex.I) -/ simp
    rw [this, ← mul_assoc, Complex.re_mul_ofReal]; simp; /-> ⊢ ((uu (2 * π) s ξ).re * (uu (2 * π) t ξ).re + (uu (2 * π) s ξ).im * (uu (2 * π) t ξ).im) * rexp (-(a * k2 ξ)) = rexp (-(a * k2 ξ)) * ((uu (2 * π) t ξ).re * (uu (2 * π) s ξ).re + (uu (2 * π) t ξ).im * (uu (2 * π) s ξ).im) -/ ring
lemma Gm_le {a : ℝ} (h : 0 < a) {s} (hs : volume s < ⊤) : Gm a s s ≤ ∫ _ in s, (1:ℝ) := by
  have n (x y) : 0 ≤ hk a x y := div_nonneg (gs_pos ..).le (by positivity)
  refine integral_mono_of_nonneg (.of_forall fun x => integral_nonneg (n x)) (integrableOn_const hs.ne) (.of_forall fun x => ?_)
  --> x : Space  ⊢ (fun x => ∫ (y : Space) in s, hk a x y) x ≤ (fun x => 1) x
  have g := gs_I (a := 1/(4*a)) (by positivity) x
  --> g : HI' (gs (1 / (4 * a)) x) (√(π / (1 / (4 * a))) ^ 3)
  refine (setIntegral_le_integral (g.1.div_const _) (.of_forall (n x))).trans ?_
  --> ⊢ ∫ (x_1 : Space), gs (1 / (4 * a)) x x_1 / √(4 * π * a) ^ 3 ≤ (fun x => 1) x
  rw [integral_div, g.2, show π/(1/(4*a)) = 4*π*a by field_simp]; /-> ⊢ √(4 * π * a) ^ 3 / √(4 * π * a) ^ 3 ≤ (fun x => 1) x -/ exact div_self_le_one _
def qf (n : ℕ) (m : ℕ → ℕ → ℝ) (x : ℕ → ℝ) := ∑ i ∈ range n, ∑ j ∈ range n, x i*m i j*x j
lemma rstep [F1] (n) (s : ℕ → Set Space) (hs : ∀ i, volume (s i) < ⊤) (x : ℕ → ℝ) (f : F) :
    2*∑ i ∈ range n, x i*∫ y in s i, f y ≤ Bf f f+qf n (fun i j => ∑ k ∈ range (rn 1), rc 1 k*Gm (ra 1 k) (s i) (s j)) x+dr 0*(n*∑ i ∈ range n, x i^2*∫ _ in s i, (1:ℝ)) := by
  obtain ⟨h, h1, h2⟩ := four f
  --> h : Space → ℂ
  --> h1 : ∀ (s : Set Space), volume s < ⊤ → HI' (fun ξ => (uu (2 * π) s ξ * h ξ).re) (∫ (x : Space) in s, f x)
  --> h2 : HI' (fun ξ => (kB + kT * k2 ξ) * ‖h ξ‖ ^ 2) ((Bf f) f)
  have d0 := F1.res.2.2.2.1
  --> d0 : 0 < dr 0
  let U (ξ) := ∑ i ∈ range n, x i • uu (2*π) (s i) ξ
  have a1 : HI' (fun ξ => 2*(U ξ*h ξ).re) _ := ((HI'.sum (s := range n) fun i _ => (h1 _ (hs i)).mul (x i)).mul 2).cg (fun ξ => by simp only [U, sum_mul, Complex.re_sum, smul_mul_assoc, Complex.smul_re, smul_eq_mul]) rfl
  --> a1 : HI' (fun ξ => 2 * (U ξ * h ξ).re) (2 * ∑ i ∈ range n, x i * ∫ (x : Space) in s i, f x)
  have a2 : HI' (fun ξ => rv 1 (k2 ξ)*‖U ξ‖^2) (qf n (fun i j => ∑ k ∈ range (rn 1), rc 1 k*Gm (ra 1 k) (s i) (s j)) x) :=
    (HI'.sum (s := range n) fun i _ => HI'.sum (s := range n) fun j _ => (HI'.sum (s := range (rn 1)) fun k hk => (Gm_I (F1.res.2.2.2.2 1 one_lt_two k (mem_range.1 hk)).2 (hs i) (hs j)).mul (rc 1 k)).mul (x i*x j)).cg (fun ξ => by
      --> ξ : Space
      --> ⊢ ∑ i ∈ range n, ∑ i_1 ∈ range n, x i * x i_1 * ∑ i_2 ∈ range (rn 1), rc 1 i_2 * (rexp (-ra 1 i_2 * k2 ξ) * inner ℝ (uu (2 * π) (s i) ξ) (uu (2 * π) (s i_1) ξ)) = rv 1 (k2 ξ) * ‖U ξ‖ ^ 2
      rw [← real_inner_self_eq_norm_sq, sum_inner, mul_sum]; congr 1; ext i; rw [inner_sum, mul_sum]; congr 1; ext j
      --> i j : ℕ
      --> ⊢ x i * x j * ∑ i_1 ∈ range (rn 1), rc 1 i_1 * (rexp (-ra 1 i_1 * k2 ξ) * inner ℝ (uu (2 * π) (s i) ξ) (uu (2 * π) (s j) ξ)) = rv 1 (k2 ξ) * inner ℝ (x i • uu (2 * π) (s i) ξ) (x j • uu (2 * π) (s j) ξ)
      rw [real_inner_smul_left, real_inner_smul_right, rv, sum_mul, mul_sum]; congr 1; ext k; ring) (by simp only [qf, mul_right_comm])
  have kn (ξ) : 0 ≤ k2 ξ := by unfold k2; /-> ⊢ 0 ≤ (2 * π) ^ 2 * ‖ξ‖ ^ 2 -/ positivity
  have e1 (e : ℝ) (ξ) : exp (-|e| *k2 ξ) ≤ 1 := exp_le_one_iff.2 (by nlinarith [abs_nonneg e, kn ξ])
  have bd (e : ℝ) (ξ) : ‖exp (-|e| *k2 ξ)*(2*(U ξ*h ξ).re)‖ ≤ ‖2*(U ξ*h ξ).re‖ := by
    rw [norm_mul, norm_of_nonneg (exp_pos _).le]; /-> ⊢ rexp (-|e| * k2 ξ) * ‖2 * (U ξ * h ξ).re‖ ≤ ‖2 * (U ξ * h ξ).re‖ -/ exact mul_le_of_le_one_left (norm_nonneg _) (e1 ..)
  have ms (e : ℝ) : AEStronglyMeasurable (fun ξ => exp (-|e| *k2 ξ)*(2*(U ξ*h ξ).re)) := (Continuous.aestronglyMeasurable (by unfold k2; fun_prop)).mul a1.1.1
  have c := (continuous_of_dominated ms (fun e => .of_forall (bd e)) a1.1.norm (.of_forall fun ξ => by fun_prop)).tendsto 0
  --> c : Filter.Tendsto (fun x => ∫ (a : Space), rexp (-|x| * k2 a) * (2 * (U a * h a).re) ∂volume) (nhds 0) (nhds (∫ (a : Space), rexp (-|0| * k2 a) * (2 * (U a * h a).re) ∂volume))
  simp only [abs_zero, neg_zero, zero_mul, exp_zero, one_mul] at c; rw [a1.2] at c
  --> c : Filter.Tendsto … (nhds 0) (nhds (2 * ∑ i ∈ range n, x i * ∫ (x : Space) in s i, f x))
  refine le_of_tendsto (c.mono_left (nhdsWithin_le_nhds (s := {0}ᶜ))) (eventually_nhdsWithin_of_forall fun e he => ?_)
  --> e : ℝ;  he : e ∈ {0}ᶜ  ⊢ ∫ (a : Space), rexp (-|e| * k2 a) * (2 * (U a * h a).re) ∂volume ≤ …
  have e0 : 0 < |e| := abs_pos.2 he
  refine (HI'.le ⟨a1.1.mono (ms e) (.of_forall (bd e)), rfl⟩ ((h2.add a2).add (((HI'.sum (s := range n) fun i _ => (Gm_I e0 (hs i) (hs i)).mul (x i^2)).mul n).mul (dr 0))) fun ξ => ?_).trans ?_
  --> ξ : Space
  --> ⊢ rexp (-|e| * k2 ξ) * (2 * (U ξ * h ξ).re) ≤ (kB + kT * k2 ξ) * ‖h ξ‖ ^ 2 + rv 1 (k2 ξ) * ‖U ξ‖ ^ 2 + dr 0 * (↑n * ∑ i ∈ range n, x i ^ 2 * (rexp (-|e| * k2 ξ) * inner ℝ (uu (2 * π) (s i) ξ) (uu (2 * π) (s i) ξ)))
  · have E1 := e1 e ξ; have E0 := exp_pos (-|e| *k2 ξ); generalize exp (-|e| *k2 ξ) = E at *
    --> E : ℝ;  E1 : E ≤ 1;  E0 : 0 < E
    --> ⊢ E * (2 * (U ξ * h ξ).re) ≤ … + dr 0 * (↑n * ∑ i ∈ range n, x i ^ 2 * (E * …))
    have cs : ‖U ξ‖^2 ≤ n*∑ i ∈ range n, x i^2*‖uu (2*π) (s i) ξ‖^2 :=
      (pow_le_pow_left₀ (norm_nonneg _) (norm_sum_le ..) 2).trans (sq_sum_le_card_mul_sum_sq.trans (by simp [mul_pow]))
    simp only [real_inner_self_eq_norm_sq, mul_left_comm _ E, ← mul_sum]
    --> ⊢ E * (2 * (U ξ * h ξ).re) ≤ … + E * (dr 0 * (↑n * ∑ i ∈ range n, x i ^ 2 * ‖uu (2 * π) (s i) ξ‖ ^ 2))
    have r := (Complex.re_le_norm (U ξ*h ξ)).trans (norm_mul_le ..)
    --> r : (U ξ * h ξ).re ≤ ‖U ξ‖ * ‖h ξ‖
    have b0 : 0 < kB+kT*k2 ξ := by nlinarith [kB_pos, kT_pos, kn ξ]
    have R := resol (kn ξ); have R0 := (pos01 1 one_lt_two).nn (k2 ξ)
    --> R : 1 ≤ (rv 1 (k2 ξ) + dr 0) * (kB + kT * k2 ξ);  R0 : 0 ≤ rv 1 (k2 ξ)
    generalize kB+kT*k2 ξ = b at *
    --> b : ℝ;  b0 : 0 < b;  R : 1 ≤ (rv 1 (k2 ξ) + dr 0) * b
    --> ⊢ E * (2 * (U ξ * h ξ).re) ≤ b * ‖h ξ‖ ^ 2 + rv 1 (k2 ξ) * ‖U ξ‖ ^ 2 + …
    have : 2*E*‖U ξ‖*‖h ξ‖ ≤ b*‖h ξ‖^2+(rv 1 (k2 ξ)+dr 0)*(E*‖U ξ‖)^2 :=
      le_of_mul_le_mul_left (by linarith [sq_nonneg (b*‖h ξ‖-E*‖U ξ‖), mul_le_mul_of_nonneg_left R (sq_nonneg (E*‖U ξ‖))]) b0
    have E2 : E^2 ≤ E := by nlinarith only [E0, E1]
    linarith [mul_le_mul_of_nonneg_left r E0.le, mul_le_mul_of_nonneg_left cs (mul_pos E0 d0).le, mul_le_mul_of_nonneg_left E2 (mul_nonneg d0.le (sq_nonneg ‖U ξ‖)), mul_le_mul_of_nonneg_left (E2.trans E1) (mul_nonneg R0 (sq_nonneg ‖U ξ‖))]
  --> ⊢ … + dr 0 * (↑n * ∑ i ∈ range n, x i ^ 2 * Gm |e| (s i) (s i)) ≤ (Bf f) f + qf n (fun i j => ∑ k ∈ range (rn 1), rc 1 k * Gm (ra 1 k) (s i) (s j)) x + …
  · gcongr with i; /-> i : ℕ;  a✝ : i ∈ range n  ⊢ Gm |e| (s i) (s i) ≤ ∫ (x : Space) in s i, 1 -/ exact Gm_le e0 (hs i)
lemma G1_d {a : ℝ} (h : 0 < a) (x) : HasDerivAt (G1 a) (exp (-a*x^2)) x := …  -- left out, as it's much like another proof
lemma G2_d {a : ℝ} (h : 0 < a) (x) : HasDerivAt (G2 a) (G1 a x) x := by
  refine (((hasDerivAt_id' x).mul (G1_d h x)).add (((hasDerivAt_pow 2 x).const_mul (-a)).exp.div_const (2*a))).congr_deriv ?_
  field_simp; simp; ring
lemma HI_d {a : ℝ} (h : 0 < a) (A n x) : HasDerivAt (HI a A n) (hh a A n x) x := by
  unfold HI; cases n with
  --> ⊢ HasDerivAt (fun x => if 0 = 0 then G1 a (x - A) else He (0 - 1) (2 * a * (A - x)) (-2 * a) * rexp (-a * (x - A) ^ 2)) (hh a A 0 x) x
  | zero => simpa [hh0] using (G1_d h _).comp_sub_const x A
  --> ⊢ HasDerivAt (fun x => if n + 1 = 0 then G1 a (x - A) else He (n + 1 - 1) (2 * a * (A - x)) (-2 * a) * rexp (-a * (x - A) ^ 2)) (hh a A (n + 1) x) x
  | succ n => exact hh_d a A n x
def dot (n : ℕ) (x y : ℕ → ℝ) := ∑ i ∈ range n, x i*y i
def lc (n : ℕ) (x : ℕ → ℝ) (e : ℕ → F) := ∑ i ∈ range n, x i • e i
lemma lc_l (B : Fm) (n x e g) : B (lc n x e) g = dot n x (fun i => B (e i) g) := by simp [lc, dot]
lemma lc_r (B : Fm) (n x e g) : B g (lc n x e) = dot n x (fun i => B g (e i)) := by simp [lc, dot]
lemma qf_d (n m x) : qf n m x = dot n x fun i => dot n x (m i) := by simp only [qf, dot, mul_sum]; congr! 2; /-> a✝¹ : x✝¹ ∈ range n;  a✝ : x✝ ∈ range n  ⊢ x x✝¹ * m x✝¹ x✝ * x x✝ = x x✝¹ * (x x✝ * m x✝¹ x✝) -/ ring
lemma lc_q (B : Fm) (n x e) : B (lc n x e) (lc n x e) = qf n (fun i j => B (e i) (e j)) x := by rw [qf_d, lc_l]; /-> ⊢ (dot n x fun i => (B (e i)) (lc n x e)) = dot n x fun i => dot n x fun j => (B (e i)) (e j) -/ simp only [lc_r]
lemma qf_add (n a b x) : qf n (fun i j => a i j+b i j) x = qf n a x+qf n b x := by simp only [qf, mul_add, add_mul, sum_add_distrib]
lemma qf_sub (n a b x) : qf n (fun i j => a i j-b i j) x = qf n a x-qf n b x := by simp only [qf, mul_sub, sub_mul, sum_sub_distrib]
lemma qf_mul (n c a x) : qf n (fun i j => c*a i j) x = c*qf n a x := by simp only [qf, mul_sum]; congr! 2; ring
lemma qf_dg (n) (c x : ℕ → ℝ) : qf n (fun i j => if i = j then c i else 0) x = ∑ i ∈ range n, c i*x i^2 :=
  sum_congr rfl fun i h => by simp [mem_range.1 h]; ring
lemma qf_gr (n r) (a : ℕ → ℕ → ℝ) (x) : qf n (fun i j => ∑ k ∈ range r, a i k*a j k) x = ∑ k ∈ range r, dot n x (a · k)^2 := by
  simp only [qf, dot, sq, mul_sum, sum_mul]; rw [sum_comm (s := range r)]; congr! 1; rw [sum_comm]; congr! 2; /-> a✝² : x✝² ∈ range n;  a✝¹ : x✝¹ ∈ range r;  a✝ : x✝ ∈ range n  ⊢ x x✝² * (a x✝² x✝¹ * a x✝ x✝¹) * x x✝ = x x✝ * a x✝ x✝¹ * (x x✝² * a x✝² x✝¹) -/ ring
lemma qf_tri (n) {m : ℕ → ℕ → ℝ} (x) (h : ∀ i < n, ∀ j < n, m i j = m j i) : qf n (fun i j => if i < j then 0 else ((if i = j then 1 else 2 : ℕ) : ℝ)*m i j) x = qf n m x := by
  have t (a) : qf n a x = qf n (fun i j => a j i) x := by unfold qf; rw [sum_comm]; congr! 2; /-> a✝¹ : x✝¹ ∈ range n;  a✝ : x✝ ∈ range n  ⊢ x x✝ * a x✝ x✝¹ * x x✝¹ = x x✝¹ * (fun i j => a j i) x✝¹ x✝ * x x✝ -/ ring
  apply mul_left_cancel₀ two_ne_zero; rw [two_mul, ← qf_mul]; nth_rw 1 [t]; rw [← qf_add]
  --> ⊢ qf n (fun i j => (if j < i then 0 else ↑(if j = i then 1 else 2) * m j i) + …) x = qf n (fun i j => 2 * m i j) x
  refine sum_congr rfl fun i a => sum_congr rfl fun j b => ?_
  --> i : ℕ;  a : i ∈ range n;  j : ℕ;  b : j ∈ range n
  --> ⊢ x i * … i j * x j = x i * (fun i j => 2 * m i j) i j * x j
  have := h i (mem_range.1 a) j (mem_range.1 b); congr 2; dsimp only; /-> this : m i j = m j i  ⊢ (… + …) = 2 * m i j -/ split_ifs <;> first | omega | (push_cast; linarith)
lemma qf_cg {n a b} (x) (h : ∀ i < n, ∀ j < n, a i j = b i j) : qf n a x = qf n b x :=
  sum_congr rfl fun i a => sum_congr rfl fun j b => by rw [h i (mem_range.1 a) j (mem_range.1 b)]
lemma dot_cg {n a b} (x) (h : ∀ i < n, a i = b i) : dot n x a = dot n x b := sum_congr rfl fun i a => by rw [h i (mem_range.1 a)]
lemma psq {n m} (h : psd n m) (x) : 0 ≤ qf n m x := h x
end Q
end
noncomputable section
namespace Q
open MeasureTheory Real Finset Numerics
def ct (u : ℕ → F) (f : ℕ) := lc (fn f) (fun k => fc (fo f+k)) fun k => u (fi (fo f+k))
def fu := ct pu
def Gr (B : Fm) (n : ℕ) (e : ℕ → F) := ∀ y, B (lc n y e) (lc n y e) ≤ dot n y y
def AP (W : BC) (t : ℝ) (n : ℕ) (e : ℕ → F) := ∀ f, (∀ i < n, Bf (e i) f = 0) → P W f f ≤ t*Bf f f
lemma bxs_f (l h) : volume (bxs l h) < ⊤ := by simpa using bxs_i l h (continuous_const (y := (1:ℝ)))
def ind (s : Set Space) : Space → ℝ := s.indicator fun _ => 1
lemma ind_nn (s x) : 0 ≤ ind s x := Set.indicator_nonneg (by simp) _
lemma ind_le (s x) : ind s x ≤ 1 := Set.indicator_le_self' (by simp) _
lemma ind_I (l h) {f : Space → ℝ} (hf : Continuous f) : HI' (fun x => ind (bxs l h) x*f x) (∫ x in bxs l h, f x) :=
  HI'.cg ⟨(bxs_i l h hf).integrable_indicator (bxs_m ..), integral_indicator (bxs_m ..)⟩ (fun x => by by_cases k : x ∈ bxs l h <;> simp [ind, k]) rfl
lemma ind_sp {l h l1 h1 l2 h2 : Fin 3 → ℝ} (d) (a : l1 d < h1 d) (b : l2 d < h2 d) (e : h1 d = l2 d) (H : ∀ k, l1 k = l k ∧ h2 k = h k ∧ (k = d ∨ h1 k = h k ∧ l2 k = l k)) (x) :
    ind (bxs l1 h1) x+ind (bxs l2 h2) x = ind (bxs l h) x := by
  have p (l h) : ind (bxs l h) x = ∏ d, (Set.Ioc (l d) (h d)).indicator (fun _ => 1) (x d) := by simpa [ind] using bxs_p l h (fun _ _ => 1) x
  --> p : ∀ (l h : Fin 3 → ℝ), ind (bxs l h) x = ∏ d, (Set.Ioc (l d) (h d)).indicator (fun x => 1) (x.ofLp d)
  have := H 0; have := H 1; have := H 2
  --> this✝¹ : l1 0 = l 0 ∧ h2 0 = h 0 ∧ (0 = d ∨ h1 0 = h 0 ∧ l2 0 = l 0)
  --> this✝ : l1 1 = l 1 ∧ h2 1 = h 1 ∧ (1 = d ∨ h1 1 = h 1 ∧ l2 1 = l 1)
  --> this : l1 2 = l 2 ∧ h2 2 = h 2 ∧ (2 = d ∨ h1 2 = h 2 ∧ l2 2 = l 2)
  have q : ∀ k, k = d → (Set.Ioc (l k) (h k)).indicator (fun _ => (1:ℝ)) (x k) = (Set.Ioc (l1 k) (h1 k)).indicator (fun _ => 1) (x k)+(Set.Ioc (l2 k) (h2 k)).indicator (fun _ => 1) (x k) := by
    rintro k rfl; /-> k : Fin 3;  a : l1 k < h1 k;  b : l2 k < h2 k;  e : h1 k = l2 k;  H : ∀ (k_1 : Fin 3), l1 k_1 = l k_1 ∧ h2 k_1 = h k_1 ∧ (k_1 = k ∨ h1 k_1 = h k_1 ∧ l2 k_1 = l k_1);  this✝¹ : l1 0 = l 0 ∧ h2 0 = h 0 ∧ (0 = k ∨ h1 0 = h 0 ∧ l2 0 = l 0);  this✝ : l1 1 = l 1 ∧ h2 1 = h 1 ∧ (1 = k ∨ h1 1 = h 1 ∧ l2 1 = l 1);  this : l1 2 = l 2 ∧ h2 2 = h 2 ∧ (2 = k ∨ h1 2 = h 2 ∧ l2 2 = l 2) -/ rw [← (H k).1, ← (H k).2.1, ← Set.Ioc_union_Ioc_eq_Ioc a.le (e ▸ b.le), Set.indicator_union_of_disjoint (by simp), e]
  --> q : ∀ (k : Fin 3), k = d → (Set.Ioc (l k) (h k)).indicator (fun x => 1) (x.ofLp k) = (Set.Ioc (l1 k) (h1 k)).indicator (fun x => 1) (x.ofLp k) + (Set.Ioc (l2 k) (h2 k)).indicator (fun x => 1) (x.ofLp k)
  simp only [p, ← mul_prod_erase univ _ (mem_univ d)]; rw [q d rfl, add_mul]
  congr 2 <;> refine prod_congr rfl fun k hk => ?_ <;> obtain ⟨a, b, c⟩ := H k <;> simp [a, b, c.resolve_left (ne_of_mem_erase hk)]
lemma dd_le {a b x : ℝ} (z) (h : a ≤ x) (k : x ≤ b) : dd a b z ≤ (x-z)^2 := by
  rw [dd, ← sq_abs (x-z)]; gcongr; simp only [max_le_iff]; /-> ⊢ (a - z ≤ |x - z| ∧ z - b ≤ |x - z|) ∧ 0 ≤ |x - z| -/ refine ⟨⟨?_, ?_⟩, abs_nonneg _⟩ <;> linarith [le_abs_self (x-z), neg_abs_le (x-z)]
lemma nxz (x : Space) (X Z) : ‖x-xz X Z‖^2 = (x 0-X)^2+(x 1-0)^2+(x 2-Z)^2 := nsq' ..
lemma Gm_b {a : ℝ} (ha : 0 < a) {l h l' h' : Fin 3 → ℝ} (H : ∀ d, l d < h d) (H' : ∀ d, l' d < h' d) :
    Gm a (bxs l h) (bxs l' h') = let g := fun x => G2 (1/(4*a)) x/√(4*π*a); ∏ d, (g (h d-l' d)-g (h d-h' d)-(g (l d-l' d)-g (l d-h' d))) := by
  have b : 0 < 1/(4*a) := by positivity
  unfold Gm hk; generalize 1/(4*a) = c at *; generalize √(4*π*a) = s
  --> c : ℝ;  b : 0 < c;  s : ℝ
  --> ⊢ ∫ (x : Space) in bxs l h, ∫ (y : Space) in bxs l' h', gs c x y / s ^ 3 = let g := fun x => G2 c x / s; …
  have : Continuous (G1 c) := continuous_iff_continuousAt.2 fun x => (G1_d b x).continuousAt
  refine Eq.trans ?_ (bftc H (fun d t => G1 c (t-l' d)/s-G1 c (t-h' d)/s) (fun d t => G2 c (t-l' d)/s-G2 c (t-h' d)/s) (fun d t => (((G2_d b _).comp_sub_const t _).div_const s).sub (((G2_d b _).comp_sub_const t _).div_const s)) (by fun_prop))
  --> ⊢ … = ∫ (x : Space) in bxs l h, ∏ d, (G1 c (x.ofLp d - l' d) / s - G1 c (x.ofLp d - h' d) / s)
  congr 1; ext x
  --> x : Space
  --> ⊢ ∫ (y : Space) in bxs l' h', gs c x y / s ^ 3 = ∏ d, (G1 c (x.ofLp d - l' d) / s - G1 c (x.ofLp d - h' d) / s)
  refine Eq.trans ?_ ((bftc H' (fun d t => - -exp (-c*(x d-t)^2)/s) (fun d t => -G1 c (x d-t)/s) (fun d t => ((G1_d b _).comp_const_sub _ t).neg.div_const s) (by fun_prop)).trans (by congr! 1; /-> x✝ : Fin 3;  a✝ : x✝ ∈ univ  ⊢ -G1 c (x.ofLp x✝ - h' x✝) / s - -G1 c (x.ofLp x✝ - l' x✝) / s = G1 c (x.ofLp x✝ - l' x✝) / s - G1 c (x.ofLp x✝ - h' x✝) / s -/ ring))
  --> ⊢ … = ∫ (x_1 : Space) in bxs l' h', ∏ d, - -rexp (-c * (x.ofLp d - x_1.ofLp d) ^ 2) / s
  congr 1; ext y; /-> y : Space  ⊢ gs c x y / s ^ 3 = ∏ d, - -rexp (-c * (x.ofLp d - y.ofLp d) ^ 2) / s -/ simp [gs_eq, hh0, sub_sq_comm (y _)]
variable [F1]
set_option maxHeartbeats 1000000 in
theorem ap_m (hp : ∀ c < 3, Pos (cw c 0)) (hg : Gr Bf n0 fun f => fu (nU+nL+f)) : AP (∑ c ∈ range 3, rb (cw c 0) (xz 0 (nz c))) (ar_m 0+ar_m 1) n0 fun f => fu (nU+nL+f) := by
  obtain ⟨T, r0, r1, lh⟩ := F1.tree_m
  --> T : ∀ n < az_m 1 + 1, n < az_m 0 ∧ at_m n 0 = n ∧ at_m n 1 = n + 1 ∨ at_m n 2 < n ∧ at_m n 3 < n ∧ at_m (at_m n 2) 0 = at_m n 0 ∧ at_m (at_m n 2) 1 = at_m (at_m n 3) 0 ∧ at_m (at_m n 3) 1 = at_m n 1 ∧ at_m n 4 < 3 ∧ ah_m (at_m n 2) (at_m n 4) = al_m (at_m n 3) (at_m n 4) ∧ ∀ d < 3, al_m (at_m n 2) d = al_m n d ∧ ah_m (at_m n 3) d = ah_m n d ∧ (d = at_m n 4 ∨ ah_m (at_m n 2) d = ah_m n d ∧ al_m (at_m n 3) d = al_m n d)
  --> r0 : at_m (az_m 1) 0 = 0;  r1 : at_m (az_m 1) 1 = az_m 0
  --> lh : ∀ n < az_m 1 + 1, ∀ d < 3, lo_m n d < hi_m n d
  obtain ⟨a0, a1, bx, a2, out, rt⟩ := F1.box_m
  --> a0 : 0 < ar_m 0;  a1 : 0 < ar_m 1
  --> bx : ∀ n < az_m 0, 0 < ac_m n ∧ (∀ d < 3, ac_m n * ((hi_m n d - lo_m n d) / 3.14) ^ 2 ≤ ar_m 0 * kT) ∧ ∑ c ∈ range 3, rv (cw c 0) (dd (lo_m n 0) (hi_m n 0) 0 + dd (lo_m n 1) (hi_m n 1) 0 + dd (lo_m n 2) (hi_m n 2) (nz c)) ≤ ac_m n + ar_m 0 * kB
  --> a2 : 0 ≤ ar_m 2;  out : ∑ c ∈ range 3, rv (cw c 0) (ar_m 2 ^ 2) ≤ ar_m 0 * kB
  --> rt : ∀ c < 3, ∀ d < 3, (lo_m (az_m 1) d + ar_m 2 ≤ if d = 2 then nz c else 0) ∧ (if d = 2 then nz c else 0) + ar_m 2 ≤ hi_m (az_m 1) d
  let s (n) := bxs (lo_m n ·) (hi_m n ·)
  have L (n) (h : n < az_m 1+1) (d : Fin 3) := lh n h d d.2
  --> L : ∀ n < az_m 1 + 1, ∀ (d : Fin 3), lo_m n ↑d < hi_m n ↑d
  have tr (n) (h : n < az_m 1+1) : at_m n 0 ≤ at_m n 1 ∧ at_m n 1 ≤ n+1 ∧ ∀ x, ∑ i ∈ Ico (at_m n 0) (at_m n 1), ind (s i) x = ind (s n) x := by
    induction n using Nat.strong_induction_on with | _ n ih => ?_
    --> ih : ∀ m < n, m < az_m 1 + 1 → at_m m 0 ≤ at_m m 1 ∧ at_m m 1 ≤ m + 1 ∧ ∀ (x : Space), ∑ i ∈ Ico (at_m m 0) (at_m m 1), ind (s i) x = ind (s m) x
    obtain ⟨_, a, b⟩ | ⟨a, b, c, d, e, f, g, k⟩ := T n h
    --> left✝ : n < az_m 0;  a : at_m n 0 = n;  b : at_m n 1 = n + 1
    · simp [a, b]
    --> a : at_m n 2 < n;  b : at_m n 3 < n;  c : at_m (at_m n 2) 0 = at_m n 0
    --> d : at_m (at_m n 2) 1 = at_m (at_m n 3) 0;  e : at_m (at_m n 3) 1 = at_m n 1;  f : at_m n 4 < 3
    --> g : ah_m (at_m n 2) (at_m n 4) = al_m (at_m n 3) (at_m n 4)
    --> k : ∀ d < 3, al_m (at_m n 2) d = al_m n d ∧ ah_m (at_m n 3) d = ah_m n d ∧ (d = at_m n 4 ∨ ah_m (at_m n 2) d = ah_m n d ∧ al_m (at_m n 3) d = al_m n d)
    obtain ⟨p1, p2, p3⟩ := ih _ a (a.trans h); obtain ⟨q1, q2, q3⟩ := ih _ b (b.trans h)
    --> p1 : at_m (at_m n 2) 0 ≤ at_m (at_m n 2) 1;  p2 : at_m (at_m n 2) 1 ≤ at_m n 2 + 1
    --> p3 : ∀ (x : Space), ∑ i ∈ Ico (at_m (at_m n 2) 0) (at_m (at_m n 2) 1), ind (s i) x = ind (s (at_m n 2)) x
    --> q1 : at_m (at_m n 3) 0 ≤ at_m (at_m n 3) 1;  q2 : at_m (at_m n 3) 1 ≤ at_m n 3 + 1
    --> q3 : ∀ (x : Space), ∑ i ∈ Ico (at_m (at_m n 3) 0) (at_m (at_m n 3) 1), ind (s i) x = ind (s (at_m n 3)) x
    refine ⟨by omega, by omega, fun x => ?_⟩
    --> x : Space
    rw [← c, ← e, ← sum_Ico_consecutive _ p1 (d ▸ q1), p3, d, q3]
    --> ⊢ ind (s (at_m n 2)) x + ind (s (at_m n 3)) x = ind (s n) x
    refine ind_sp ⟨_, f⟩ (L _ (a.trans h) _) (L _ (b.trans h) _) (congrArg ax_m g) (fun d => ?_) x
    --> d : Fin 3
    --> ⊢ lo_m (at_m n 2) ↑d = lo_m n ↑d ∧ hi_m (at_m n 3) ↑d = hi_m n ↑d ∧ (d = ⟨at_m n 4, f⟩ ∨ hi_m (at_m n 2) ↑d = hi_m n ↑d ∧ lo_m (at_m n 3) ↑d = lo_m n ↑d)
    obtain ⟨u, v, w⟩ := k d d.2
    --> u : al_m (at_m n 2) ↑d = al_m n ↑d;  v : ah_m (at_m n 3) ↑d = ah_m n ↑d
    --> w : ↑d = at_m n 4 ∨ ah_m (at_m n 2) ↑d = ah_m n ↑d ∧ al_m (at_m n 3) ↑d = al_m n ↑d
    exact ⟨congrArg ax_m u, congrArg ax_m v, w.imp (Fin.ext ·) (.imp (congrArg ax_m) (congrArg ax_m))⟩
  obtain ⟨-, hn, cov⟩ := tr _ (lt_add_one _); rw [r1] at hn; rw [r0, r1, ← range_eq_Ico] at cov
  --> hn : az_m 0 ≤ az_m 1 + 1;  cov : ∀ (x : Space), ∑ i ∈ range (az_m 0), ind (s i) x = ind (s (az_m 1)) x
  replace L (n) (h : n < az_m 0) := L n (by omega)
  --> L : ∀ n < az_m 0, ∀ (d : Fin 3), lo_m n ↑d < hi_m n ↑d
  clear tr T r0 r1 lh hn
  have pw (x) : (∑ c ∈ range 3, rb (cw c 0) (xz 0 (nz c))) x ≤ ∑ i ∈ range (az_m 0), ac_m i*ind (s i) x+ar_m 0*kB := by
    have nn (i) (h : i ∈ range (az_m 0)) := mul_nonneg (bx i (mem_range.1 h)).1.le (ind_nn (s i) x)
    --> nn : ∀ i ∈ range (az_m 0), 0 ≤ ac_m i * ind (s i) x
    simp only [BoundedContinuousFunction.sum_apply, rb_ap]
    --> ⊢ ∑ x_1 ∈ range 3, rv (cw x_1 0) (‖x - xz 0 (nz x_1)‖ ^ 2) ≤ …
    by_cases h : x ∈ s (az_m 1)
    --> h : x ∈ s (az_m 1)
    · obtain ⟨i, hi, k⟩ := exists_ne_zero_of_sum_ne_zero ((cov x).trans_ne (by simp [ind, h]))
      --> i : ℕ;  hi : i ∈ range (az_m 0);  k : ind (s i) x ≠ 0
      have m : x ∈ s i := by simpa [ind] using k
      refine le_trans (sum_le_sum fun c hc => (hp c (mem_range.1 hc)).an ?_) ((bx i (mem_range.1 hi)).2.2.trans (add_le_add (le_trans (by simp [ind, m]) (single_le_sum nn hi)) le_rfl))
      --> c : ℕ;  hc : c ∈ range 3
      --> ⊢ dd (lo_m i 0) (hi_m i 0) 0 + dd (lo_m i 1) (hi_m i 1) 0 + dd (lo_m i 2) (hi_m i 2) (nz c) ≤ ‖x - xz 0 (nz c)‖ ^ 2
      rw [nxz]; /-> ⊢ … ≤ (x.ofLp 0 - 0) ^ 2 + (x.ofLp 1 - 0) ^ 2 + (x.ofLp 2 - nz c) ^ 2 -/ exact add_le_add (add_le_add (dd_le _ (m 0).1.le (m 0).2) (dd_le _ (m 1).1.le (m 1).2)) (dd_le _ (m 2).1.le (m 2).2)
    --> h : x ∉ s (az_m 1)
    · refine le_trans (sum_le_sum fun c hc => (hp c (mem_range.1 hc)).an (pow_le_pow_left₀ a2 ?_ 2)) (out.trans (le_add_of_nonneg_left (sum_nonneg nn)))
      --> c : ℕ;  hc : c ∈ range 3  ⊢ ar_m 2 ≤ ‖x - xz 0 (nz c)‖
      obtain ⟨d, hd⟩ := not_forall.1 h
      --> d : Fin 3;  hd : x.ofLp d ∉ Set.Ioc ((fun x => lo_m (az_m 1) ↑x) d) ((fun x => hi_m (az_m 1) ↑x) d)
      obtain ⟨u, v⟩ := rt c (mem_range.1 hc) d d.2
      --> u : lo_m (az_m 1) ↑d + ar_m 2 ≤ if ↑d = 2 then nz c else 0
      --> v : (if ↑d = 2 then nz c else 0) + ar_m 2 ≤ hi_m (az_m 1) ↑d
      rw [show (if (d:ℕ) = 2 then nz c else 0 : ℝ) = xz 0 (nz c) d by fin_cases d <;> rfl] at u v
      --> u : lo_m (az_m 1) ↑d + ar_m 2 ≤ (xz 0 (nz c)).ofLp d
      --> v : (xz 0 (nz c)).ofLp d + ar_m 2 ≤ hi_m (az_m 1) ↑d
      have := abs_le.1 (PiLp.norm_apply_le (x-xz 0 (nz c)) d); rw [PiLp.sub_apply] at this
      --> this : -‖x - xz 0 (nz c)‖ ≤ x.ofLp d - (xz 0 (nz c)).ofLp d ∧ x.ofLp d - (xz 0 (nz c)).ofLp d ≤ ‖x - xz 0 (nz c)‖
      by_contra! k; /-> k : ‖x - xz 0 (nz c)‖ < ar_m 2  ⊢ False -/ exact hd ⟨by dsimp only; linarith, by dsimp only; /-> ⊢ x.ofLp d ≤ hi_m (az_m 1) ↑d -/ linarith⟩
  intro f hf
  --> f : F;  hf : ∀ i < n0, (Bf ((fun f => fu (nU + nL + f)) i)) f = 0
  --> ⊢ ((P (∑ c ∈ range 3, rb (cw c 0) (xz 0 (nz c)))) f) f ≤ (ar_m 0 + ar_m 1) * (Bf f) f
  let m (i) := ∫ x in s i, f x
  let V (i) := ∏ d : Fin 3, (hi_m i d-lo_m i d)
  have h1 := (hP _ f f).le ((HI'.sum (s := range (az_m 0)) fun i _ => (ind_I (lo_m i ·) (hi_m i ·) (f := fun x => f x^2) (by fun_prop)).mul (ac_m i)).add ((hP 1 f f).mul (ar_m 0*kB))) fun x => by
    --> x : Space
    --> ⊢ ?m.1699 x * f x * f x ≤ ∑ i ∈ range (az_m 0), ac_m i * (ind (bxs (fun x => lo_m i ↑x) fun x => hi_m i ↑x) x * f x ^ 2) + ar_m 0 * kB * (1 x * f x * f x)
    refine le_trans (le_of_eq (by rw [mul_assoc, ← sq])) ((mul_le_mul_of_nonneg_right (pw x) (sq_nonneg (f x))).trans_eq ?_); /-> ⊢ (∑ i ∈ range (az_m 0), ac_m i * ind (s i) x + ar_m 0 * kB) * f x ^ 2 = … -/ simp [add_mul, sum_mul, mul_assoc, sq, s]
  --> h1 : ((P (∑ c ∈ range 3, rb (cw c 0) (xz 0 (nz c)))) f) f ≤ (∑ i ∈ range (az_m 0), ac_m i * ∫ (x : Space) in bxs (fun x => lo_m i ↑x) fun x => hi_m i ↑x, f x ^ 2) + ar_m 0 * kB * ((P 1) f) f
  have h2 := (HI'.sum (s := range (az_m 0)) fun i _ => ind_I (lo_m i ·) (hi_m i ·) (f := g2 f) (by unfold g2; fun_prop)).le (hK 1 f) fun x => by
    --> x : Space
    --> ⊢ ∑ i ∈ range (az_m 0), ind (bxs (fun x => lo_m i ↑x) fun x => hi_m i ↑x) x * g2 f x ≤ 1 x * g2 f x
    rw [← sum_mul]; /-> ⊢ (∑ i ∈ range (az_m 0), ind (bxs (fun x => lo_m i ↑x) fun x => hi_m i ↑x) x) * g2 f x ≤ 1 x * g2 f x -/ exact mul_le_mul_of_nonneg_right ((cov x).trans_le (ind_le ..)) (g2_nn ..)
  --> h2 : ∑ i ∈ range (az_m 0), ∫ (x : Space) in bxs (fun x => lo_m i ↑x) fun x => hi_m i ↑x, g2 f x ≤ ((K 1) f) f
  have h3 : ∑ i ∈ range (az_m 0), ac_m i*∫ x in s i, f x^2 ≤ ∑ i ∈ range (az_m 0), (ar_m 1*(ac_m i*m i/V i/ar_m 1*m i)+ar_m 0*kT*∫ x in s i, g2 f x) := sum_le_sum fun i hi => by
    --> i : ℕ;  hi : i ∈ range (az_m 0)
    --> ⊢ ac_m i * ∫ (x : Space) in s i, f x ^ 2 ≤ ar_m 1 * (ac_m i * m i / V i / ar_m 1 * m i) + ar_m 0 * kT * ∫ (x : Space) in s i, g2 f x
    obtain ⟨a, b, _⟩ := bx i (mem_range.1 hi)
    --> a : 0 < ac_m i;  b : ∀ d < 3, ac_m i * ((hi_m i d - lo_m i d) / 3.14) ^ 2 ≤ ar_m 0 * kT
    --> right✝ : ∑ c ∈ range 3, rv (cw c 0) (dd (lo_m i 0) (hi_m i 0) 0 + dd (lo_m i 1) (hi_m i 1) 0 + dd (lo_m i 2) (hi_m i 2) (nz c)) ≤ ac_m i + ar_m 0 * kB
    refine (mul_le_mul_of_nonneg_left (poin3 (L i (mem_range.1 hi)) (fun d => (le_div_iff₀' a).2 (b d d.2)) f) a.le).trans_eq ?_
    --> ⊢ ac_m i * ((∫ (x : Space) in bxs (fun d => lo_m i ↑d) fun d => hi_m i ↑d, f x) ^ 2 / ∏ d, (hi_m i ↑d - lo_m i ↑d) + ar_m 0 * kT / ac_m i * ∫ (x : Space) in bxs (fun d => lo_m i ↑d) fun d => hi_m i ↑d, g2 f x) = …
    rw [mul_add]; simp only [m, V, s]; /-> ⊢ ac_m i * (… / ∏ d, (hi_m i ↑d - lo_m i ↑d)) + ac_m i * (ar_m 0 * kT / ac_m i * …) = ar_m 1 * (((ac_m i * ∫ (x : Space) in bxs (fun d => lo_m i ↑d) fun d => hi_m i ↑d, f x) / ∏ d, (hi_m i ↑d - lo_m i ↑d)) / ar_m 1 * ∫ (x : Space) in bxs (fun d => lo_m i ↑d) fun d => hi_m i ↑d, f x) + ar_m 0 * kT * ∫ (x : Space) in bxs (fun d => lo_m i ↑d) fun d => hi_m i ↑d, g2 f x -/ congr 1 <;> field_simp
  rw [sum_add_distrib, ← mul_sum, ← mul_sum] at h3
  --> h3 : … ≤ ar_m 1 * ∑ i ∈ range (az_m 0), ac_m i * m i / V i / ar_m 1 * m i + ar_m 0 * kT * ∑ i ∈ range (az_m 0), ∫ (x : Space) in s i, g2 f x
  let x (i) := ac_m i*m i/V i/ar_m 1
  suffices h4 : dot (az_m 0) x m ≤ Bf f f by
    --> h4 : dot (az_m 0) x m ≤ (Bf f) f
    have := mul_le_mul_of_nonneg_left h4 a1.le; have := mul_le_mul_of_nonneg_left h2 (mul_pos a0 kT_pos).le
    --> this✝ : ar_m 1 * dot (az_m 0) x m ≤ ar_m 1 * (Bf f) f
    --> this : ar_m 0 * kT * ∑ i ∈ range (az_m 0), ∫ (x : Space) in bxs (fun x => lo_m i ↑x) fun x => hi_m i ↑x, g2 f x ≤ ar_m 0 * kT * ((K 1) f) f
    simp only [Bf_ap, dot, x, s] at *; linarith
  let y (k) := dot (az_m 0) x (bX_m · k)
  have bX (i) (hi : i < az_m 0) (k) : ∫ z in s i, fu (nU+nL+k) z = bX_m i k := by
    simp only [fu, ct, lc, SchwartzMap.sum_apply, SchwartzMap.smul_apply, smul_eq_mul]; rw [integral_finset_sum _ fun _ _ => bxs_i _ _ (by fun_prop)]
    --> ⊢ ∑ i_1 ∈ range (fn (nU + nL + k)), ∫ (a : Space) in bxs (fun x => lo_m i ↑x) fun x => hi_m i ↑x, fc (fo (nU + nL + k) + i_1) * (pu (fi (fo (nU + nL + k) + i_1))) a = bX_m i k
    refine sum_congr rfl fun j _ => ?_; simp only [integral_const_mul, pu_ap]; congr 1
    --> j : ℕ;  x✝ : j ∈ range (fn (nU + nL + k))
    --> ⊢ ∫ (a : Space) in …, ∏ x, hh (pa (fi (fo (nU + nL + k) + j))) (pc (fi (fo (nU + nL + k) + j)) ↑x) (pn (fi (fo (nU + nL + k) + j)) ↑x) (a.ofLp x) = h3_m i (fi (fo (nU + nL + k) + j))
    exact bftc (L i hi) _ _ (fun d => HI_d (pa_pos _) _ _) fun _ => hh_c _ _ _
  have R := rstep (az_m 0) s (fun _ => bxs_f ..) x (f+lc n0 y fun f => fu (nU+nL+f))
  --> R : 2 * ∑ i ∈ range (az_m 0), x i * ∫ (y_1 : Space) in s i, (f + lc n0 y fun f => fu (nU + nL + f)) y_1 ≤ (Bf (f + lc n0 y fun f => fu (nU + nL + f))) (f + lc n0 y fun f => fu (nU + nL + f)) + qf (az_m 0) (fun i j => ∑ k ∈ range (rn 1), rc 1 k * Gm (ra 1 k) (s i) (s j)) x + dr 0 * (↑(az_m 0) * ∑ i ∈ range (az_m 0), x i ^ 2 * ∫ (x : Space) in s i, 1)
  have e1 : ∑ i ∈ range (az_m 0), x i*∫ z in s i, (f+lc n0 y fun f => fu (nU+nL+f)) z = dot (az_m 0) x m+dot n0 y y := by
    refine (dot_cg x (b := fun i => m i+dot n0 y (bX_m i)) fun i hi => ?_).trans ?_
    --> i : ℕ;  hi : i < az_m 0
    --> ⊢ ∫ (z : Space) in s i, (f + lc n0 y fun f => fu (nU + nL + f)) z = m i + dot n0 y (bX_m i)
    · simp only [lc, SchwartzMap.add_apply, SchwartzMap.sum_apply, SchwartzMap.smul_apply, smul_eq_mul]
      --> ⊢ ∫ (z : Space) in s i, f z + ∑ x ∈ range n0, y x * (fu (nU + nL + x)) z = m i + dot n0 y (bX_m i)
      rw [integral_add (bxs_i _ _ (by fun_prop)) (bxs_i _ _ (by fun_prop)), integral_finset_sum _ fun _ _ => bxs_i _ _ (by fun_prop)]; simp only [integral_const_mul, dot, ← bX i hi]; /-> ⊢ (∫ (a : Space) in bxs (fun x => lo_m i ↑x) fun x => hi_m i ↑x, f a) + ∑ x ∈ range n0, y x * ∫ (a : Space) in bxs (fun x => lo_m i ↑x) fun x => hi_m i ↑x, (fu (nU + nL + x)) a = m i + ∑ x ∈ range n0, y x * ∫ (z : Space) in s i, (fu (nU + nL + x)) z -/ rfl
    --> ⊢ (dot (az_m 0) x fun i => m i + dot n0 y (bX_m i)) = dot (az_m 0) x m + dot n0 y y
    · simp only [dot, mul_add, sum_add_distrib, mul_sum]; rw [sum_comm]; simp only [mul_left_comm (x _) (y _), ← mul_sum]; /-> ⊢ ∑ x_1 ∈ range (az_m 0), x x_1 * m x_1 + ∑ x_1 ∈ range n0, y x_1 * ∑ i ∈ range (az_m 0), x i * bX_m i x_1 = ∑ x_1 ∈ range (az_m 0), x x_1 * m x_1 + ∑ i ∈ range n0, y i * y i -/ rfl
  have G (i) (hi : i < az_m 0) (j) (hj : j < az_m 0) : ∑ k ∈ range (rn 1), rc 1 k*∏ d ∈ range 3, (g2_m (ah_m i d) (al_m j d) k-g2_m (ah_m i d) (ah_m j d) k-(g2_m (al_m i d) (al_m j d) k-g2_m (al_m i d) (ah_m j d) k)) = ∑ k ∈ range (rn 1), rc 1 k*Gm (ra 1 k) (s i) (s j) :=
    dot_cg _ fun k hk => by rw [prod_range]; /-> i : ℕ;  hi : i < az_m 0;  j : ℕ;  hj : j < az_m 0;  k : ℕ;  hk : k < rn 1  ⊢ ∏ i_1, (g2_m (ah_m i ↑i_1) (al_m j ↑i_1) k - g2_m (ah_m i ↑i_1) (ah_m j ↑i_1) k - (g2_m (al_m i ↑i_1) (al_m j ↑i_1) k - g2_m (al_m i ↑i_1) (ah_m j ↑i_1) k)) = Gm (ra 1 k) (s i) (s j) -/ exact (Gm_b (F1.res.2.2.2.2 1 one_lt_two k hk).2 (L i hi) (L j hj)).symm
  have p := psq F1.R_m x
  --> p : 0 ≤ qf (az_m 0) (fun i j => if i < j then 0 else ↑(if i = j then 1 else 2) * ((if i = j then (∏ d ∈ range 3, (hi_m i d - lo_m i d)) * (ar_m 1 / ac_m i - ↑(az_m 0) * dr 0) else 0) - ∑ k ∈ range (rn 1), rc 1 k * ∏ d ∈ range 3, (g2_m (ah_m i d) (al_m j d) k - g2_m (ah_m i d) (ah_m j d) k - (g2_m (al_m i d) (al_m j d) k - g2_m (al_m i d) (ah_m j d) k)) + ∑ f ∈ range n0, bX_m i f * bX_m j f)) x
  rw [qf_tri _ _ fun i hi j hj => by
    --> i : ℕ;  hi : i < az_m 0;  j : ℕ;  hj : j < az_m 0  ⊢ (long)
    rw [G i hi j hj, G j hj i hi]; congr 1; swap; /-> ⊢ ∑ f ∈ range n0, bX_m i f * bX_m j f = ∑ f ∈ range n0, bX_m j f * bX_m i f -/ simp only [mul_comm]
    --> ⊢ (if i = j then (∏ d ∈ range 3, (hi_m i d - lo_m i d)) * (ar_m 1 / ac_m i - ↑(az_m 0) * dr 0) else 0) - ∑ k ∈ range (rn 1), rc 1 k * Gm (ra 1 k) (s i) (s j) = (if j = i then (∏ d ∈ range 3, (hi_m j d - lo_m j d)) * (ar_m 1 / ac_m j - ↑(az_m 0) * dr 0) else 0) - ∑ k ∈ range (rn 1), rc 1 k * Gm (ra 1 k) (s j) (s i)
    congr 1; by_cases h : i = j; rw [h]; /-> h : ¬i = j  ⊢ … = if j = i then … else 0 -/ rw [if_neg h, if_neg (Ne.symm h)]
    --> ⊢ ∑ k ∈ range (rn 1), rc 1 k * Gm (ra 1 k) (s i) (s j) = ∑ k ∈ range (rn 1), rc 1 k * Gm (ra 1 k) (s j) (s i)
    refine dot_cg _ fun k hk => ?_; have a := (F1.res.2.2.2.2 1 one_lt_two k hk).2
    --> k : ℕ;  hk : k < rn 1;  a : 0 < ra 1 k  ⊢ Gm (ra 1 k) (s i) (s j) = Gm (ra 1 k) (s j) (s i)
    rw [← (Gm_I a (bxs_f ..) (bxs_f ..)).2, ← (Gm_I a (bxs_f ..) (bxs_f ..)).2]; simp only [real_inner_comm], qf_add, qf_sub, qf_cg x G, qf_gr, qf_dg] at p
  --> p : 0 ≤ ∑ i ∈ range (az_m 0), … * x i ^ 2 - qf (az_m 0) (fun i j => ∑ k ∈ range (rn 1), rc 1 k * Gm (ra 1 k) (s i) (s j)) x + ∑ k ∈ range n0, (dot (az_m 0) x fun x => bX_m x k) ^ 2
  have e2 : ∑ i ∈ range (az_m 0), (∏ d ∈ range 3, (hi_m i d-lo_m i d))*(ar_m 1/ac_m i-az_m 0*dr 0)*x i^2 = dot (az_m 0) x m-dr 0*(az_m 0*∑ i ∈ range (az_m 0), x i^2*∫ _ in s i, (1:ℝ)) := by
    simp only [dot, mul_sum, ← sum_sub_distrib]; refine sum_congr rfl fun i hi => ?_; rw [mem_range] at hi
    --> i : ℕ;  hi : i < az_m 0  ⊢ … = x i * m i - dr 0 * (↑(az_m 0) * (x i ^ 2 * ∫ (x : Space) in s i, 1))
    have v : 0 < V i := prod_pos fun d _ => sub_pos.2 (L i hi d)
    have := (bx i hi).1
    --> this : 0 < ac_m i
    rw [show ∫ _ in s i, (1:ℝ) = V i by simpa using bsep (L i hi) fun _ _ => 1, prod_range]; change V i*_*_ = _; simp only [x]; /-> ⊢ V i * … * (ac_m i * m i / V i / ar_m 1) ^ 2 = ac_m i * m i / V i / ar_m 1 * m i - dr 0 * (↑(az_m 0) * ((ac_m i * m i / V i / ar_m 1) ^ 2 * V i)) -/ field_simp
  --> e2 : ∑ i ∈ range (az_m 0), (∏ d ∈ range 3, (hi_m i d - lo_m i d)) * (ar_m 1 / ac_m i - ↑(az_m 0) * dr 0) * x i ^ 2 = dot (az_m 0) x m - dr 0 * (↑(az_m 0) * ∑ i ∈ range (az_m 0), x i ^ 2 * ∫ (x : Space) in s i, 1)
  have o : Bf (lc n0 y fun f => fu (nU+nL+f)) f = 0 := by rw [lc_l, dot_cg _ hf]; /-> ⊢ (dot n0 y fun i => 0) = 0 -/ simp [dot]
  have e3 : ∑ k ∈ range n0, dot (az_m 0) x (bX_m · k)^2 = dot n0 y y := by simp only [sq]; /-> ⊢ (∑ x_1 ∈ range n0, (dot (az_m 0) x fun x => bX_m x x_1) * dot (az_m 0) x fun x => bX_m x x_1) = dot n0 y y -/ rfl
  rw [e1] at R; simp only [map_add, LinearMap.add_apply] at R
  --> R : 2 * (dot (az_m 0) x m + dot n0 y y) ≤ (Bf f) f + (Bf (lc n0 y fun f => fu (nU + nL + f))) f + ((Bf f) (lc n0 y fun f => fu (nU + nL + f)) + (Bf (lc n0 y fun f => fu (nU + nL + f))) (lc n0 y fun f => fu (nU + nL + f))) + … + …
  linarith [hg y, Bf_sy f (lc n0 y fun f => fu (nU+nL+f))]
set_option maxHeartbeats 1000000 in
theorem ap_p (hp : ∀ c < 1, Pos (2)) (hg : Gr Bf nU fun f => fu (nU+nL+n0+f)) : AP (∑ c ∈ range 1, rb (2) (xz 0 (0.0))) (ar_p 0+ar_p 1) nU fun f => fu (nU+nL+n0+f) := by
  obtain ⟨T, r0, r1, lh⟩ := F1.tree_p
  --> T : ∀ n < az_p 1 + 1, n < az_p 0 ∧ at_p n 0 = n ∧ at_p n 1 = n + 1 ∨ at_p n 2 < n ∧ at_p n 3 < n ∧ at_p (at_p n 2) 0 = at_p n 0 ∧ at_p (at_p n 2) 1 = at_p (at_p n 3) 0 ∧ at_p (at_p n 3) 1 = at_p n 1 ∧ at_p n 4 < 3 ∧ ah_p (at_p n 2) (at_p n 4) = al_p (at_p n 3) (at_p n 4) ∧ ∀ d < 3, al_p (at_p n 2) d = al_p n d ∧ ah_p (at_p n 3) d = ah_p n d ∧ (d = at_p n 4 ∨ ah_p (at_p n 2) d = ah_p n d ∧ al_p (at_p n 3) d = al_p n d)
  --> r0 : at_p (az_p 1) 0 = 0;  r1 : at_p (az_p 1) 1 = az_p 0
  --> lh : ∀ n < az_p 1 + 1, ∀ d < 3, lo_p n d < hi_p n d
  obtain ⟨a0, a1, bx, a2, out, rt⟩ := F1.box_p
  --> a0 : 0 < ar_p 0;  a1 : 0 < ar_p 1
  --> bx : ∀ n < az_p 0, 0 < ac_p n ∧ (∀ d < 3, ac_p n * ((hi_p n d - lo_p n d) / 3.14) ^ 2 ≤ ar_p 0 * kT) ∧ ∑ c ∈ range 1, rv 2 (dd (lo_p n 0) (hi_p n 0) 0 + dd (lo_p n 1) (hi_p n 1) 0 + dd (lo_p n 2) (hi_p n 2) 0.0) ≤ ac_p n + ar_p 0 * kB
  --> a2 : 0 ≤ ar_p 2;  out : ∑ c ∈ range 1, rv 2 (ar_p 2 ^ 2) ≤ ar_p 0 * kB
  --> rt : ∀ c < 1, ∀ d < 3, (lo_p (az_p 1) d + ar_p 2 ≤ if d = 2 then 0.0 else 0) ∧ (if d = 2 then 0.0 else 0) + ar_p 2 ≤ hi_p (az_p 1) d
  let s (n) := bxs (lo_p n ·) (hi_p n ·)
  have L (n) (h : n < az_p 1+1) (d : Fin 3) := lh n h d d.2
  --> L : ∀ n < az_p 1 + 1, ∀ (d : Fin 3), lo_p n ↑d < hi_p n ↑d
  have tr (n) (h : n < az_p 1+1) : at_p n 0 ≤ at_p n 1 ∧ at_p n 1 ≤ n+1 ∧ ∀ x, ∑ i ∈ Ico (at_p n 0) (at_p n 1), ind (s i) x = ind (s n) x := by
    induction n using Nat.strong_induction_on with | _ n ih => ?_
    --> ih : ∀ m < n, m < az_p 1 + 1 → at_p m 0 ≤ at_p m 1 ∧ at_p m 1 ≤ m + 1 ∧ ∀ (x : Space), ∑ i ∈ Ico (at_p m 0) (at_p m 1), ind (s i) x = ind (s m) x
    obtain ⟨_, a, b⟩ | ⟨a, b, c, d, e, f, g, k⟩ := T n h
    --> left✝ : n < az_p 0;  a : at_p n 0 = n;  b : at_p n 1 = n + 1
    · simp [a, b]
    --> a : at_p n 2 < n;  b : at_p n 3 < n;  c : at_p (at_p n 2) 0 = at_p n 0
    --> d : at_p (at_p n 2) 1 = at_p (at_p n 3) 0;  e : at_p (at_p n 3) 1 = at_p n 1;  f : at_p n 4 < 3
    --> g : ah_p (at_p n 2) (at_p n 4) = al_p (at_p n 3) (at_p n 4)
    --> k : ∀ d < 3, al_p (at_p n 2) d = al_p n d ∧ ah_p (at_p n 3) d = ah_p n d ∧ (d = at_p n 4 ∨ ah_p (at_p n 2) d = ah_p n d ∧ al_p (at_p n 3) d = al_p n d)
    obtain ⟨p1, p2, p3⟩ := ih _ a (a.trans h); obtain ⟨q1, q2, q3⟩ := ih _ b (b.trans h)
    --> p1 : at_p (at_p n 2) 0 ≤ at_p (at_p n 2) 1;  p2 : at_p (at_p n 2) 1 ≤ at_p n 2 + 1
    --> p3 : ∀ (x : Space), ∑ i ∈ Ico (at_p (at_p n 2) 0) (at_p (at_p n 2) 1), ind (s i) x = ind (s (at_p n 2)) x
    --> q1 : at_p (at_p n 3) 0 ≤ at_p (at_p n 3) 1;  q2 : at_p (at_p n 3) 1 ≤ at_p n 3 + 1
    --> q3 : ∀ (x : Space), ∑ i ∈ Ico (at_p (at_p n 3) 0) (at_p (at_p n 3) 1), ind (s i) x = ind (s (at_p n 3)) x
    refine ⟨by omega, by omega, fun x => ?_⟩
    --> x : Space
    rw [← c, ← e, ← sum_Ico_consecutive _ p1 (d ▸ q1), p3, d, q3]
    --> ⊢ ind (s (at_p n 2)) x + ind (s (at_p n 3)) x = ind (s n) x
    refine ind_sp ⟨_, f⟩ (L _ (a.trans h) _) (L _ (b.trans h) _) (congrArg ax_p g) (fun d => ?_) x
    --> d : Fin 3
    --> ⊢ lo_p (at_p n 2) ↑d = lo_p n ↑d ∧ hi_p (at_p n 3) ↑d = hi_p n ↑d ∧ (d = ⟨at_p n 4, f⟩ ∨ hi_p (at_p n 2) ↑d = hi_p n ↑d ∧ lo_p (at_p n 3) ↑d = lo_p n ↑d)
    obtain ⟨u, v, w⟩ := k d d.2
    --> u : al_p (at_p n 2) ↑d = al_p n ↑d;  v : ah_p (at_p n 3) ↑d = ah_p n ↑d
    --> w : ↑d = at_p n 4 ∨ ah_p (at_p n 2) ↑d = ah_p n ↑d ∧ al_p (at_p n 3) ↑d = al_p n ↑d
    exact ⟨congrArg ax_p u, congrArg ax_p v, w.imp (Fin.ext ·) (.imp (congrArg ax_p) (congrArg ax_p))⟩
  obtain ⟨-, hn, cov⟩ := tr _ (lt_add_one _); rw [r1] at hn; rw [r0, r1, ← range_eq_Ico] at cov
  --> hn : az_p 0 ≤ az_p 1 + 1;  cov : ∀ (x : Space), ∑ i ∈ range (az_p 0), ind (s i) x = ind (s (az_p 1)) x
  replace L (n) (h : n < az_p 0) := L n (by omega)
  --> L : ∀ n < az_p 0, ∀ (d : Fin 3), lo_p n ↑d < hi_p n ↑d
  clear tr T r0 r1 lh hn
  have pw (x) : (∑ c ∈ range 1, rb (2) (xz 0 (0.0))) x ≤ ∑ i ∈ range (az_p 0), ac_p i*ind (s i) x+ar_p 0*kB := by
    have nn (i) (h : i ∈ range (az_p 0)) := mul_nonneg (bx i (mem_range.1 h)).1.le (ind_nn (s i) x)
    --> nn : ∀ i ∈ range (az_p 0), 0 ≤ ac_p i * ind (s i) x
    simp only [BoundedContinuousFunction.sum_apply, rb_ap]
    --> ⊢ ∑ x_1 ∈ range 1, rv 2 (‖x - xz 0 0.0‖ ^ 2) ≤ ∑ i ∈ range (az_p 0), ac_p i * ind (s i) x + ar_p 0 * kB
    by_cases h : x ∈ s (az_p 1)
    --> h : x ∈ s (az_p 1)
    · obtain ⟨i, hi, k⟩ := exists_ne_zero_of_sum_ne_zero ((cov x).trans_ne (by simp [ind, h]))
      --> i : ℕ;  hi : i ∈ range (az_p 0);  k : ind (s i) x ≠ 0
      have m : x ∈ s i := by simpa [ind] using k
      refine le_trans (sum_le_sum fun c hc => (hp c (mem_range.1 hc)).an ?_) ((bx i (mem_range.1 hi)).2.2.trans (add_le_add (le_trans (by simp [ind, m]) (single_le_sum nn hi)) le_rfl))
      --> c : ℕ;  hc : c ∈ range 1
      --> ⊢ dd (lo_p i 0) (hi_p i 0) 0 + dd (lo_p i 1) (hi_p i 1) 0 + dd (lo_p i 2) (hi_p i 2) 0.0 ≤ ‖x - xz 0 0.0‖ ^ 2
      rw [nxz]; /-> ⊢ … ≤ (x.ofLp 0 - 0) ^ 2 + (x.ofLp 1 - 0) ^ 2 + (x.ofLp 2 - 0.0) ^ 2 -/ exact add_le_add (add_le_add (dd_le _ (m 0).1.le (m 0).2) (dd_le _ (m 1).1.le (m 1).2)) (dd_le _ (m 2).1.le (m 2).2)
    --> h : x ∉ s (az_p 1)
    · refine le_trans (sum_le_sum fun c hc => (hp c (mem_range.1 hc)).an (pow_le_pow_left₀ a2 ?_ 2)) (out.trans (le_add_of_nonneg_left (sum_nonneg nn)))
      --> c : ℕ;  hc : c ∈ range 1  ⊢ ar_p 2 ≤ ‖x - xz 0 0.0‖
      obtain ⟨d, hd⟩ := not_forall.1 h
      --> d : Fin 3;  hd : x.ofLp d ∉ Set.Ioc ((fun x => lo_p (az_p 1) ↑x) d) ((fun x => hi_p (az_p 1) ↑x) d)
      obtain ⟨u, v⟩ := rt c (mem_range.1 hc) d d.2
      --> u : lo_p (az_p 1) ↑d + ar_p 2 ≤ if ↑d = 2 then 0.0 else 0
      --> v : (if ↑d = 2 then 0.0 else 0) + ar_p 2 ≤ hi_p (az_p 1) ↑d
      rw [show (if (d:ℕ) = 2 then 0.0 else 0 : ℝ) = xz 0 (0.0) d by fin_cases d <;> rfl] at u v
      --> u : lo_p (az_p 1) ↑d + ar_p 2 ≤ (xz 0 0.0).ofLp d;  v : (xz 0 0.0).ofLp d + ar_p 2 ≤ hi_p (az_p 1) ↑d
      have := abs_le.1 (PiLp.norm_apply_le (x-xz 0 (0.0)) d); rw [PiLp.sub_apply] at this
      --> this : -‖x - xz 0 0.0‖ ≤ x.ofLp d - (xz 0 0.0).ofLp d ∧ x.ofLp d - (xz 0 0.0).ofLp d ≤ ‖x - xz 0 0.0‖
      by_contra! k; /-> k : ‖x - xz 0 0.0‖ < ar_p 2  ⊢ False -/ exact hd ⟨by dsimp only; linarith, by dsimp only; /-> ⊢ x.ofLp d ≤ hi_p (az_p 1) ↑d -/ linarith⟩
  intro f hf
  --> f : F;  hf : ∀ i < nU, (Bf ((fun f => fu (nU + nL + n0 + f)) i)) f = 0
  --> ⊢ ((P (∑ c ∈ range 1, rb 2 (xz 0 0.0))) f) f ≤ (ar_p 0 + ar_p 1) * (Bf f) f
  let m (i) := ∫ x in s i, f x
  let V (i) := ∏ d : Fin 3, (hi_p i d-lo_p i d)
  have h1 := (hP _ f f).le ((HI'.sum (s := range (az_p 0)) fun i _ => (ind_I (lo_p i ·) (hi_p i ·) (f := fun x => f x^2) (by fun_prop)).mul (ac_p i)).add ((hP 1 f f).mul (ar_p 0*kB))) fun x => by
    --> x : Space
    --> ⊢ ?m.1743 x * f x * f x ≤ ∑ i ∈ range (az_p 0), ac_p i * (ind (bxs (fun x => lo_p i ↑x) fun x => hi_p i ↑x) x * f x ^ 2) + ar_p 0 * kB * (1 x * f x * f x)
    refine le_trans (le_of_eq (by rw [mul_assoc, ← sq])) ((mul_le_mul_of_nonneg_right (pw x) (sq_nonneg (f x))).trans_eq ?_); /-> ⊢ (∑ i ∈ range (az_p 0), ac_p i * ind (s i) x + ar_p 0 * kB) * f x ^ 2 = … -/ simp [add_mul, sum_mul, mul_assoc, sq, s]
  --> h1 : ((P (∑ c ∈ range 1, rb 2 (xz 0 0.0))) f) f ≤ (∑ i ∈ range (az_p 0), ac_p i * ∫ (x : Space) in bxs (fun x => lo_p i ↑x) fun x => hi_p i ↑x, f x ^ 2) + ar_p 0 * kB * ((P 1) f) f
  have h2 := (HI'.sum (s := range (az_p 0)) fun i _ => ind_I (lo_p i ·) (hi_p i ·) (f := g2 f) (by unfold g2; fun_prop)).le (hK 1 f) fun x => by
    --> x : Space
    --> ⊢ ∑ i ∈ range (az_p 0), ind (bxs (fun x => lo_p i ↑x) fun x => hi_p i ↑x) x * g2 f x ≤ 1 x * g2 f x
    rw [← sum_mul]; /-> ⊢ (∑ i ∈ range (az_p 0), ind (bxs (fun x => lo_p i ↑x) fun x => hi_p i ↑x) x) * g2 f x ≤ 1 x * g2 f x -/ exact mul_le_mul_of_nonneg_right ((cov x).trans_le (ind_le ..)) (g2_nn ..)
  --> h2 : ∑ i ∈ range (az_p 0), ∫ (x : Space) in bxs (fun x => lo_p i ↑x) fun x => hi_p i ↑x, g2 f x ≤ ((K 1) f) f
  have h3 : ∑ i ∈ range (az_p 0), ac_p i*∫ x in s i, f x^2 ≤ ∑ i ∈ range (az_p 0), (ar_p 1*(ac_p i*m i/V i/ar_p 1*m i)+ar_p 0*kT*∫ x in s i, g2 f x) := sum_le_sum fun i hi => by
    --> i : ℕ;  hi : i ∈ range (az_p 0)
    --> ⊢ ac_p i * ∫ (x : Space) in s i, f x ^ 2 ≤ ar_p 1 * (ac_p i * m i / V i / ar_p 1 * m i) + ar_p 0 * kT * ∫ (x : Space) in s i, g2 f x
    obtain ⟨a, b, _⟩ := bx i (mem_range.1 hi)
    --> a : 0 < ac_p i;  b : ∀ d < 3, ac_p i * ((hi_p i d - lo_p i d) / 3.14) ^ 2 ≤ ar_p 0 * kT
    --> right✝ : ∑ c ∈ range 1, rv 2 (dd (lo_p i 0) (hi_p i 0) 0 + dd (lo_p i 1) (hi_p i 1) 0 + dd (lo_p i 2) (hi_p i 2) 0.0) ≤ ac_p i + ar_p 0 * kB
    refine (mul_le_mul_of_nonneg_left (poin3 (L i (mem_range.1 hi)) (fun d => (le_div_iff₀' a).2 (b d d.2)) f) a.le).trans_eq ?_
    --> ⊢ ac_p i * ((∫ (x : Space) in bxs (fun d => lo_p i ↑d) fun d => hi_p i ↑d, f x) ^ 2 / ∏ d, (hi_p i ↑d - lo_p i ↑d) + ar_p 0 * kT / ac_p i * ∫ (x : Space) in bxs (fun d => lo_p i ↑d) fun d => hi_p i ↑d, g2 f x) = …
    rw [mul_add]; simp only [m, V, s]; /-> ⊢ ac_p i * (… / ∏ d, (hi_p i ↑d - lo_p i ↑d)) + ac_p i * (ar_p 0 * kT / ac_p i * …) = ar_p 1 * (((ac_p i * ∫ (x : Space) in bxs (fun d => lo_p i ↑d) fun d => hi_p i ↑d, f x) / ∏ d, (hi_p i ↑d - lo_p i ↑d)) / ar_p 1 * ∫ (x : Space) in bxs (fun d => lo_p i ↑d) fun d => hi_p i ↑d, f x) + ar_p 0 * kT * ∫ (x : Space) in bxs (fun d => lo_p i ↑d) fun d => hi_p i ↑d, g2 f x -/ congr 1 <;> field_simp
  rw [sum_add_distrib, ← mul_sum, ← mul_sum] at h3
  --> h3 : … ≤ ar_p 1 * ∑ i ∈ range (az_p 0), ac_p i * m i / V i / ar_p 1 * m i + ar_p 0 * kT * ∑ i ∈ range (az_p 0), ∫ (x : Space) in s i, g2 f x
  let x (i) := ac_p i*m i/V i/ar_p 1
  suffices h4 : dot (az_p 0) x m ≤ Bf f f by
    --> h4 : dot (az_p 0) x m ≤ (Bf f) f
    have := mul_le_mul_of_nonneg_left h4 a1.le; have := mul_le_mul_of_nonneg_left h2 (mul_pos a0 kT_pos).le
    --> this✝ : ar_p 1 * dot (az_p 0) x m ≤ ar_p 1 * (Bf f) f
    --> this : ar_p 0 * kT * ∑ i ∈ range (az_p 0), ∫ (x : Space) in bxs (fun x => lo_p i ↑x) fun x => hi_p i ↑x, g2 f x ≤ ar_p 0 * kT * ((K 1) f) f
    simp only [Bf_ap, dot, x, s] at *; linarith
  let y (k) := dot (az_p 0) x (bX_p · k)
  have bX (i) (hi : i < az_p 0) (k) : ∫ z in s i, fu (nU+nL+n0+k) z = bX_p i k := by
    simp only [fu, ct, lc, SchwartzMap.sum_apply, SchwartzMap.smul_apply, smul_eq_mul]; rw [integral_finset_sum _ fun _ _ => bxs_i _ _ (by fun_prop)]
    --> ⊢ ∑ i_1 ∈ range (fn (nU + nL + n0 + k)), ∫ (a : Space) in bxs (fun x => lo_p i ↑x) fun x => hi_p i ↑x, fc (fo (nU + nL + n0 + k) + i_1) * (pu (fi (fo (nU + nL + n0 + k) + i_1))) a = bX_p i k
    refine sum_congr rfl fun j _ => ?_; simp only [integral_const_mul, pu_ap]; congr 1
    --> j : ℕ;  x✝ : j ∈ range (fn (nU + nL + n0 + k))
    --> ⊢ ∫ (a : Space) in …, ∏ x, hh (pa (fi (fo (nU + nL + n0 + k) + j))) (pc (fi (fo (nU + nL + n0 + k) + j)) ↑x) (pn (fi (fo (nU + nL + n0 + k) + j)) ↑x) (a.ofLp x) = h3_p i (fi (fo (nU + nL + n0 + k) + j))
    exact bftc (L i hi) _ _ (fun d => HI_d (pa_pos _) _ _) fun _ => hh_c _ _ _
  have R := rstep (az_p 0) s (fun _ => bxs_f ..) x (f+lc nU y fun f => fu (nU+nL+n0+f))
  --> R : 2 * ∑ i ∈ range (az_p 0), x i * ∫ (y_1 : Space) in s i, (f + lc nU y fun f => fu (nU + nL + n0 + f)) y_1 ≤ (Bf (f + lc nU y fun f => fu (nU + nL + n0 + f))) (f + lc nU y fun f => fu (nU + nL + n0 + f)) + qf (az_p 0) (fun i j => ∑ k ∈ range (rn 1), rc 1 k * Gm (ra 1 k) (s i) (s j)) x + dr 0 * (↑(az_p 0) * ∑ i ∈ range (az_p 0), x i ^ 2 * ∫ (x : Space) in s i, 1)
  have e1 : ∑ i ∈ range (az_p 0), x i*∫ z in s i, (f+lc nU y fun f => fu (nU+nL+n0+f)) z = dot (az_p 0) x m+dot nU y y := by
    refine (dot_cg x (b := fun i => m i+dot nU y (bX_p i)) fun i hi => ?_).trans ?_
    --> i : ℕ;  hi : i < az_p 0
    --> ⊢ ∫ (z : Space) in s i, (f + lc nU y fun f => fu (nU + nL + n0 + f)) z = m i + dot nU y (bX_p i)
    · simp only [lc, SchwartzMap.add_apply, SchwartzMap.sum_apply, SchwartzMap.smul_apply, smul_eq_mul]
      --> ⊢ ∫ (z : Space) in s i, f z + ∑ x ∈ range nU, y x * (fu (nU + nL + n0 + x)) z = m i + dot nU y (bX_p i)
      rw [integral_add (bxs_i _ _ (by fun_prop)) (bxs_i _ _ (by fun_prop)), integral_finset_sum _ fun _ _ => bxs_i _ _ (by fun_prop)]; simp only [integral_const_mul, dot, ← bX i hi]; /-> ⊢ (∫ (a : Space) in bxs (fun x => lo_p i ↑x) fun x => hi_p i ↑x, f a) + ∑ x ∈ range nU, y x * ∫ (a : Space) in bxs (fun x => lo_p i ↑x) fun x => hi_p i ↑x, (fu (nU + nL + n0 + x)) a = m i + ∑ x ∈ range nU, y x * ∫ (z : Space) in s i, (fu (nU + nL + n0 + x)) z -/ rfl
    --> ⊢ (dot (az_p 0) x fun i => m i + dot nU y (bX_p i)) = dot (az_p 0) x m + dot nU y y
    · simp only [dot, mul_add, sum_add_distrib, mul_sum]; rw [sum_comm]; simp only [mul_left_comm (x _) (y _), ← mul_sum]; /-> ⊢ ∑ x_1 ∈ range (az_p 0), x x_1 * m x_1 + ∑ x_1 ∈ range nU, y x_1 * ∑ i ∈ range (az_p 0), x i * bX_p i x_1 = ∑ x_1 ∈ range (az_p 0), x x_1 * m x_1 + ∑ i ∈ range nU, y i * y i -/ rfl
  have G (i) (hi : i < az_p 0) (j) (hj : j < az_p 0) : ∑ k ∈ range (rn 1), rc 1 k*∏ d ∈ range 3, (g2_p (ah_p i d) (al_p j d) k-g2_p (ah_p i d) (ah_p j d) k-(g2_p (al_p i d) (al_p j d) k-g2_p (al_p i d) (ah_p j d) k)) = ∑ k ∈ range (rn 1), rc 1 k*Gm (ra 1 k) (s i) (s j) :=
    dot_cg _ fun k hk => by rw [prod_range]; /-> i : ℕ;  hi : i < az_p 0;  j : ℕ;  hj : j < az_p 0;  k : ℕ;  hk : k < rn 1  ⊢ ∏ i_1, (g2_p (ah_p i ↑i_1) (al_p j ↑i_1) k - g2_p (ah_p i ↑i_1) (ah_p j ↑i_1) k - (g2_p (al_p i ↑i_1) (al_p j ↑i_1) k - g2_p (al_p i ↑i_1) (ah_p j ↑i_1) k)) = Gm (ra 1 k) (s i) (s j) -/ exact (Gm_b (F1.res.2.2.2.2 1 one_lt_two k hk).2 (L i hi) (L j hj)).symm
  have p := psq F1.R_p x
  --> p : 0 ≤ qf (az_p 0) (fun i j => if i < j then 0 else ↑(if i = j then 1 else 2) * ((if i = j then (∏ d ∈ range 3, (hi_p i d - lo_p i d)) * (ar_p 1 / ac_p i - ↑(az_p 0) * dr 0) else 0) - ∑ k ∈ range (rn 1), rc 1 k * ∏ d ∈ range 3, (g2_p (ah_p i d) (al_p j d) k - g2_p (ah_p i d) (ah_p j d) k - (g2_p (al_p i d) (al_p j d) k - g2_p (al_p i d) (ah_p j d) k)) + ∑ f ∈ range nU, bX_p i f * bX_p j f)) x
  rw [qf_tri _ _ fun i hi j hj => by
    --> i : ℕ;  hi : i < az_p 0;  j : ℕ;  hj : j < az_p 0  ⊢ (long)
    rw [G i hi j hj, G j hj i hi]; congr 1; swap; /-> ⊢ ∑ f ∈ range nU, bX_p i f * bX_p j f = ∑ f ∈ range nU, bX_p j f * bX_p i f -/ simp only [mul_comm]
    --> ⊢ (if i = j then (∏ d ∈ range 3, (hi_p i d - lo_p i d)) * (ar_p 1 / ac_p i - ↑(az_p 0) * dr 0) else 0) - ∑ k ∈ range (rn 1), rc 1 k * Gm (ra 1 k) (s i) (s j) = (if j = i then (∏ d ∈ range 3, (hi_p j d - lo_p j d)) * (ar_p 1 / ac_p j - ↑(az_p 0) * dr 0) else 0) - ∑ k ∈ range (rn 1), rc 1 k * Gm (ra 1 k) (s j) (s i)
    congr 1; by_cases h : i = j; rw [h]; rw [if_neg h, if_neg (Ne.symm h)]
    --> ⊢ ∑ k ∈ range (rn 1), rc 1 k * Gm (ra 1 k) (s i) (s j) = ∑ k ∈ range (rn 1), rc 1 k * Gm (ra 1 k) (s j) (s i)
    refine dot_cg _ fun k hk => ?_; have a := (F1.res.2.2.2.2 1 one_lt_two k hk).2
    --> k : ℕ;  hk : k < rn 1;  a : 0 < ra 1 k  ⊢ Gm (ra 1 k) (s i) (s j) = Gm (ra 1 k) (s j) (s i)
    rw [← (Gm_I a (bxs_f ..) (bxs_f ..)).2, ← (Gm_I a (bxs_f ..) (bxs_f ..)).2]; simp only [real_inner_comm], qf_add, qf_sub, qf_cg x G, qf_gr, qf_dg] at p
  --> p : 0 ≤ ∑ i ∈ range (az_p 0), … * x i ^ 2 - qf (az_p 0) (fun i j => ∑ k ∈ range (rn 1), rc 1 k * Gm (ra 1 k) (s i) (s j)) x + ∑ k ∈ range nU, (dot (az_p 0) x fun x => bX_p x k) ^ 2
  have e2 : ∑ i ∈ range (az_p 0), (∏ d ∈ range 3, (hi_p i d-lo_p i d))*(ar_p 1/ac_p i-az_p 0*dr 0)*x i^2 = dot (az_p 0) x m-dr 0*(az_p 0*∑ i ∈ range (az_p 0), x i^2*∫ _ in s i, (1:ℝ)) := by
    simp only [dot, mul_sum, ← sum_sub_distrib]; refine sum_congr rfl fun i hi => ?_; rw [mem_range] at hi
    --> i : ℕ;  hi : i < az_p 0  ⊢ … = x i * m i - dr 0 * (↑(az_p 0) * (x i ^ 2 * ∫ (x : Space) in s i, 1))
    have v : 0 < V i := prod_pos fun d _ => sub_pos.2 (L i hi d)
    have := (bx i hi).1
    --> this : 0 < ac_p i
    rw [show ∫ _ in s i, (1:ℝ) = V i by simpa using bsep (L i hi) fun _ _ => 1, prod_range]; change V i*_*_ = _; simp only [x]; /-> ⊢ V i * … * (ac_p i * m i / V i / ar_p 1) ^ 2 = ac_p i * m i / V i / ar_p 1 * m i - dr 0 * (↑(az_p 0) * ((ac_p i * m i / V i / ar_p 1) ^ 2 * V i)) -/ field_simp
  --> e2 : ∑ i ∈ range (az_p 0), (∏ d ∈ range 3, (hi_p i d - lo_p i d)) * (ar_p 1 / ac_p i - ↑(az_p 0) * dr 0) * x i ^ 2 = dot (az_p 0) x m - dr 0 * (↑(az_p 0) * ∑ i ∈ range (az_p 0), x i ^ 2 * ∫ (x : Space) in s i, 1)
  have o : Bf (lc nU y fun f => fu (nU+nL+n0+f)) f = 0 := by rw [lc_l, dot_cg _ hf]; /-> ⊢ (dot nU y fun i => 0) = 0 -/ simp [dot]
  have e3 : ∑ k ∈ range nU, dot (az_p 0) x (bX_p · k)^2 = dot nU y y := by simp only [sq]; /-> ⊢ (∑ x_1 ∈ range nU, (dot (az_p 0) x fun x => bX_p x x_1) * dot (az_p 0) x fun x => bX_p x x_1) = dot nU y y -/ rfl
  rw [e1] at R; simp only [map_add, LinearMap.add_apply] at R
  --> R : 2 * (dot (az_p 0) x m + dot nU y y) ≤ (Bf f) f + (Bf (lc nU y fun f => fu (nU + nL + n0 + f))) f + ((Bf f) (lc nU y fun f => fu (nU + nL + n0 + f)) + (Bf (lc nU y fun f => fu (nU + nL + n0 + f))) (lc nU y fun f => fu (nU + nL + n0 + f))) + … + …
  linarith [hg y, Bf_sy f (lc nU y fun f => fu (nU+nL+n0+f))]
end Q
end
noncomputable section
namespace Q
open MeasureTheory Real Finset Numerics
def cat (n : ℕ) (a b : ℕ → ℝ) (i : ℕ) := if i < n then a i else b (i-n)
def bd (n : ℕ) (A B : ℕ → ℕ → ℝ) (i j : ℕ) := if i < n then (if j < n then A i j else 0) else if j < n then 0 else B (i-n) (j-n)
lemma sum_lt (n) (a b : ℕ → ℝ) : ∑ i ∈ range n, (if i < n then a i else b i) = ∑ i ∈ range n, a i := sum_congr rfl fun _ h => if_pos (mem_range.1 h)
lemma dot_cat (n m x y a b) : dot (n+m) (cat n x y) (cat n a b) = dot n x a+dot m y b := by simp +contextual [dot, sum_range_add, cat, sum_lt]
lemma qf_bd (n m A B x y) : qf (n+m) (bd n A B) (cat n x y) = qf n A x+qf m B y := by simp +contextual [qf, sum_range_add, cat, bd, sum_lt, sum_add_distrib]
lemma qf_sm {n m} (h : m ≤ n) (A : ℕ → ℕ → ℝ) (x) : qf n (fun i j => if i < m ∧ j < m then A i j else 0) x = qf m A x := by
  obtain ⟨k, rfl⟩ := Nat.exists_eq_add_of_le h; simp +contextual [qf, sum_range_add, ite_and, sum_lt]
lemma qf_neg (n a x) : qf n (fun i j => -a i j) x = -qf n a x := by simp [qf]
lemma qf_div (n c a x) : qf n (fun i j => a i j/c) x = qf n a x/c := by simp only [div_eq_inv_mul, qf_mul]
lemma qf_dl (n c x) : qf n (fun i j => dl i j c) x = c*dot n x x := (qf_dg n (fun _ => c) x).trans (by simp [dot, mul_sum, sq])
lemma dot_nn (n x) : 0 ≤ dot n x x := sum_nonneg fun _ _ => mul_self_nonneg _
lemma dot_dl {n a} (h : a < n) (x c) : dot n x (fun i => dl a i c) = x a*c := by simp [dot, dl, h]
lemma dot_mul (n x c a) : dot n x (fun i => c*a i) = c*dot n x a := by simp only [dot, mul_sum, mul_left_comm]
lemma dot_z (n x) : dot n x (fun _ => 0) = 0 := by simp [dot]
lemma pen {n R} {Q A : ℕ → ℕ → ℝ} {l h : ℕ → ℕ} (s : ∀ i < n, h i ≤ R ∧ ∀ r < R, (l i ≤ r ∧ r < h i) ∨ A i r = 0)
    (p : psd n fun i j => Q i j+if i < j then 0 else ((if i = j then 1 else 2 : ℕ) : ℝ)*(Lam*∑ k ∈ range (min (h i) (h j)-max (l i) (l j)), A i (max (l i) (l j)+k)*A j (max (l i) (l j)+k)))
    (x) (c : ∀ r, dot n x (fun i => A i r) = 0) : 0 ≤ qf n Q x := by
  have := psq p x
  --> this : 0 ≤ qf n (fun i j => Q i j + if i < j then 0 else ↑(if i = j then 1 else 2) * (Lam * ∑ k ∈ range (min (h i) (h j) - max (l i) (l j)), A i (max (l i) (l j) + k) * A j (max (l i) (l j) + k))) x
  rw [qf_add, qf_tri _ _ fun i _ j _ => by simp only [min_comm, max_comm, mul_comm], qf_mul, qf_cg (a := fun i j => ∑ k ∈ _, _) (b := fun i j => ∑ k ∈ range R, A i k*A j k), qf_gr] at this
  --> this : 0 ≤ qf n Q x + Lam * ∑ k ∈ range R, (dot n x fun x => A x k) ^ 2
  · simpa [c] using this
  --> this : 0 ≤ qf n Q x + Lam * qf n (fun i j => …) x
  --> ⊢ ∀ i < n, ∀ j < n, ∑ k ∈ range (min (h i) (h j) - max (l i) (l j)), A i (max (l i) (l j) + k) * A j (max (l i) (l j) + k) = ∑ k ∈ range R, A i k * A j k
  intro i hi j hj; obtain ⟨a, b⟩ := s i hi; obtain ⟨_, d⟩ := s j hj
  --> i : ℕ;  hi : i < n;  j : ℕ;  hj : j < n;  a : h i ≤ R;  b : ∀ r < R, l i ≤ r ∧ r < h i ∨ A i r = 0
  --> left✝ : h j ≤ R;  d : ∀ r < R, l j ≤ r ∧ r < h j ∨ A j r = 0
  rw [← sum_Ico_eq_sum_range fun k => A i k*A j k]; refine sum_subset (fun k => by simp; omega) fun k u v => ?_
  --> k : ℕ;  u : k ∈ range R;  v : k ∉ Ico (max (l i) (l j)) (min (h i) (h j))  ⊢ A i k * A j k = 0
  simp at u v ⊢; rcases b k u with b | b; rcases d k u with d | d; omega; /-> u : k < R;  v : l i ≤ k → l j ≤ k → k < h i → h j ≤ k;  b : l i ≤ k ∧ k < h i;  d : A j k = 0  ⊢ A i k = 0 ∨ A j k = 0 -/ all_goals tauto
lemma penW {n R} {Q : ℕ → ℕ → ℝ} (A B : ℕ → ℕ → ℝ) (w : ℕ → ℝ) (e : ∀ i r, B i r = w r*A i r) {l h : ℕ → ℕ} (s : ∀ i < n, h i ≤ R ∧ ∀ r < R, (l i ≤ r ∧ r < h i) ∨ A i r = 0)
    (p : psd n fun i j => Q i j+if i < j then 0 else ((if i = j then 1 else 2 : ℕ) : ℝ)*(Lam*∑ k ∈ range (min (h i) (h j)-max (l i) (l j)), B i (max (l i) (l j)+k)*B j (max (l i) (l j)+k)))
    (x) (c : ∀ r, dot n x (fun i => A i r) = 0) : 0 ≤ qf n Q x :=
  pen (A := B) (fun i hi => ⟨(s i hi).1, fun r hr => ((s i hi).2 r hr).imp id fun z => by rw [e, z, mul_zero]⟩) p x fun r => by simp only [e]; /-> ⊢ (dot n x fun i => w r * A i r) = 0 -/ rw [dot_mul, c, mul_zero]
lemma solve {n N r M} (h : ∀ y, 2*dot n y r-qf n N y ≤ M) : ∃ y, (∀ i < n, dot n y (N i) = r i) ∧ qf n N y ≤ M := by
  suffices ∃ y, ∀ i < n, dot n y (N i) = r i by
    --> this : ∃ y, ∀ i < n, dot n y (N i) = r i
    obtain ⟨y, e⟩ := this; refine ⟨y, e, ?_⟩; have := h y; rw [qf_d, dot_cg y e] at this ⊢; /-> y : ℕ → ℝ;  e : ∀ i < n, dot n y (N i) = r i;  this : 2 * dot n y r - dot n y r ≤ M  ⊢ dot n y r ≤ M -/ linarith
  let ex (v : Fin n → ℝ) (i : ℕ) := if h : i < n then v ⟨i, h⟩ else 0
  have E (v : Fin n → ℝ) (a : ℕ → ℝ) : dot n (ex v) a = ∑ i, v i*a i := by simp [dot, sum_range, ex]
  by_cases k : (fun i : Fin n => r i) ∈ Submodule.span ℝ (Set.range fun j i : Fin n => N i j)
  --> k : (fun i => r ↑i) ∈ Submodule.span ℝ (Set.range fun j i => N ↑i ↑j)
  · obtain ⟨v, e⟩ := (Submodule.mem_span_range_iff_exists_fun ℝ).1 k
    --> v : Fin n → ℝ;  e : (∑ i, v i • fun i_1 => N ↑i_1 ↑i) = fun i => r ↑i
    exact ⟨ex v, fun i hi => by simpa [E] using congrFun e ⟨i, hi⟩⟩
  --> k : (fun i => r ↑i) ∉ Submodule.span ℝ (Set.range fun j i => N ↑i ↑j)
  obtain ⟨f, a, b⟩ := Submodule.exists_le_ker_of_notMem k
  --> f : (Fin n → ℝ) →ₗ[ℝ] ℝ;  a : (f fun i => r ↑i) ≠ 0
  --> b : Submodule.span ℝ (Set.range fun j i => N ↑i ↑j) ≤ f.ker
  have fe (c : ℝ) (u : ℕ → ℝ) : dot n (ex fun i => c*f fun j => if i = j then 1 else 0) u = c*f fun i => u i := by
    refine (E (fun i : Fin n => c*f fun j => if i = j then 1 else 0) u).trans ?_; rw [LinearMap.pi_apply_eq_sum_univ f fun i => u i, mul_sum]; congr! 1; simp only [smul_eq_mul]; /-> x✝ : Fin n;  a✝ : x✝ ∈ univ  ⊢ (c * f fun j => if x✝ = j then 1 else 0) * u ↑x✝ = c * (u ↑x✝ * f fun j => if x✝ = j then 1 else 0) -/ ring
  have := h (ex fun i => (M+1)/2/f (fun i => r i)*f fun j => if i = j then 1 else 0)
  --> this : 2 * dot n (ex fun i => ((M + 1) / 2 / f fun i => r ↑i) * f fun j => if i = j then 1 else 0) r - qf n N (ex fun i => ((M + 1) / 2 / f fun i => r ↑i) * f fun j => if i = j then 1 else 0) ≤ M
  have t (x) : qf n N x = qf n (fun i j => N j i) x := by unfold qf; rw [sum_comm]; congr! 2; /-> a✝¹ : x✝¹ ∈ range n;  a✝ : x✝ ∈ range n  ⊢ x x✝ * N x✝ x✝¹ * x x✝¹ = x x✝¹ * (fun i j => N j i) x✝¹ x✝ * x x✝ -/ ring
  rw [fe, t, qf_d, dot_cg (b := fun _ => 0) _ fun i hi => by rw [fe]; exact mul_eq_zero_of_right _ (b (Submodule.subset_span ⟨⟨i, hi⟩, rfl⟩)), dot_z, div_mul_cancel₀ _ a] at this
  --> this : 2 * ((M + 1) / 2) - 0 ≤ M
  linarith
lemma bes0 {O : BC} {n} {e : ℕ → F} {N : ℕ → ℕ → ℝ} {f M} (hN : ∀ i < n, ∀ j < n, N i j = P O (e i) (e j)+dl i j 0.0000000001) (h : ∀ g, 2*P 1 g f ≤ P O g g+M) :
    ∃ y, (∀ i < n, dot n y (N i) = P 1 (e i) f) ∧ qf n N y ≤ M := solve fun y => by
  --> ⊢ (2 * dot n y fun i => ((P 1) (e i)) f) - qf n N y ≤ M
  rw [qf_cg y hN, qf_add, qf_dl, ← lc_q, ← lc_l]; /-> ⊢ 2 * ((P 1) (lc n y e)) f - (((P O) (lc n y e)) (lc n y e) + 1e-10 * dot n y y) ≤ M -/ linarith [h (lc n y e), dot_nn n y]
lemma bes1 {O : BC} {n} {e : ℕ → F} {N T : ℕ → ℕ → ℝ} {f M} (hp : psd n fun i j => T i j-N i j) (hN : ∀ i < n, ∀ j < n, N i j = P O (e i) (e j)+dl i j 0.0000000001) (h : ∀ g, 2*P 1 g f ≤ P O g g+M) :
    ∃ y, (∀ i < n, dot n y (T i) = P 1 (e i) f) ∧ qf n T y ≤ M := solve fun y => by
  --> ⊢ (2 * dot n y fun i => ((P 1) (e i)) f) - qf n T y ≤ M
  have q := psq hp y
  --> q : 0 ≤ qf n (fun i j => T i j - N i j) y
  rw [qf_sub, qf_cg y hN, qf_add, qf_dl, ← lc_q] at q; rw [← lc_l]; /-> q : 0 ≤ qf n T y - (((P O) (lc n y e)) (lc n y e) + 1e-10 * dot n y y)  ⊢ 2 * ((P 1) (lc n y e)) f - qf n T y ≤ M -/ linarith [h (lc n y e), dot_nn n y]
lemma besw [F1] {c} (hc : c < dz 3) (R f g) : 2*P 1 g f ≤ P (rb (cw c 2) R) g g+P (rb (cw c 1) R) f f :=
  ((hP 1 g f).mul 2).le ((hP ..).add (hP ..)) fun x => by
    --> ⊢ 2 * (1 x * g x * f x) ≤ (rb (cw c 2) R) x * g x * g x + (rb (cw c 1) R) x * f x * f x
    obtain ⟨a, b⟩ := omg hc (sq_nonneg ‖x-R‖); simp only [rb_ap, BoundedContinuousFunction.coe_one, Pi.one_apply]
    --> a : 0 < rv (cw c 1) (‖x - R‖ ^ 2);  b : 1 ≤ rv (cw c 2) (‖x - R‖ ^ 2) * rv (cw c 1) (‖x - R‖ ^ 2)
    --> ⊢ 2 * (1 * g x * f x) ≤ rv (cw c 2) (‖x - R‖ ^ 2) * g x * g x + rv (cw c 1) (‖x - R‖ ^ 2) * f x * f x
    exact le_of_mul_le_mul_left (by linarith [sq_nonneg (g x-rv (cw c 1) (‖x-R‖^2)*f x), mul_le_mul_of_nonneg_left b (sq_nonneg (g x))]) a
lemma proj (n e f) : ∃ x, ∀ i < n, Bf (e i) (lc n x e) = Bf (e i) f := by
  obtain ⟨y, h, _⟩ := solve (n := n) (N := fun i j => Bf (e i) (e j)) (r := fun i => Bf (e i) f) (M := Bf f f) fun y => by
    --> y : ℕ → ℝ  ⊢ (2 * dot n y fun i => (Bf (e i)) f) - qf n (fun i j => (Bf (e i)) (e j)) y ≤ (Bf f) f
    rw [← lc_q, ← lc_l]; have := Bf_nn (f-lc n y e); simp only [map_sub, LinearMap.sub_apply] at this; /-> this : 0 ≤ (Bf f) f - (Bf (lc n y e)) f - ((Bf f) (lc n y e) - (Bf (lc n y e)) (lc n y e))  ⊢ 2 * (Bf (lc n y e)) f - (Bf (lc n y e)) (lc n y e) ≤ (Bf f) f -/ linarith [Bf_sy f (lc n y e)]
  --> y : ℕ → ℝ;  h : ∀ i < n, (dot n y fun j => (Bf (e i)) (e j)) = (Bf (e i)) f
  --> right✝ : qf n (fun i j => (Bf (e i)) (e j)) y ≤ (Bf f) f
  exact ⟨y, by simpa only [lc_r] using h⟩
lemma pyth {n e f x} (h : ∀ i < n, Bf (e i) (lc n x e) = Bf (e i) f) : Bf (f-lc n x e) (f-lc n x e) = Bf f f-Bf (lc n x e) (lc n x e) := by
  have := dot_cg x h; rw [← lc_l, ← lc_l] at this; simp only [map_sub, LinearMap.sub_apply]; /-> this : (Bf (lc n x e)) (lc n x e) = (Bf (lc n x e)) f  ⊢ (Bf f) f - (Bf (lc n x e)) f - ((Bf f) (lc n x e) - (Bf (lc n x e)) (lc n x e)) = … -/ linarith [Bf_sy f (lc n x e)]
lemma split (W : Fm) {t : ℝ} (h : 0 < t) (f u : F) : W f f = (1+1/t)*W u u+(1+t)*W (f-u) (f-u)-W ((1+t) • u-t • f) ((1+t) • u-t • f)/t := by
  simp only [map_sub, LinearMap.sub_apply, map_smul, LinearMap.smul_apply, smul_eq_mul]; field_simp; /-> ⊢ (W f) f * t = (t + 1) * (W u) u + t * (1 + t) * ((W f) f - (W u) f - ((W f) u - (W u) u)) - ((1 + t) * ((W u) u * (1 + t) - t * (W f) u) - t * ((1 + t) * (W u) f - (W f) f * t)) -/ ring
lemma Gr.bes {B : Fm} {n e} (h : Gr B n e) (s : ∀ f g, B f g = B g f) (p : ∀ f, 0 ≤ B f f) (f) : ∑ i ∈ range n, B (e i) f^2 ≤ B f f := by
  have a := h fun i => B (e i) f; have b := p (f-lc n (fun i => B (e i) f) e)
  --> a : (B (lc n (fun i => (B (e i)) f) e)) (lc n (fun i => (B (e i)) f) e) ≤ dot n (fun i => (B (e i)) f) fun i => (B (e i)) f
  --> b : 0 ≤ (B (f - lc n (fun i => (B (e i)) f) e)) (f - lc n (fun i => (B (e i)) f) e)
  simp only [map_sub, LinearMap.sub_apply] at b; rw [s f (lc ..), lc_l B _ _ _ f] at b; simp only [dot, sq] at *; /-> a : (B (lc n (fun i => (B (e i)) f) e)) (lc n (fun i => (B (e i)) f) e) ≤ ∑ x ∈ range n, (B (e x)) f * (B (e x)) f;  b : 0 ≤ (B f) f - ∑ x ∈ range n, (B (e x)) f * (B (e x)) f - (∑ x ∈ range n, (B (e x)) f * (B (e x)) f - (B (lc n (fun i => (B (e i)) f) e)) (lc n (fun i => (B (e i)) f) e))  ⊢ ∑ x ∈ range n, (B (e x)) f * (B (e x)) f ≤ (B f) f -/ linarith
lemma Gr.of {B : Fm} {n e} {G : ℕ → ℕ → ℝ} (h : psd n fun i j => dl i j 1-G i j) (k : ∀ i j, G i j = B (e i) (e j)) : Gr B n e := fun y => by
  --> ⊢ (B (lc n y e)) (lc n y e) ≤ dot n y y
  have := psq h y; rw [qf_sub, qf_dl, funext₂ k] at this; rw [lc_q]; /-> this : 0 ≤ 1 * dot n y y - qf n (fun a b => (B (e a)) (e b)) y  ⊢ qf n (fun i j => (B (e i)) (e j)) y ≤ dot n y y -/ linarith
def c2 (m : ℕ → ℕ → ℝ) (f g : ℕ) := ∑ k ∈ range (fn f), fc (fo f+k)*∑ l ∈ range (fn g), fc (fo g+l)*m (fi (fo f+k)) (fi (fo g+l))
lemma ct2 (B : Fm) {u : ℕ → F} {m : ℕ → ℕ → ℝ} (h : ∀ i j, m i j = B (u i) (u j)) (f g) : c2 m f g = B (ct u f) (ct u g) := by
  rw [ct, lc_l]; /-> ⊢ c2 m f g = dot (fn f) (fun k => fc (fo f + k)) fun i => (B (u (fi (fo f + i)))) (ct u g) -/ simp only [c2, ct, lc_r, h, dot]
lemma OpB (f g) : P 1 (Op kB kT f) g = Bf f g := Op_P ..
lemma Op1 (f) : Op 1 0 f = f := by simp [Op]
lemma tS0 (i j) : tS i j 0 0 0 = P 1 (pu i) (pu j) := by rw [tS_eq _ _ _ le_rfl, gb0]
lemma iG_eq (i j) : iG i j = Bf (pu i) (pu j) := by
  have e : Bf (pu i) (pu j) = kB*tS i j 0 0 0+kT*tK i j 0 0 0 := by rw [tS0, tK_eq _ _ _ le_rfl, gb0]; /-> ⊢ (Bf (pu i)) (pu j) = kB * ((P 1) (pu i)) (pu j) + kT * ((K 1) (pu i)) (pu j) -/ rfl
  rw [e, iG]; split_ifs with h; swap; /-> h : ¬yodd i j = 1  ⊢ kB * tS i j 0 0 0 + kT * tK i j 0 0 0 = kB * tS i j 0 0 0 + kT * tK i j 0 0 0 -/ rfl
  --> h : yodd i j = 1  ⊢ 0 = kB * tS i j 0 0 0 + kT * tK i j 0 0 0
  obtain ⟨a, b, c⟩ : (pn i 1+pn j 1)%2 = 1 ∧ pc i 1 = 0 ∧ pc j 1 = 0 := by simpa [yodd] using h
  simp [tS, tK, b, c, Wk_odd _ _ _ _ _ a, Wk_odd (pn i 1+1) (pn j 1+1) _ _ _ (by omega)]
def RN (c : ℕ) := xz 0 (nz c)
def W0 : BC := ∑ c ∈ range 3, rb (cw c 0) (RN c)
def Lf (f : ℕ) := fu (nU+f)
def zf (f : ℕ) := if f < nL then Lf f else Op kB kT (Lf f)
def zz (g : F) (f : ℕ) := P 1 (zf f) g
def cL (g : F) (f : ℕ) := P 1 (Lf f) g
lemma zz_e (g a) : zz g (nL+a) = Bf (Lf (nL+a)) g := by simp [zz, zf, OpB]
lemma zz_L (g) {a} (h : a < nL) : zz g a = cL g a := by simp [zz, zf, h, cL]
lemma oG_eq (a b) : oG a b = Bf (Lf (nL+a)) (Lf (nL+b)) := ct2 Bf iG_eq _ _
lemma oS_eq (a b) : oS a b = P 1 (Lf a) (Lf b) := ct2 (P 1) tS0 _ _
lemma mxmn (m : ℕ → ℕ → ℝ) (h : ∀ i j, m i j = m j i) (i j) : m (max i j) (min i j) = m i j := by
  rcases le_total i j with k | k <;> simp [k, h j i]
lemma oW_eq (a b) : oW a b = P W0 (Lf (nL+a)) (Lf (nL+b)) := ct2 (P W0) (m := fun i j => pW (max i j) (min i j)) (fun i j => by
  --> ⊢ pW (max i j) (min i j) = ((P W0) (pu i)) (pu j)
  rw [pW, if_neg (by omega), ← mxmn (fun i j => P W0 (pu i) (pu j)) fun _ _ => P_sy ..]; simp [iS_eq, W0, RN]) _ _
lemma oN_eq (f g c) : oN f g c = P (rb (cw c 2) (RN c)) (zf f) (zf g)+dl f g 0.0000000001 := by
  let O := P (rb (cw c 2) (RN c))
  unfold oN hL hB zf; congr 1; split_ifs
  --> h✝¹ : f < nL;  h✝ : g < nL
  --> ⊢ ∑ x ∈ range (fn (nU + f)), fc (fo (nU + f) + x) * ∑ kj ∈ range (fn (nU + g)), fc (fo (nU + g) + kj) * pLL (fi (fo (nU + f) + x)) (fi (fo (nU + g) + kj)) c = ((P (rb (cw c 2) (RN c))) (Lf f)) (Lf g)
  · exact ct2 O (m := fun i j => pLL i j c) (fun i j => iS_eq ..) _ _
  --> h✝¹ : f < nL;  h✝ : ¬g < nL
  --> ⊢ ∑ x ∈ range (fn (nU + f)), fc (fo (nU + f) + x) * ∑ kj ∈ range (fn (nU + g)), fc (fo (nU + g) + kj) * pOL (fi (fo (nU + f) + x)) (fi (fo (nU + g) + kj)) c = ((P (rb (cw c 2) (RN c))) (Lf f)) ((Op kB kT) (Lf g))
  · exact ct2 (O.compl₂ (Op kB kT)) (m := fun i j => pOL i j c) (fun i j => by rw [pOL, iB_eq, Op1]; rfl) _ _
  --> h✝¹ : ¬f < nL;  h✝ : g < nL
  --> ⊢ ∑ x ∈ range (fn (nU + f)), fc (fo (nU + f) + x) * ∑ kj ∈ range (fn (nU + g)), fc (fo (nU + g) + kj) * pOL (fi (fo (nU + g) + kj)) (fi (fo (nU + f) + x)) c = ((P (rb (cw c 2) (RN c))) ((Op kB kT) (Lf f))) (Lf g)
  · exact ct2 (O.comp (Op kB kT)) (m := fun i j => pOL j i c) (fun i j => by rw [pOL, iB_eq, Op1, P_sy]; rfl) _ _
  --> h✝¹ : ¬f < nL;  h✝ : ¬g < nL
  --> ⊢ ∑ x ∈ range (fn (nU + f)), fc (fo (nU + f) + x) * ∑ kj ∈ range (fn (nU + g)), fc (fo (nU + g) + kj) * pO (max (fi (fo (nU + f) + x)) (fi (fo (nU + g) + kj))) (min (fi (fo (nU + f) + x)) (fi (fo (nU + g) + kj))) c = ((P (rb (cw c 2) (RN c))) ((Op kB kT) (Lf f))) ((Op kB kT) (Lf g))
  · exact ct2 (O.compl₁₂ (Op kB kT) (Op kB kT)) (m := fun i j => pO (max i j) (min i j) c) (fun i j => by
      --> i j : ℕ  ⊢ pO (max i j) (min i j) c = ((LinearMap.compl₁₂ O (Op kB kT) (Op kB kT)) (pu i)) (pu j)
      rw [pO, if_neg (by omega), iB_eq]; exact mxmn (fun i j => O (Op kB kT (pu i)) (Op kB kT (pu j))) (fun _ _ => P_sy ..) i j) _ _
lemma K_le {v w : BC} (h : ∀ x, v x ≤ w x) (f) : K v f f ≤ K w f f := (hK ..).le (hK ..) fun x => mul_le_mul_of_nonneg_right (h x) (g2_nn ..)
lemma qf_cx {n} (A) {x y : ℕ → ℝ} (h : ∀ i < n, x i = y i) : qf n A x = qf n A y :=
  sum_congr rfl fun i a => sum_congr rfl fun j b => by rw [h i (mem_range.1 a), h j (mem_range.1 b)]
lemma qf_Hz (dk s f) : qf m1 (Hz dk s) (zz f) = qf m1 Hm (zz f)+(dk*∑ i ∈ range nL, cL f i^2+s*∑ i ∈ range nS, Bf (Lf (nL+i)) f^2) := by
  unfold Hz dl; rw [qf_add, qf_dg]; /-> ⊢ qf m1 Hm (zz f) + ∑ i ∈ range m1, (if i < nL then dk else s) * zz f i ^ 2 = … -/ simp +contextual [m1, sum_range_add, zz_e, zz_L, sum_lt, mul_sum]
lemma trans_F (p : Space) : ∃ T : F → F, (∀ f x, T f x = f (x+p)) ∧ ∀ f g, Bf (T f) (T g) = Bf f g := by
  let T (f : F) : F := SchwartzMap.compSubConstCLM ℝ (-p) f
  have a (f x) : T f x = f (x+p) := by simp [T]
  have b (d f x) : D d (T f) x = D d f (x+p) := by rw [D_ap, D_ap, funext (a f), fderiv_comp_add_right]
  have c (f g : F) := integral_add_right_eq_self (μ := volume) (fun x => f x*g x) p
  --> c : ∀ (f g : F), ∫ (x : Space), f (x + p) * g (x + p) = ∫ (x : Space), f x * g x
  exact ⟨T, a, fun f g => by simp [Bf_ap, K_ap, P_ap, a, b, c]⟩
def fv (v : ℕ) := ct fun i => pu (pid v i)
def zv (v f : ℕ) := Op (ok f) (ot f) (fv v f)
def vp (v : ℕ) := xz (vX v) (vZ v)
variable [F1] [F2]
lemma grE : Gr Bf n0 fun a => Lf (nL+a) := .of F2.gram.1 oG_eq
lemma besL (f) : ∑ i ∈ range nL, cL f i^2 ≤ P 1 f f := (Gr.of F2.gram.2.1 oS_eq).bes (P_sy 1) P1_nn f
lemma lt3 {c} (h : c < 3) : c < dz 3 := h.trans_le F2.fns.2.2.2.2.2.1
lemma posW {c} (h : c < dz 3) : Pos (cw c 0) := (F1.cls c h).2.2.2.2.2.2.1
lemma once (f) : P W0 f f ≤ th0*Bf f f-qf m1 Hm (zz f) := by
  obtain ⟨-, -, ns, -, t, -, cc⟩ := F2.fns
  --> ns : nS ≤ n0;  t : 0 < dr 1;  cc : ∀ c < 3, cw c 1 = cw c 0 ∧ cp c 3 = 0
  obtain ⟨x, hx⟩ := proj n0 (fun a => Lf (nL+a)) f
  --> x : ℕ → ℝ;  hx : ∀ i < n0, (Bf (Lf (nL + i))) (lc n0 x fun a => Lf (nL + a)) = (Bf (Lf (nL + i))) f
  have ap : AP W0 (ar_m 0+ar_m 1) n0 fun a => Lf (nL+a) := by
    have := ap_m fun c h => posW (lt3 h); simp only [add_assoc] at this; /-> this : (Gr Bf n0 fun f => fu (nU + (nL + f))) → AP (∑ c ∈ range 3, rb (cw c 0) (xz 0 (nz c))) (ar_m 0 + ar_m 1) n0 fun f => fu (nU + (nL + f)) -/ exact this grE
  have a := ap (f-lc n0 x fun a => Lf (nL+a)) fun i h => by rw [map_sub, hx i h, sub_self]
  --> a : ((P W0) (f - lc n0 x fun a => Lf (nL + a))) (f - lc n0 x fun a => Lf (nL + a)) ≤ (ar_m 0 + ar_m 1) * (Bf (f - lc n0 x fun a => Lf (nL + a))) (f - lc n0 x fun a => Lf (nL + a))
  rw [pyth hx] at a
  --> a : … ≤ (ar_m 0 + ar_m 1) * ((Bf f) f - (Bf (lc n0 x fun i => Lf (nL + i))) (lc n0 x fun i => Lf (nL + i)))
  have g := lc_q Bf n0 x fun a => Lf (nL+a); have w := lc_q (P W0) n0 x fun a => Lf (nL+a)
  --> g : (Bf (lc n0 x fun a => Lf (nL + a))) (lc n0 x fun a => Lf (nL + a)) = qf n0 (fun i j => (Bf (Lf (nL + i))) (Lf (nL + j))) x
  --> w : ((P W0) (lc n0 x fun a => Lf (nL + a))) (lc n0 x fun a => Lf (nL + a)) = qf n0 (fun i j => ((P W0) (Lf (nL + i))) (Lf (nL + j))) x
  have r (i) : dot n0 x (fun j => if i < nL then oS i (nL+j) else oG (i-nL) j) = zz (lc n0 x fun a => Lf (nL+a)) i := by
    rw [zz, lc_r, zf]; split_ifs with h; simp only [oS_eq]; /-> h : ¬i < nL  ⊢ (dot n0 x fun j => oG (i - nL) j) = dot n0 x fun i_1 => ((P 1) ((Op kB kT) (Lf i))) (Lf (nL + i_1)) -/ simp only [oG_eq, OpB, Nat.add_sub_cancel' (not_lt.1 h)]
  have r1 (i) (h : i < n0) : dot n0 x (oG i) = zz f (nL+i) := by rw [zz_e, ← hx i h, lc_r]; /-> ⊢ dot n0 x (oG i) = dot n0 x fun i_1 => (Bf (Lf (nL + i))) (Lf (nL + i_1)) -/ simp only [← oG_eq]
  simp only [← oG_eq, ← oW_eq] at g w
  --> g : (Bf (lc n0 x fun a => Lf (nL + a))) (lc n0 x fun a => Lf (nL + a)) = qf n0 (fun i j => oG i j) x
  --> w : ((P W0) (lc n0 x fun a => Lf (nL + a))) (lc n0 x fun a => Lf (nL + a)) = qf n0 (fun i j => oW i j) x
  generalize lc n0 x _ = u at *
  --> u : F;  hx : ∀ i < n0, (Bf (Lf (nL + i))) u = (Bf (Lf (nL + i))) f
  --> a : ((P W0) (f - u)) (f - u) ≤ (ar_m 0 + ar_m 1) * ((Bf f) f - (Bf u) u)
  --> r : ∀ (i : ℕ), (dot n0 x fun j => if i < nL then oS i (nL + j) else oG (i - nL) j) = zz u i
  --> g : (Bf u) u = qf n0 (fun i j => oG i j) x;  w : ((P W0) u) u = qf n0 (fun i j => oW i j) x
  have Y (c) (h : c < 3) := bes1 (n := m0) (N := fun i j => oN i j c) (T := fun i j => oDat i j c) (F2.odom c h) (fun i _ j _ => oN_eq i j c) (besw (lt3 h) (RN c) ((1+dr 1) • u-dr 1 • f))
  --> Y : ∀ c < 3, ∃ y, (∀ i < m0, (dot m0 y fun j => oDat i j c) = ((P 1) (zf i)) ((1 + dr 1) • u - dr 1 • f)) ∧ qf m0 (fun i j => oDat i j c) y ≤ ((P (rb (cw c 1) (RN c))) ((1 + dr 1) • u - dr 1 • f)) ((1 + dr 1) • u - dr 1 • f)
  choose! y y1 y2 using Y
  --> y : ℕ → ℕ → ℝ
  --> y1 : ∀ c < 3, ∀ i < m0, (dot m0 (y c) fun j => oDat i j c) = ((P 1) (zf i)) ((1 + dr 1) • u - dr 1 • f)
  --> y2 : ∀ c < 3, qf m0 (fun i j => oDat i j c) (y c) ≤ ((P (rb (cw c 1) (RN c))) ((1 + dr 1) • u - dr 1 • f)) ((1 + dr 1) • u - dr 1 • f)
  have p := penW oA oB owt (fun i r => by rw [oB]) F2.osup F2.once (cat m0 (zz f) (cat n0 x (cat m0 (y 0) (cat m0 (y 1) (y 2))))) fun k => by
    --> k : ℕ  ⊢ (dot on (cat m0 (zz f) (cat n0 x (cat m0 (y 0) (cat m0 (y 1) (y 2))))) fun i => oA i k) = 0
    unfold oA Numerics.«on»; generalize Numerics.«rw» 0 k = c; generalize Numerics.«rw» 1 k = i; split_ifs with h h'
    --> c i : ℕ;  h : c < 3 ∧ i < m0  ⊢ (dot (m0 + (n0 + (m0 + (m0 + m0)))) … fun i_1 => oA2 c i i_1) = 0
    · change dot _ _ (cat m0 (fun j => dl i j (dr 1)) (cat n0 (fun j => -(1+dr 1)*if i < nL then oS i (nL+j) else oG (i-nL) j) (cat m0 (fun j => if c = 0 then oDat i j c else 0) (cat m0 (fun j => if c = 1 then oDat i j c else 0) fun j => if c = 2 then oDat i j c else 0)))) = 0
      --> ⊢ dot (m0 + (n0 + (m0 + (m0 + m0)))) … (cat m0 (fun j => dl i j (dr 1)) (cat n0 (fun j => -(1 + dr 1) * if i < nL then oS i (nL + j) else oG (i - nL) j) (cat m0 (fun j => if c = 0 then oDat i j c else 0) (cat m0 (fun j => if c = 1 then oDat i j c else 0) fun j => if c = 2 then oDat i j c else 0)))) = 0
      have := y1 c h.1 i h.2; simp only [map_sub, map_smul, smul_eq_mul] at this
      --> this : (dot m0 (y c) fun j => oDat i j c) = (1 + dr 1) * ((P 1) (zf i)) u - dr 1 * ((P 1) (zf i)) f
      simp only [dot_cat, dot_dl h.2, dot_mul, r, zz]; obtain ⟨h, -⟩ := h; /-> h : c < 3  ⊢ ((P 1) (zf i)) f * dr 1 + (-(1 + dr 1) * ((P 1) (zf i)) u + ((dot m0 (y 0) fun j => if c = 0 then oDat i j c else 0) + ((dot m0 (y 1) fun j => if c = 1 then oDat i j c else 0) + dot m0 (y 2) …))) = 0 -/ interval_cases c <;> simp [dot_z, this] <;> ring
    --> c i : ℕ;  h : ¬(c < 3 ∧ i < m0);  h' : i < n0
    --> ⊢ (dot (m0 + (n0 + (m0 + (m0 + m0)))) … fun i_1 => oA1 i i_1) = 0
    · change dot _ _ (cat m0 (fun j => dl (nL+i) j (-1)) (cat n0 (oG i) fun _ => 0)) = 0
      --> ⊢ dot (m0 + (n0 + (m0 + (m0 + m0)))) … (cat m0 (fun j => dl (nL + i) j (-1)) (cat n0 (oG i) fun x => 0)) = 0
      simp [dot_cat, dot_dl (show nL+i < m0 from Nat.add_lt_add_left h' _), r1 i h', dot_z]
    --> c i : ℕ;  h : ¬(c < 3 ∧ i < m0);  h' : ¬i < n0
    --> ⊢ (dot (m0 + (n0 + (m0 + (m0 + m0)))) … fun i => 0) = 0
    · exact dot_z ..
  --> p : 0 ≤ qf on oQ (cat m0 (zz f) (cat n0 x (cat m0 (y 0) (cat m0 (y 1) (y 2)))))
  change 0 ≤ qf (m0+(n0+(m0+(m0+m0)))) (bd m0 (fun i j => -if i < m1 ∧ j < m1 then Hm i j else 0) (bd n0 (fun i j => th0*oG i j-(1+1/dr 1)*oW i j) (bd m0 (fun i j => oDat i j 0/dr 1) (bd m0 (fun i j => oDat i j 1/dr 1) fun i j => oDat i j 2/dr 1)))) _ at p
  --> p : 0 ≤ qf (m0 + (n0 + (m0 + (m0 + m0)))) (bd m0 (fun i j => -if i < m1 ∧ j < m1 then Hm i j else 0) (bd n0 (fun i j => th0 * oG i j - (1 + 1 / dr 1) * oW i j) (bd m0 (fun i j => oDat i j 0 / dr 1) (bd m0 (fun i j => oDat i j 1 / dr 1) fun i j => oDat i j 2 / dr 1)))) …
  simp only [qf_bd, qf_neg, qf_div, qf_sub, qf_mul, qf_sm (show m1 ≤ m0 from Nat.add_le_add_left ns _)] at p
  --> p : 0 ≤ -qf m1 Hm (zz f) + (th0 * qf n0 oG x - (1 + 1 / dr 1) * qf n0 oW x + (qf m0 (fun i j => oDat i j 0) (y 0) / dr 1 + (qf m0 (fun i j => oDat i j 1) (y 1) / dr 1 + qf m0 (fun i j => oDat i j 2) (y 2) / dr 1)))
  have s := split (P W0) t f u
  --> s : ((P W0) f) f = (1 + 1 / dr 1) * ((P W0) u) u + (1 + dr 1) * ((P W0) (f - u)) (f - u) - ((P W0) ((1 + dr 1) • u - dr 1 • f)) ((1 + dr 1) • u - dr 1 • f) / dr 1
  have l (c h) := div_le_div_of_nonneg_right ((cc c h).1 ▸ y2 c h) t.le
  --> l : ∀ c < 3, qf m0 (fun i j => oDat i j c) (y c) / dr 1 ≤ ((P (rb (cw c 0) (RN c))) ((1 + dr 1) • u - dr 1 • f)) ((1 + dr 1) • u - dr 1 • f) / dr 1
  generalize (1+dr 1) • u-dr 1 • f = v at *
  --> v : F;  y1 : ∀ c < 3, ∀ i < m0, (dot m0 (y c) fun j => oDat i j c) = ((P 1) (zf i)) v
  --> y2 : ∀ c < 3, qf m0 (fun i j => oDat i j c) (y c) ≤ ((P (rb (cw c 1) (RN c))) v) v
  --> s : ((P W0) f) f = (1 + 1 / dr 1) * ((P W0) u) u + (1 + dr 1) * ((P W0) (f - u)) (f - u) - ((P W0) v) v / dr 1
  --> l : ∀ c < 3, qf m0 (fun i j => oDat i j c) (y c) / dr 1 ≤ ((P (rb (cw c 0) (RN c))) v) v / dr 1
  rw [show P W0 v v = ∑ c ∈ range 3, P (rb (cw c 0) (RN c)) v v by simp [W0], sum_div, w] at s; simp only [sum_range_succ, sum_range_zero] at s
  --> s : ((P W0) f) f = (1 + 1 / dr 1) * qf n0 (fun i j => oW i j) x + … - (0 + ((P (rb (cw 0 0) (RN 0))) v) v / dr 1 + ((P (rb (cw 1 0) (RN 1))) v) v / dr 1 + ((P (rb (cw 2 0) (RN 2))) v) v / dr 1)
  rw [g] at a; unfold th0 at *
  --> a : ((P W0) (f - u)) (f - u) ≤ (ar_m 0 + ar_m 1) * ((Bf f) f - qf n0 (fun i j => oG i j) x)
  --> p : 0 ≤ -qf m1 Hm (zz f) + ((1 + dr 1) * (ar_m 0 + ar_m 1) * qf n0 oG x - (1 + 1 / dr 1) * qf n0 oW x + …)
  --> ⊢ ((P W0) f) f ≤ (1 + dr 1) * (ar_m 0 + ar_m 1) * (Bf f) f - qf m1 Hm (zz f)
  linarith [l 0 (by omega), l 1 (by omega), l 2 (by omega), mul_le_mul_of_nonneg_left a (show 0 ≤ 1+dr 1 by linarith)]
lemma fv_L (v) {i} (h : i < m1) : fv v (nU+i) = Lf i := by
  unfold fv Lf fu ct lc; refine sum_congr rfl fun k hk => ?_
  --> k : ℕ;  hk : k ∈ range (fn (nU + i))
  --> ⊢ (fun k => fc (fo (nU + i) + k)) k • (fun k => (fun i => pu (pid v i)) (fi (fo (nU + i) + k))) k = (fun k => fc (fo (nU + i) + k)) k • (fun k => pu (fi (fo (nU + i) + k))) k
  have := F2.fns.2.1 i (h.trans_le (Nat.add_le_add_left F2.fns.2.2.1 _)) k (mem_range.1 hk); /-> this : nU ≤ fi (fo (nU + i) + k) -/ simp only [pid, if_neg this.not_gt]
lemma zv_ct (v) {f} (h : f < mc) : ct (fun i => Op (ok i) (ot i) (pu (pid v i))) f = zv v f := by
  simp only [zv, fv, ct, lc, map_sum, map_smul]; refine sum_congr rfl fun k hk => ?_; rw [mem_range] at hk
  --> k : ℕ;  hk : k < fn f
  --> ⊢ fc (fo f + k) • (Op (ok (fi (fo f + k))) (ot (fi (fo f + k)))) (pu (pid v (fi (fo f + k)))) = fc (fo f + k) • (Op (ok f) (ot f)) (pu (pid v (fi (fo f + k))))
  rcases lt_or_ge f nU with l | l
  --> l : f < nU
  · obtain ⟨a, b, _⟩ := F2.fns.1 f l; obtain rfl : k = 0 := by omega
    --> a : fn f = 1;  b : fi (fo f) = f
    --> right✝ : 0 < fc (fo f) ∧ ∀ k < fn (nU + nL + n0 + f), fi (fo (nU + nL + n0 + f) + k) < nU
    --> ⊢ fc (fo f + 0) • (Op (ok (fi (fo f + 0))) (ot (fi (fo f + 0)))) (pu (pid v (fi (fo f + 0)))) = fc (fo f + 0) • (Op (ok f) (ot f)) (pu (pid v (fi (fo f + 0))))
    simp [b]
  --> l : nU ≤ f
  obtain ⟨i, rfl⟩ := Nat.exists_eq_add_of_le l
  --> i : ℕ;  h : nU + i < mc;  hk : k < fn (nU + i);  l : nU ≤ nU + i
  --> ⊢ fc (fo (nU + i) + k) • (Op (ok (fi (fo (nU + i) + k))) (ot (fi (fo (nU + i) + k)))) (pu (pid v (fi (fo (nU + i) + k)))) = fc (fo (nU + i) + k) • (Op (ok (nU + i)) (ot (nU + i))) (pu (pid v (fi (fo (nU + i) + k))))
  simp [ok, ot, (F2.fns.2.1 i (by unfold mc m0 at *; omega) k hk).not_gt]
lemma zv_P (v f g) : P 1 (zv v f) g = if f < nU then Bf (fv v f) g else P 1 (fv v f) g := by
  unfold zv ok ot; split_ifs; rw [OpB]; /-> h✝ : ¬f < nU  ⊢ ((P 1) ((Op 1 0) (fv v f))) g = ((P 1) (fv v f)) g -/ rw [Op1]
lemma vGf_eq (v f g) : vGf v f g = Bf (fv v f) (fv v g) := ct2 Bf (fun i j => iG_eq (pid v i) (pid v j)) _ _
lemma spl (i) : i < nU ∨ ∃ j, i = nU+j := (lt_or_ge i nU).imp_right Nat.exists_eq_add_of_le
lemma xi_add (a) : xi (nU+a) = nU+(nL+a) := by simp [xi]; /-> ⊢ nU + a + nL = nU + (nL + a) -/ omega
lemma fv_c (v) {i} (h : nU+i < mc) : fv v (nU+i) = Lf i := fv_L v (by unfold mc m1 at *; /-> h : nU + i < nU + nL  ⊢ i < nL + nS -/ omega)
lemma fv_x (v) {i} (h : nU+i < mx1) : fv v (xi (nU+i)) = Lf (nL+i) := xi_add i ▸ fv_L v (by unfold mx1 m1 at *; /-> h : nU + i < nU + nS  ⊢ nL + i < nL + nS -/ omega)
lemma vSS_eq (v f) (hf : f < mc) (g) (hg : g < mc) : vSS v f g = P 1 (zv v f) (zv v g) := by
  obtain a | ⟨i, rfl⟩ := spl f <;> obtain b | ⟨j, rfl⟩ := spl g
  --> a : f < nU;  b : g < nU
  · simp only [vSS, zv, ok, ot, a, b, if_true]
    --> ⊢ ∑ ki ∈ range (fn f), fc (fo f + ki) * ∑ kj ∈ range (fn g), fc (fo g + kj) * tB (pid v (fi (fo f + ki))) (pid v (fi (fo g + kj))) 0 0 0 kB kT kB kT = ((P 1) ((Op kB kT) (fv v f))) ((Op kB kT) (fv v g))
    exact ct2 ((P 1).compl₁₂ (Op kB kT) (Op kB kT)) (m := fun i j => tB (pid v i) (pid v j) 0 0 0 kB kT kB kT) (fun i j => by rw [tB_eq _ _ _ le_rfl, gb0]; rfl) _ _
  --> a : f < nU;  j : ℕ;  hg : nU + j < mc  ⊢ vSS v f (nU + j) = ((P 1) (zv v f)) (zv v (nU + j))
  · simp [vSS, zv, ok, ot, a, vGf_eq, OpB, Op1]
  --> i : ℕ;  hf : nU + i < mc;  b : g < nU  ⊢ vSS v (nU + i) g = ((P 1) (zv v (nU + i))) (zv v g)
  · rw [P_sy]; /-> ⊢ vSS v (nU + i) g = ((P 1) (zv v g)) (zv v (nU + i)) -/ simp [vSS, zv, ok, ot, b, vGf_eq, OpB, Op1]
  --> i : ℕ;  hf : nU + i < mc;  j : ℕ;  hg : nU + j < mc
  --> ⊢ vSS v (nU + i) (nU + j) = ((P 1) (zv v (nU + i))) (zv v (nU + j))
  · simp [vSS, zv, ok, ot, oS_eq, Op1, fv_c v hf, fv_c v hg]
lemma apv {v} (hv : v < nv) : AP (rb 2 (vp v)) (ar_p 0+ar_p 1) nU (fv v) := fun f hf => by
  --> ⊢ ((P (rb 2 (vp v))) f) f ≤ (ar_p 0 + ar_p 1) * (Bf f) f
  obtain ⟨T, a, b⟩ := trans_F (vp v)
  --> T : F → F;  a : ∀ (f : F) (x : Space), (T f) x = f (x + vp v)
  --> b : ∀ (f g : F), (Bf (T f)) (T g) = (Bf f) g
  have := ap_p (fun _ _ => F2.pcl.2) (.of F2.gram.2.2 fun _ _ => ct2 Bf iG_eq _ _) (T f) fun i hi => by
    --> i : ℕ;  hi : i < nU  ⊢ (Bf ((fun f => fu (nU + nL + n0 + f)) i)) (T f) = 0
    simp only [fu, ct]; rw [lc_l, dot_cg (b := fun _ => 0), dot_z]; intro k hk
    --> k : ℕ;  hk : k < fn (nU + nL + n0 + i)  ⊢ (Bf (pu (fi (fo (nU + nL + n0 + i) + k)))) (T f) = 0
    have hj := (F2.fns.1 i hi).2.2.2 k hk; generalize fi _ = j at hj
    --> j : ℕ;  hj : j < nU  ⊢ (Bf (pu j)) (T f) = 0
    obtain ⟨c, d, e, _⟩ := F2.fns.1 j hj
    --> c : fn j = 1;  d : fi (fo j) = j;  e : 0 < fc (fo j)
    --> right✝ : ∀ k < fn (nU + nL + n0 + j), fi (fo (nU + nL + n0 + j) + k) < nU
    obtain ⟨p, q⟩ := (F2.vprim v hv).2.2.2.2 j hj
    --> p : pa (pid v j) = pa j
    --> q : ∀ d < 3, pn (pid v j) d = pn j d ∧ pc (pid v j) d = pc j d + if d = 0 then vX v else if d = 1 then 0 else vZ v
    have : pu j = T (pu (pid v j)) := by
      ext x; rw [a, pu_ap, pu_ap]; refine prod_congr rfl fun d _ => ?_
      --> x : Space;  d : Fin 3;  x✝ : d ∈ univ
      --> ⊢ hh (pa j) (pc j ↑d) (pn j ↑d) (x.ofLp d) = hh (pa (pid v j)) (pc (pid v j) ↑d) (pn (pid v j) ↑d) ((x + vp v).ofLp d)
      rw [p, (q d d.2).1, (q d d.2).2]; /-> ⊢ … = hh (pa j) (pc j ↑d + if ↑d = 0 then vX v else if ↑d = 1 then 0 else vZ v) (pn j ↑d) ((x + vp v).ofLp d) -/ fin_cases d <;> simp [hh, vp, xz]
    rw [this, b]; /-> ⊢ (Bf (pu (pid v j))) f = 0 -/ simpa [fv, ct, lc, c, d, e.ne'] using hf j hj
  --> this : ((P (∑ c ∈ range 1, rb 2 (xz 0 0.0))) (T f)) (T f) ≤ (ar_p 0 + ar_p 1) * (Bf (T f)) (T f)
  rw [b] at this; refine le_trans (le_of_eq ?_) this
  --> this : ((P (∑ c ∈ range 1, rb 2 (xz 0 0.0))) (T f)) (T f) ≤ (ar_p 0 + ar_p 1) * (Bf f) f
  --> ⊢ ((P (rb 2 (vp v))) f) f = ((P (∑ c ∈ range 1, rb 2 (xz 0 0.0))) (T f)) (T f)
  rw [P_ap, P_ap, ← integral_add_right_eq_self _ (vp v), show xz 0 0.0 = 0 by ext d; fin_cases d <;> norm_num [xz]]; /-> ⊢ ∫ (x : Space), (rb 2 (vp v)) (x + vp v) * f (x + vp v) * f (x + vp v) ∂volume = ∫ (x : Space), (∑ c ∈ range 1, rb 2 0) x * (T f) x * (T f) x -/ simp [rb_ap, a]
lemma posW1 {c} (h : c < dz 3) (k : 4 ≤ c) : Pos (cw c 1) := fun i hi => by
  --> ⊢ 0 ≤ rc (cw c 1) i
  obtain ⟨-, -, -, -, -, -, -, -, -, -, -, a, b, -⟩ := (F2.pcl.1 c h).resolve_left k.not_gt
  --> a : rn (cw c 1) = rn (cw c 0)
  --> b : ∀ k < rn (cw c 0), ra (cw c 1) k = ra (cw c 0) k ∧ rc (cw c 0) k * rexp (ra (cw c 0) k * cp c 9) ≤ rc (cw c 1) k
  rw [a] at hi; /-> hi : i < rn (cw c 0) -/ exact (mul_nonneg (posW h i hi) (exp_pos _).le).trans (b i hi).2
set_option maxHeartbeats 1000000 in
lemma I1_P (i j g h X Z x y z x' y' z') : P (gb g h (xz X Z)) (pu' i x y z) (pu' j x' y' z') =
    I1 (pa i) (pc i 0) (pa j) (pc j 0) g X (pn i 0+x) (pn j 0+x') * I1 (pa i) (pc i 1) (pa j) (pc j 1) g 0 (pn i 1+y) (pn j 1+y') * I1 (pa i) (pc i 2) (pa j) (pc j 2) g Z (pn i 2+z) (pn j 2+z') := by
  rw [P_pu]; symm
  --> ⊢ … = pre i j g X Z * (J1 (pa i) (pc i 0) (pa j) (pc j 0) g X (pn i 0 + x) (pn j 0 + x') * J1 (pa i) (pc i 1) (pa j) (pc j 1) g 0 (pn i 1 + y) (pn j 1 + y') * J1 (pa i) (pc i 2) (pa j) (pc j 2) g Z (pn i 2 + z) (pn j 2 + z'))
  have (s a b c d x y z : ℝ) (h : a+b+c = d) : s*exp a*x*(s*exp b*y)*(s*exp c*z) = s^3*exp d*(x*y*z) := by rw [← h, exp_add, exp_add]; /-> ⊢ s * rexp a * x * (s * rexp b * y) * (s * rexp c * z) = s ^ 3 * (rexp a * rexp b * rexp c) * (x * y * z) -/ ring
  refine this _ _ _ _ _ _ _ _ ?_; simp only [mu, pq]; generalize pa i+pa j+_ = p; /-> p : ℝ  ⊢ (long) -/ ring
lemma fastv {v} (hv : v < nv) {i j} (hi : i < nP) (hj : j < nP) : vO1 v i j = vO0 v i j ∧ vW1 v i j = vW0 v i j := by
  obtain ⟨c1, c3, -, -, pp⟩ := F2.vprim v hv
  --> c1 : vc v < dz 3;  c3 : 4 ≤ vc v
  --> pp : ∀ i < nU, pa (pid v i) = pa i ∧ ∀ d < 3, pn (pid v i) d = pn i d ∧ pc (pid v i) d = pc i d + if d = 0 then vX v else if d = 1 then 0 else vZ v
  obtain ⟨ek, -, -, -, -, -, -, g1, -⟩ := (F2.pcl.1 _ c1).resolve_left c3.not_gt
  --> ek : ∀ e < 2, ∀ k < rn (cw (vc v) (1 + e)), ra 3 (Numerics.ek (cw (vc v) (1 + e)) k) = ra (cw (vc v) (1 + e)) k
  --> g1 : rn (cw (vc v) 3) = 1
  have C (i) (h : i < nP) := F2.clas.1 i h
  --> C : ∀ i < nP, ∀ d < 3, pa (rp d (cl d i)) = pa i ∧ pc (rp d (cl d i)) d = pc i d ∧ pn (rp d (cl d i)) d = pn i d
  unfold vO1 vW1; by_cases a : i < nU; /-> a : i < nU  ⊢ (if i < nU then vO0 v i j else if j < nU then mxB v i j (cw (vc v) 2) else vO0 v i j) = vO0 v i j ∧ (if i < nU then vW0 v i j else ((1 + 1 / cp (vc v) 10) * if j < nU then mxS v i j (cw (vc v) 1) else fS v i j (cw (vc v) 1)) + (1 + cp (vc v) 11) * if j < nU then iK (pid v i) (pid v j) (cw (vc v) 3) (vX v) (vZ v) else stK v i j) = vW0 v i j -/ simp only [a, if_true, and_self]
  --> a : ¬i < nU
  --> ⊢ (if i < nU then vO0 v i j else if j < nU then mxB v i j (cw (vc v) 2) else vO0 v i j) = vO0 v i j ∧ (if i < nU then vW0 v i j else ((1 + 1 / cp (vc v) 10) * if j < nU then mxS v i j (cw (vc v) 1) else fS v i j (cw (vc v) 1)) + (1 + cp (vc v) 11) * if j < nU then iK (pid v i) (pid v j) (cw (vc v) 3) (vX v) (vZ v) else stK v i j) = vW0 v i j
  have pi : pid v i = i := if_neg a
  by_cases b : j < nU
  --> b : j < nU
  · have p := pp j b
    --> p : pa (pid v j) = pa j ∧ ∀ d < 3, pn (pid v j) d = pn j d ∧ pc (pid v j) d = pc j d + if d = 0 then vX v else if d = 1 then 0 else vZ v
    simp only [vO0, vW0, a, b, if_true, if_false, or_true, pi, ok, ot]; constructor
    --> ⊢ mxB v i j (cw (vc v) 2) = iB i (pid v j) (cw (vc v) 2) (vX v) (vZ v) 1 0 kB kT
    · unfold mxB iB; refine if_congr Iff.rfl rfl (dot_cg _ fun k hk => ?_)
      --> k : ℕ;  hk : k < rn (cw (vc v) 2)  ⊢ (long)
      have e : ra 3 (Numerics.ek (cw (vc v) 2) k) = ra (cw (vc v) 2) k := ek 1 (by omega) k hk
      rw [tB_eq _ _ _ (ra_nn ..)]
      simp only [Op_pu, map_sub, map_add, map_smul, LinearMap.sub_apply, LinearMap.add_apply, LinearMap.smul_apply, smul_eq_mul, I1_P]
      simp only [TMx, TMy, TMz, I4, e, C i hi, p, Nat.reduceLT, Nat.reduceMul, Nat.reduceEqDiff, if_true, if_false, one_ne_zero, vX, vZ, OfNat.ofNat_ne_zero]; ring
    --> ⊢ (1 + 1 / cp (vc v) 10) * mxS v i j (cw (vc v) 1) + (1 + cp (vc v) 11) * iK i (pid v j) (cw (vc v) 3) (vX v) (vZ v) = (1 + 1 / cp (vc v) 10) * iS i (pid v j) (cw (vc v) 1) (vX v) (vZ v) + (1 + cp (vc v) 11) * iK i (pid v j) (cw (vc v) 3) (vX v) (vZ v)
    · congr 2; unfold mxS iS; refine if_congr Iff.rfl rfl (dot_cg _ fun k hk => ?_)
      --> k : ℕ;  hk : k < rn (cw (vc v) 1)
      --> ⊢ TMx (vi v 0) (cl 0 i) j (Numerics.ek (cw (vc v) 1) k) 0 * TMy (cl 1 i) j (Numerics.ek (cw (vc v) 1) k) 0 * TMz (vi v 1) (cl 2 i) j (Numerics.ek (cw (vc v) 1) k) 0 = tS i (pid v j) (ra (cw (vc v) 1) k) (vX v) (vZ v)
      have e : ra 3 (Numerics.ek (cw (vc v) 1) k) = ra (cw (vc v) 1) k := ek 0 (by omega) k hk
      rw [tS_eq _ _ _ (ra_nn ..)]
      --> ⊢ … = ((P (gb (ra (cw (vc v) 1) k) ⋯ (xz (vX v) (vZ v)))) (pu i)) (pu (pid v j))
      simp only [pu, I1_P, TMx, TMy, TMz, I4, e, C i hi, p, Nat.reduceLT, Nat.reduceMul, Nat.reduceEqDiff, if_true, if_false, one_ne_zero, vX, vZ, OfNat.ofNat_ne_zero]
  --> b : ¬j < nU
  · simp only [vW0, a, b, if_false, or_self, pi, show pid v j = j from if_neg b, true_and]
    --> ⊢ (1 + 1 / cp (vc v) 10) * fS v i j (cw (vc v) 1) + (1 + cp (vc v) 11) * stK v i j = (1 + 1 / cp (vc v) 10) * fS v i j (cw (vc v) 1) + (1 + cp (vc v) 11) * iK i j (cw (vc v) 3) (vX v) (vZ v)
    congr 2; unfold stK iK; refine if_congr Iff.rfl rfl ?_
    rw [g1, sum_range_one, tK_eq _ _ _ (ra_nn ..)]
    simp only [K_ap, Fin.sum_univ_three, pu, pu_D, I1_P, TKx, TKy, TKz, I4, C i hi, C j hj, Nat.reduceLT, Nat.sub_add_cancel c3, add_zero, zero_add, vX, vZ]; ring
set_option maxHeartbeats 1000000 in
lemma vertex {v} (hv : v < nv) (f) : P (rb (cw (vc v) 1) (vp v)) f f+K (rb (cw (vc v) 3) (vp v)) f f+P W0 f f ≤
    Bf f f+vk v*P 1 f f+qf nM (km (vi v 3)) (cL f)+qf mc (FF v) fun i => P 1 (zv v i) f := by
  obtain ⟨c1, c3, -, dk, -⟩ := F2.vprim v hv
  --> c1 : vc v < dz 3;  c3 : 4 ≤ vc v;  dk : 0 ≤ vk v
  obtain ⟨ek, t1, t2, sc, th, -, -, g1, -, -, g2, -, -, en, et⟩ := (F2.pcl.1 _ c1).resolve_left c3.not_gt
  --> ek : ∀ e < 2, ∀ k < rn (cw (vc v) (1 + e)), ra 3 (Numerics.ek (cw (vc v) (1 + e)) k) = ra (cw (vc v) (1 + e)) k
  --> t1 : 0 < cp (vc v) 10;  t2 : 0 < cp (vc v) 11;  sc : 0 ≤ cp (vc v) 12;  th : th0 + thp (vc v) ≤ 1
  --> g1 : rn (cw (vc v) 3) = 1
  --> g2 : cp (vc v) 7 / 2 * rexp (cp (vc v) 6 * cp (vc v) 9) ≤ rc (cw (vc v) 3) 0
  --> en : ∀ i < 10000, rv (cw (vc v) 1) ((↑i / 200) ^ 2) ≤ cp (vc v) 12 * rv 2 ((↑(i + 1) / 200) ^ 2)
  --> et : rv (cw (vc v) 1) 2500 ≤ cp (vc v) 12 * rt 2 2500
  have fs (e) (he : e < 2) (i j) (hi : i < nP) (hj : j < nP) (h : ¬(i < nU ∨ j < nU)) : fS v i j (cw (vc v) (1+e)) = iS (pid v i) (pid v j) (cw (vc v) (1+e)) (vX v) (vZ v) := by
    rw [not_or] at h; simp only [pid, h, if_false, fS, iS]; congr 1; refine dot_cg _ fun k hk => ?_
    --> h : ¬i < nU ∧ ¬j < nU;  k : ℕ;  hk : k < rn (cw (vc v) (1 + e))
    --> ⊢ Tx (vi v 0) (cl 0 i) (cl 0 j) (Numerics.ek (cw (vc v) (1 + e)) k) * Ty (cl 1 i) (cl 1 j) (Numerics.ek (cw (vc v) (1 + e)) k) * Tz (vi v 1) (cl 2 i) (cl 2 j) (Numerics.ek (cw (vc v) (1 + e)) k) = tS i j (ra (cw (vc v) (1 + e)) k) (vX v) (vZ v)
    have C (i) (h : i < nP) := F2.clas.1 i h
    --> C : ∀ i < nP, ∀ d < 3, pa (rp d (cl d i)) = pa i ∧ pc (rp d (cl d i)) d = pc i d ∧ pn (rp d (cl d i)) d = pn i d
    simp only [Tx, Ty, Tz, I2, ek e he k hk, C i hi, C j hj, Nat.reduceLT]
    --> ⊢ I1 (pa i) (pc i 0) (pa j) (pc j 0) (ra (cw (vc v) (1 + e)) k) (gr 0 (vi v 0)) (pn i 0) (pn j 0) * I1 (pa i) (pc i 1) (pa j) (pc j 1) (ra (cw (vc v) (1 + e)) k) 0 (pn i 1) (pn j 1) * I1 (pa i) (pc i 2) (pa j) (pc j 2) (ra (cw (vc v) (1 + e)) k) (gr 2 (vi v 1)) (pn i 2) (pn j 2) = …
    rw [tS_eq _ _ _ (ra_nn ..)]; refine Eq.trans ?_ (P_pu i j _ _ _ _ 0 0 0 0 0 0).symm
    --> ⊢ … = pre i j (ra (cw (vc v) (1 + e)) k) (vX v) (vZ v) * (J1 (pa i) (pc i 0) (pa j) (pc j 0) (ra (cw (vc v) (1 + e)) k) (vX v) (pn i 0 + 0) (pn j 0 + 0) * J1 (pa i) (pc i 1) (pa j) (pc j 1) (ra (cw (vc v) (1 + e)) k) 0 (pn i 1 + 0) (pn j 1 + 0) * J1 (pa i) (pc i 2) (pa j) (pc j 2) (ra (cw (vc v) (1 + e)) k) (vZ v) (pn i 2 + 0) (pn j 2 + 0))
    have (s a b c d x y z : ℝ) (h : a+b+c = d) : s*exp a*x*(s*exp b*y)*(s*exp c*z) = s^3*exp d*(x*y*z) := by rw [← h, exp_add, exp_add]; ring
    refine this _ _ _ _ _ _ _ _ ?_; simp only [mu, pq, vX, vZ]; generalize pa i+pa j+_ = p; ring
  have cg {m m' : ℕ → ℕ → ℝ} (h : ∀ i < nP, ∀ j < nP, m i j = m' i j) {f g} (hf : f < mc+nS) (hg : g < mc+nS) : c2 m f g = c2 m' f g :=
    dot_cg _ fun k hk => dot_cg _ fun l hl => h _ (F2.clas.2 f hf k hk) _ (F2.clas.2 g hg l hl)
  set W := P (rb (cw (vc v) 1) (vp v)) with hW; set G := K (rb (cw (vc v) 3) (vp v)) with hG
  --> ⊢ (W f) f + (G f) f + ((P W0) f) f ≤ …
  have hN (i) (hi : i < mc) (j) (hj : j < mc) : vN v i j = P (rb (cw (vc v) 2) (vp v)) (zv v i) (zv v j)+dl i j 0.0000000001 := by
    rw [vN, ← zv_ct v hi, ← zv_ct v hj, ← ct2 _ fun _ _ => rfl]; congr 1
    --> ⊢ ∑ ki ∈ range (fn i), fc (fo i + ki) * vOh v j (fi (fo i + ki)) = c2 (fun x x_1 => ((P (rb (cw (vc v) 2) (vp v))) ((Op (ok x) (ot x)) (pu (pid v x)))) ((Op (ok x_1) (ot x_1)) (pu (pid v x_1)))) i j
    refine cg (m := fun i j => vP v (max i j) (min i j)) (fun a ha b hb => ?_) (by omega) (by omega)
    --> a : ℕ;  ha : a < nP;  b : ℕ;  hb : b < nP
    --> ⊢ vP v (max a b) (min a b) = ((P (rb (cw (vc v) 2) (vp v))) ((Op (ok a) (ot a)) (pu (pid v a)))) ((Op (ok b) (ot b)) (pu (pid v b)))
    rw [vP, if_pos min_le_max, ← mxmn (fun i j => P _ (Op (ok i) (ot i) (pu (pid v i))) (Op (ok j) (ot j) (pu (pid v j)))) fun _ _ => P_sy .., (fastv hv (by omega) (by omega)).1, vO0]
    --> ⊢ (if max a b < nU ∨ min a b < nU then iB (pid v (max a b)) (pid v (min a b)) (cw (vc v) 2) (vX v) (vZ v) (ok (max a b)) (ot (max a b)) (ok (min a b)) (ot (min a b)) else fS v (max a b) (min a b) (cw (vc v) 2)) = ((P (rb (cw (vc v) 2) (vp v))) ((Op (ok (max a b)) (ot (max a b))) (pu (pid v (max a b))))) ((Op (ok (min a b)) (ot (min a b))) (pu (pid v (min a b))))
    split_ifs with h; /-> h : max a b < nU ∨ min a b < nU  ⊢ iB (pid v (max a b)) (pid v (min a b)) (cw (vc v) 2) (vX v) (vZ v) (ok (max a b)) (ot (max a b)) (ok (min a b)) (ot (min a b)) = ((P (rb (cw (vc v) 2) (vp v))) ((Op (ok (max a b)) (ot (max a b))) (pu (pid v (max a b))))) ((Op (ok (min a b)) (ot (min a b))) (pu (pid v (min a b)))) -/ exact iB_eq ..
    --> h : ¬(max a b < nU ∨ min a b < nU)
    --> ⊢ fS v (max a b) (min a b) (cw (vc v) 2) = ((P (rb (cw (vc v) 2) (vp v))) ((Op (ok (max a b)) (ot (max a b))) (pu (pid v (max a b))))) ((Op (ok (min a b)) (ot (min a b))) (pu (pid v (min a b))))
    rw [fs 1 (by omega) _ _ (by omega) (by omega) h, iS_eq]; rw [not_or] at h; simp only [ok, ot, h, if_false, Op1]; /-> h : ¬max a b < nU ∧ ¬min a b < nU  ⊢ ((P (rb (cw (vc v) (1 + 1)) (xz (vX v) (vZ v)))) (pu (pid v (max a b)))) (pu (pid v (min a b))) = ((P (rb (cw (vc v) 2) (vp v))) (pu (pid v (max a b)))) (pu (pid v (min a b))) -/ rfl
  let U : Fm := (1+1/cp (vc v) 10) • W+(1+cp (vc v) 11) • G
  have hU (i) (hi : i < mx1) (j) (hj : j < mx1) : vWx v i j = U (fv v (xi i)) (fv v (xi j)) := by
    rw [fv, ← ct2 _ fun _ _ => rfl]
    --> ⊢ vWx v i j = c2 (fun x x_1 => (U (pu (pid v x))) (pu (pid v x_1))) (xi i) (xi j)
    refine cg (m := fun i j => vP v (min i j) (max i j+1)) (fun a ha b hb => ?_) (by unfold xi mx1 mc at *; split_ifs <;> omega) (by unfold xi mx1 mc at *; /-> cg : ∀ {m m' : ℕ → ℕ → ℝ}, … → ∀ {f g : ℕ}, f < nU + nL + nS → g < nU + nL + nS → c2 m f g = c2 m' f g;  hN : ∀ i < nU + nL, ∀ j < nU + nL, vN v i j = ((P (rb (cw (vc v) 2) (vp v))) (zv v i)) (zv v j) + dl i j 1e-10;  hi : i < nU + nS;  hj : j < nU + nS  ⊢ (if j < nU then j else j + nL) < nU + nL + nS -/ split_ifs <;> omega)
    --> a : ℕ;  ha : a < nP;  b : ℕ;  hb : b < nP
    --> ⊢ vP v (min a b) (max a b + 1) = (U (pu (pid v a))) (pu (pid v b))
    rw [vP, if_neg (by omega), ← mxmn (fun i j => U (pu (pid v i)) (pu (pid v j))) fun i _ => by simp only [U, hW, hG, LinearMap.add_apply, LinearMap.smul_apply]; rw [P_sy, K_sy], Nat.add_sub_cancel, (fastv hv (by omega) (by omega)).2, vW0, iK_eq]
    --> ⊢ ((1 + 1 / cp (vc v) 10) * if max a b < nU ∨ min a b < nU then iS (pid v (max a b)) (pid v (min a b)) (cw (vc v) 1) (vX v) (vZ v) else fS v (max a b) (min a b) (cw (vc v) 1)) + (1 + cp (vc v) 11) * ((K (rb (cw (vc v) 3) (xz (vX v) (vZ v)))) (pu (pid v (max a b)))) (pu (pid v (min a b))) = (U (pu (pid v (max a b)))) (pu (pid v (min a b)))
    split_ifs with h; rw [iS_eq]; /-> h : max a b < nU ∨ min a b < nU  ⊢ (1 + 1 / cp (vc v) 10) * ((P (rb (cw (vc v) 1) (xz (vX v) (vZ v)))) (pu (pid v (max a b)))) (pu (pid v (min a b))) + … = … -/ rfl
    --> h : ¬(max a b < nU ∨ min a b < nU)  ⊢ (1 + 1 / cp (vc v) 10) * … + … = …
    rw [fs 0 (by omega) _ _ (by omega) (by omega) h, iS_eq]; /-> ⊢ (1 + 1 / cp (vc v) 10) * ((P (rb (cw (vc v) (1 + 0)) (xz (vX v) (vZ v)))) (pu (pid v (max a b)))) (pu (pid v (min a b))) + … = … -/ rfl
  have hB (i) (hi : i < mx1) (j) (hj : j < mx1) : vG v i j = Bf (fv v (xi i)) (fv v (xi j)) := by
    obtain a | ⟨i, rfl⟩ := spl i
    --> a : i < nU
    · simp only [vG, a, vGf_eq, if_true, show xi i = i from if_pos a]
    --> hi : nU + i < mx1  ⊢ vG v (nU + i) j = (Bf (fv v (xi (nU + i)))) (fv v (xi j))
    obtain a | ⟨j, rfl⟩ := spl j
    --> a : j < nU
    · simp only [vG, a, vGf_eq, if_true, show ¬ nU+i < nU by omega, if_false, show xi j = j from if_pos a]; /-> ⊢ (Bf (fv v j)) (fv v (xi (nU + i))) = (Bf (fv v (xi (nU + i)))) (fv v j) -/ exact Bf_sy _ _
    --> hj : nU + j < mx1  ⊢ vG v (nU + i) (nU + j) = (Bf (fv v (xi (nU + i)))) (fv v (xi (nU + j)))
    simp [vG, oG_eq, fv_x v hi, fv_x v hj]
  have hR (i) (hi : i < mc) (j) (hj : j < mx1) : vR v i j = P 1 (zv v i) (fv v (xi j)) := by
    rw [zv_P]; obtain a | ⟨i, rfl⟩ := spl i; /-> a : i < nU  ⊢ vR v i j = if i < nU then (Bf (fv v i)) (fv v (xi j)) else ((P 1) (fv v i)) (fv v (xi j)) -/ simp [vR, a, vGf_eq]
    --> hi : nU + i < mc
    --> ⊢ vR v (nU + i) j = if nU + i < nU then (Bf (fv v (nU + i))) (fv v (xi j)) else ((P 1) (fv v (nU + i))) (fv v (xi j))
    obtain a | ⟨j, rfl⟩ := spl j
    --> a : j < nU
    · rw [P_sy]; simp [vR, a, xi]; /-> ⊢ vSf v j (nU + i) = ((P 1) (fv v j)) (fv v (nU + i)) -/ exact ct2 (P 1) (fun i j => tS0 (pid v i) (pid v j)) _ _
    --> hj : nU + j < mx1
    --> ⊢ vR v (nU + i) (nU + j) = if nU + i < nU then (Bf (fv v (nU + i))) (fv v (xi (nU + j))) else ((P 1) (fv v (nU + i))) (fv v (xi (nU + j)))
    simp [vR, oS_eq, fv_c v hi, fv_x v hj]
  obtain ⟨x, hx⟩ := proj mx1 (fun a => fv v (xi a)) f
  --> x : ℕ → ℝ;  hx : ∀ i < mx1, (Bf (fv v (xi i))) (lc mx1 x fun a => fv v (xi a)) = (Bf (fv v (xi i))) f
  have py := pyth hx
  --> py : (Bf (f - lc mx1 x fun i => fv v (xi i))) (f - lc mx1 x fun i => fv v (xi i)) = (Bf f) f - (Bf (lc mx1 x fun i => fv v (xi i))) (lc mx1 x fun i => fv v (xi i))
  have q1 := (qf_cg x hU).trans (lc_q ..).symm; have q2 := (qf_cg x hB).trans (lc_q ..).symm
  --> q1 : qf mx1 (vWx v) x = (U (lc mx1 x fun i => fv v (xi i))) (lc mx1 x fun i => fv v (xi i))
  --> q2 : qf mx1 (vG v) x = (Bf (lc mx1 x fun i => fv v (xi i))) (lc mx1 x fun i => fv v (xi i))
  have r1 (i h) := ((dot_cg x (hB i h)).trans (lc_r ..).symm).trans (hx i h); have r2 (i h) := (dot_cg x (hR i h)).trans (lc_r ..).symm
  --> r1 : ∀ i < mx1, dot mx1 x (vG v i) = (Bf (fv v (xi i))) f
  --> r2 : ∀ i < mc, dot mx1 x (vR v i) = ((P 1) (zv v i)) (lc mx1 x fun i => fv v (xi i))
  generalize lc mx1 x _ = u at *
  --> u : F;  hx : ∀ i < mx1, (Bf (fv v (xi i))) u = (Bf (fv v (xi i))) f
  --> py : (Bf (f - u)) (f - u) = (Bf f) f - (Bf u) u;  q1 : qf mx1 (vWx v) x = (U u) u
  --> q2 : qf mx1 (vG v) x = (Bf u) u;  r2 : ∀ i < mc, dot mx1 x (vR v i) = ((P 1) (zv v i)) u
  obtain ⟨y, y1, y2⟩ := bes0 hN (besw c1 (vp v) ((1+cp (vc v) 10) • u-cp (vc v) 10 • f))
  --> y : ℕ → ℝ
  --> y1 : ∀ i < mc, dot mc y (vN v i) = ((P 1) (zv v i)) ((1 + cp (vc v) 10) • u - cp (vc v) 10 • f)
  --> y2 : qf mc (vN v) y ≤ ((P (rb (cw (vc v) 1) (vp v))) ((1 + cp (vc v) 10) • u - cp (vc v) 10 • f)) ((1 + cp (vc v) 10) • u - cp (vc v) 10 • f)
  let z := cat nU (fun i => Bf (fv v i) f) (zz f)
  have z1 (i) (h : i < mc) : z i = P 1 (zv v i) f := by
    rw [zv_P]; obtain a | ⟨i, rfl⟩ := spl i; simp [z, cat, a]; /-> h : nU + i < mc  ⊢ z (nU + i) = if nU + i < nU then (Bf (fv v (nU + i))) f else ((P 1) (fv v (nU + i))) f -/ simp [z, cat, fv_c v h, zz_L f (Nat.lt_of_add_lt_add_left h), cL]
  have z2 (i) (h : i < mx1) : z (xi i) = Bf (fv v (xi i)) f := by
    obtain a | ⟨i, rfl⟩ := spl i; simp [z, cat, a, xi]; rw [fv_x v h]; /-> h : nU + i < mx1  ⊢ z (xi (nU + i)) = (Bf (Lf (nL + i))) f -/ simp [z, cat, xi_add, zz_e]
  have p := pen (F2.vsup v hv) (F2.vert v hv) (cat mz1 z (cat mx1 x y)) fun k => by
    --> k : ℕ  ⊢ (dot vn (cat mz1 z (cat mx1 x y)) fun i => vA v i k) = 0
    unfold vA vn; generalize Numerics.«rw» 5 k = i; split_ifs with h h'
    --> i : ℕ;  h : rw 4 k = 0 ∧ i < mx1
    --> ⊢ (dot (mz1 + (mx1 + mc)) (cat mz1 z (cat mx1 x y)) fun i_1 => vA1 v i i_1) = 0
    · change dot _ _ (cat mz1 (fun j => dl (xi i) j (-1)) (cat mx1 (vG v i) fun _ => 0)) = 0
      --> ⊢ dot (mz1 + (mx1 + mc)) (cat mz1 z (cat mx1 x y)) (cat mz1 (fun j => dl (xi i) j (-1)) (cat mx1 (vG v i) fun x => 0)) = 0
      rw [dot_cat, dot_cat, dot_dl (by unfold xi mx1 mz1 m1 at *; split_ifs <;> omega), r1 i h.2, dot_z, z2 i h.2]; /-> ⊢ (Bf (fv v (xi i))) f * -1 + ((Bf (fv v (xi i))) f + 0) = 0 -/ ring
    --> i : ℕ;  h : ¬(rw 4 k = 0 ∧ i < mx1);  h' : i < mc
    --> ⊢ (dot (mz1 + (mx1 + mc)) (cat mz1 z (cat mx1 x y)) fun i_1 => vA2 v i i_1) = 0
    · change dot _ _ (cat mz1 (fun j => dl i j (cp (vc v) 10)) (cat mx1 (fun j => -(1+cp (vc v) 10)*vR v i j) (vN v i))) = 0
      --> ⊢ dot (mz1 + (mx1 + mc)) (cat mz1 z (cat mx1 x y)) (cat mz1 (fun j => dl i j (cp (vc v) 10)) (cat mx1 (fun j => -(1 + cp (vc v) 10) * vR v i j) (vN v i))) = 0
      rw [dot_cat, dot_cat, dot_dl (by unfold mc mz1 m1 at *; omega), dot_mul, r2 i h', y1 i h', z1 i h']; simp only [map_sub, map_smul, smul_eq_mul]; /-> ⊢ ((P 1) (zv v i)) f * cp (vc v) 10 + (-(1 + cp (vc v) 10) * ((P 1) (zv v i)) u + ((1 + cp (vc v) 10) * ((P 1) (zv v i)) u - cp (vc v) 10 * ((P 1) (zv v i)) f)) = 0 -/ ring
    --> i : ℕ;  h : ¬(rw 4 k = 0 ∧ i < mx1);  h' : ¬i < mc
    --> ⊢ (dot (mz1 + (mx1 + mc)) (cat mz1 z (cat mx1 x y)) fun i => 0) = 0
    · exact dot_z ..
  --> p : 0 ≤ qf vn (vQ v) (cat mz1 z (cat mx1 x y))
  rw [show vQ v = (bd mz1 (fun i j => bd nU (fun _ _ => 0) (fun i j => Hz (vk v) 0 i j+kz (vi v 3) i j) i j+if i < mc ∧ j < mc then FF v i j else 0) (bd mx1 (fun i j => (1-th0)*vG v i j-vWx v i j) fun i j => vN v i j/cp (vc v) 10)) by ext i j; simp only [vQ, bd, ite_self, Nat.cast_zero], vn] at p
  --> p : 0 ≤ qf (mz1 + (mx1 + mc)) (bd mz1 (fun i j => bd nU (fun x x_1 => 0) (fun i j => Hz (vk v) 0 i j + kz (vi v 3) i j) i j + if i < mc ∧ j < mc then FF v i j else 0) (bd mx1 (fun i j => (1 - th0) * vG v i j - vWx v i j) fun i j => vN v i j / cp (vc v) 10)) (cat mz1 z (cat mx1 x y))
  have nm := F2.fns.2.2.2.1
  --> nm : nM ≤ nL
  simp only [qf_bd, qf_add, qf_div, qf_sub, qf_mul] at p
  --> p : 0 ≤ qf mz1 (bd nU (fun x x_1 => 0) fun i j => Hz (vk v) 0 i j + kz (vi v 3) i j) z + qf mz1 (fun i j => …) z + ((1 - th0) * qf mx1 (vG v) x - qf mx1 (vWx v) x + qf mc (vN v) y / cp (vc v) 10)
  rw [qf_sm (by unfold mc mz1 m1; omega), qf_cx _ z1, mz1, qf_bd, qf_add, qf_Hz, q1, q2, show qf nU (fun _ _ => 0) _ = 0 by simp [qf]] at p
  --> p : 0 ≤ (0 + (qf m1 Hm (zz f) + (vk v * ∑ i ∈ range nL, cL f i ^ 2 + 0 * ∑ i ∈ range nS, (Bf (Lf (nL + i))) f ^ 2) + qf m1 (kz (vi v 3)) (zz f)) + qf mc (FF v) fun i => ((P 1) (zv v i)) f) + ((1 - th0) * (Bf u) u - (U u) u + qf mc (vN v) y / cp (vc v) 10)
  unfold kz at p; rw [qf_sm (by unfold m1; omega), qf_cx (n := nM) _ fun i h => zz_L f (h.trans_le nm)] at p
  --> p : 0 ≤ (0 + (… + qf nM (km (vi v 3)) fun i => cL f i) + …) + …
  simp only [U, LinearMap.add_apply, LinearMap.smul_apply, smul_eq_mul] at p
  --> p : 0 ≤ … + ((1 - th0) * (Bf u) u - ((1 + 1 / cp (vc v) 10) * (W u) u + (1 + cp (vc v) 11) * (G u) u) + qf mc (vN v) y / cp (vc v) 10)
  have a1 := apv hv (f-u) fun i h => by have := hx i (Nat.lt_add_right _ h); simp only [xi, if_pos h] at this; /-> i : ℕ;  h : i < nU;  this : (Bf (fv v i)) u = (Bf (fv v i)) f  ⊢ (Bf (fv v i)) (f - u) = 0 -/ rw [map_sub, this, sub_self]
  --> a1 : ((P (rb 2 (vp v))) (f - u)) (f - u) ≤ (ar_p 0 + ar_p 1) * (Bf (f - u)) (f - u)
  have a2 (f) : W f f ≤ cp (vc v) 12*P (rb 2 (vp v)) f f := (hP ..).le ((hP ..).mul _) fun x => by
    --> r1 : ∀ i < mx1, dot mx1 x✝ (vG v i) = (Bf (fv v (xi i))) f✝
    --> hx : ∀ i < mx1, (Bf (fv v (xi i))) u = (Bf (fv v (xi i))) f✝
    --> py : (Bf (f✝ - u)) (f✝ - u) = (Bf f✝) f✝ - (Bf u) u;  q1 : qf mx1 (vWx v) x✝ = (U u) u
    --> q2 : qf mx1 (vG v) x✝ = (Bf u) u;  r2 : ∀ i < mc, dot mx1 x✝ (vR v i) = ((P 1) (zv v i)) u
    --> y1 : ∀ i < mc, dot mc y (vN v i) = ((P 1) (zv v i)) ((1 + cp (vc v) 10) • u - cp (vc v) 10 • f✝)
    --> y2 : qf mc (vN v) y ≤ ((P (rb (cw (vc v) 1) (vp v))) ((1 + cp (vc v) 10) • u - cp (vc v) 10 • f✝)) ((1 + cp (vc v) 10) • u - cp (vc v) 10 • f✝)
    --> z1 : ∀ i < mc, z i = ((P 1) (zv v i)) f✝;  z2 : ∀ i < mx1, z (xi i) = (Bf (fv v (xi i))) f✝
    --> p : 0 ≤ (0 + (qf m1 Hm (zz f✝) + (vk v * ∑ i ∈ range nL, cL f✝ i ^ 2 + 0 * ∑ i ∈ range nS, (Bf (Lf (nL + i))) f✝ ^ 2) + qf nM (km (vi v 3)) fun i => cL f✝ i) + qf mc (FF v) fun i => ((P 1) (zv v i)) f✝) + …
    --> a1 : ((P (rb 2 (vp v))) (f✝ - u)) (f✝ - u) ≤ (ar_p 0 + ar_p 1) * (Bf (f✝ - u)) (f✝ - u);  x : Space
    --> ⊢ (rb (cw (vc v) 1) (vp v)) x * f x * f x ≤ cp (vc v) 12 * ((rb 2 (vp v)) x * f x * f x)
    suffices rb (cw (vc v) 1) (vp v) x ≤ cp (vc v) 12*rb 2 (vp v) x by linarith [mul_le_mul_of_nonneg_right this (sq_nonneg (f x))]
    simp only [rb_ap]; have r0 := norm_nonneg (x-vp v); generalize ‖x-vp v‖ = r at r0
    --> r : ℝ;  r0 : 0 ≤ r  ⊢ rv (cw (vc v) 1) (r ^ 2) ≤ cp (vc v) 12 * rv 2 (r ^ 2)
    rcases le_or_gt 50 r with h | h
    --> h : 50 ≤ r
    · have : 2500 ≤ r^2 := by nlinarith only [h]
      exact ((posW1 c1 c3).an this).trans (et.trans (mul_le_mul_of_nonneg_left (rt_le _ this) sc))
    --> h : r < 50
    have a := Nat.floor_le (show 0 ≤ r*200 by positivity); have b := Nat.lt_floor_add_one (r*200)
    --> a : ↑⌊r * 200⌋₊ ≤ r * 200;  b : r * 200 < ↑⌊r * 200⌋₊ + 1
    exact ((posW1 c1 c3).an (pow_le_pow_left₀ (by positivity) (by linarith only [a]) 2)).trans ((en ⌊r*200⌋₊ (by rify; linarith only [a, h])).trans (mul_le_mul_of_nonneg_left (Pos.an F2.pcl.2 (pow_le_pow_left₀ r0 (by push_cast; linarith only [b]) 2)) sc))
  have g0 : 0 ≤ rc (cw (vc v) 3) 0 := le_trans (by have := (F1.cls _ c1).2.2.2.2.2.1; positivity) g2
  have ge (f) : G f f = rc (cw (vc v) 3) 0*K (gb _ (ra_nn (cw (vc v) 3) 0) (vp v)) f f := by simp [hG, rb, g1, K_ap, mul_sum]
  --> ge : ∀ (f : F), (G f) f = rc (cw (vc v) 3) 0 * ((K (gb (ra (cw (vc v) 3) 0) ⋯ (vp v))) f) f
  have a3 (f) : G f f ≤ rc (cw (vc v) 3) 0/kT*Bf f f := by
    rw [ge, div_mul_eq_mul_div, mul_div_assoc]; refine mul_le_mul_of_nonneg_left ((K_le (w := 1) (gs_le (ra_nn ..) _) f).trans ?_) g0
    --> ⊢ ((K 1) f) f ≤ (Bf f) f / kT
    rw [le_div_iff₀ kT_pos, Bf_ap]; /-> ⊢ ((K 1) f) f * kT ≤ kB * ((P 1) f) f + kT * ((K 1) f) f -/ linarith [mul_nonneg kB_pos.le (P1_nn f)]
  have a4 (f) : 0 ≤ G f f := ge f ▸ mul_nonneg g0 (K_nn (fun _ => (gs_pos ..).le) f)
  have s1 := split W t1 f u
  --> s1 : (W f) f = (1 + 1 / cp (vc v) 10) * (W u) u + (1 + cp (vc v) 10) * (W (f - u)) (f - u) - (W ((1 + cp (vc v) 10) • u - cp (vc v) 10 • f)) ((1 + cp (vc v) 10) • u - cp (vc v) 10 • f) / cp (vc v) 10
  have s2 := (split G (one_div_pos.2 t2) f u).trans_le (sub_le_self _ (div_nonneg (a4 _) (by positivity))); rw [one_div_one_div] at s2
  --> s2 : (G f) f ≤ (1 + cp (vc v) 11) * (G u) u + (1 + 1 / cp (vc v) 11) * (G (f - u)) (f - u)
  have s3 := mul_le_mul_of_nonneg_right th (Bf_nn (f-u)); unfold thp at s3
  --> s3 : (th0 + ((1 + cp (vc v) 10) * cp (vc v) 12 * (ar_p 0 + ar_p 1) + (1 + 1 / cp (vc v) 11) * rc (cw (vc v) 3) 0 / kT)) * (Bf (f - u)) (f - u) ≤ 1 * (Bf (f - u)) (f - u)
  have s4 := mul_le_mul_of_nonneg_left ((a2 _).trans (mul_le_mul_of_nonneg_left a1 sc)) (show 0 ≤ 1+cp (vc v) 10 by positivity)
  --> s4 : (1 + cp (vc v) 10) * (W (f - u)) (f - u) ≤ (1 + cp (vc v) 10) * (cp (vc v) 12 * ((ar_p 0 + ar_p 1) * (Bf (f - u)) (f - u)))
  have s5 := mul_le_mul_of_nonneg_left (a3 (f-u)) (show 0 ≤ 1+1/cp (vc v) 11 by positivity)
  --> s5 : (1 + 1 / cp (vc v) 11) * (G (f - u)) (f - u) ≤ (1 + 1 / cp (vc v) 11) * (rc (cw (vc v) 3) 0 / kT * (Bf (f - u)) (f - u))
  rw [py] at s3 s4 s5; rw [← hW] at y2
  --> y2 : qf mc (vN v) y ≤ (W ((1 + cp (vc v) 10) • u - cp (vc v) 10 • f)) ((1 + cp (vc v) 10) • u - cp (vc v) 10 • f)
  --> s3 : … * ((Bf f) f - (Bf u) u) ≤ 1 * ((Bf f) f - (Bf u) u)
  --> s4 : … ≤ (1 + cp (vc v) 10) * (cp (vc v) 12 * ((ar_p 0 + ar_p 1) * ((Bf f) f - (Bf u) u)))
  --> s5 : … ≤ (1 + 1 / cp (vc v) 11) * (rc (cw (vc v) 3) 0 / kT * ((Bf f) f - (Bf u) u))
  have bl : ∑ i ∈ range nL, cL f i^2 ≤ P 1 f f := besL f
  linear_combination (norm := skip) s1+s2+s3+s4+s5+p+once f+div_le_div_of_nonneg_right y2 t1.le+mul_le_mul_of_nonneg_left bl dk
  ring_nf; /-> ⊢ 0 ≤ 0 -/ rfl
end Q
end
noncomputable section
namespace Q
open MeasureTheory Real Finset Numerics
inductive OC : (F → ℝ) → ℝ → Prop
  | cst (c : ℝ) : OC (fun f => c*P 1 f f) (12*c)
  | one (g : F) : OC (fun f => -P 1 g f^2) (-2*P 1 g g)
  | add {a b x y} : OC a x → OC b y → OC (fun f => a f+b f) (x+y)
  | mul {a x} {c : ℝ} : OC a x → 0 ≤ c → OC (fun f => c*a f) (c*x)
def OB (h : F → ℝ) (e : ℝ) := ∃ a x, OC a x ∧ e ≤ x ∧ ∀ f, a f ≤ h f
lemma OC.sum {n : ℕ} {a : ℕ → F → ℝ} {x : ℕ → ℝ} (h : ∀ i, OC (a i) (x i)) : OC (fun f => ∑ i ∈ range n, a i f) (∑ i ∈ range n, x i) := by
  induction n with
  --> ⊢ OC (fun f => ∑ i ∈ range 0, a i f) (∑ i ∈ range 0, x i)
  | zero => simpa using OC.cst 0
  --> k : OC (fun f => ∑ i ∈ range n, a i f) (∑ i ∈ range n, x i)
  --> ⊢ OC (fun f => ∑ i ∈ range (n + 1), a i f) (∑ i ∈ range (n + 1), x i)
  | succ n k => simpa only [sum_range_succ] using k.add (h n)
lemma ocF (v n : ℕ) (e : ℕ → F) : OC (fun f => -qf n (FF v) fun i => P 1 (e i) f) (-2*∑ i ∈ range n, ∑ j ∈ range n, FF v i j*P 1 (e i) (e j)) := by
  convert OC.sum (n := vi v 4) fun m => OC.one (lc n (vF v m) e) using 1
  --> ⊢ … = fun f => ∑ i ∈ range (vi v 4), -((P 1) (lc n (vF v i) e)) f ^ 2
  · ext f; unfold FF; rw [qf_gr _ _ fun i m => vF v m i]; /-> f : F  ⊢ -∑ k ∈ range (vi v 4), (dot n (fun i => ((P 1) (e i)) f) fun x => vF v k x) ^ 2 = … -/ simp only [lc_l, sum_neg_distrib, dot, mul_comm]
  --> ⊢ -2 * … = ∑ i ∈ range (vi v 4), -2 * ((P 1) (lc n (vF v i) e)) (lc n (vF v i) e)
  · simp only [lc_q, qf, FF]; rw [← mul_sum, sum_comm (s := range (vi v 4))]; congr! 2; rw [sum_comm]; congr! 1; rw [sum_mul]; congr! 1; /-> a✝² : x✝² ∈ range n;  a✝¹ : x✝¹ ∈ range n;  a✝ : x✝ ∈ range (vi v 4)  ⊢ vF v x✝ x✝² * vF v x✝ x✝¹ * ((P 1) (e x✝²)) (e x✝¹) = vF v x✝ x✝² * ((P 1) (e x✝²)) (e x✝¹) * vF v x✝ x✝¹ -/ ring
def hb (n : ℕ) (f : F) := K 1 f f/2+∑ a ∈ range 3, (P (sb (cp a 1) (cp a 2) (RN a)) f f-cp a 0*P (vb n (RN a)) f f)
def Good (n : ℕ) (p : Space) := ∃ q t : ℝ, ∃ c < dz 20, 0 ≤ t ∧
  OB (fun f => hb n f-P (vb n p) f f+P (sb q t p) f f+qf nM (km c) (cL f))
  (dr 3-(EC+k0 c-smv (q^2) (2*t) 0/2+∑ a ∈ range 3, (cp a 0/‖RN a-p‖-smv (cp a 1*q) (cp a 2+t) (‖RN a-p‖^2))))
lemma jen {l s : ℕ → ℝ} {u σ a : ℝ} (h : ∀ e, 0 ≤ l e) (o : ∑ e ∈ range 4, l e = 1) (k : ∑ e ∈ range 4, l e*s e ≤ u+σ) (ha : 0 ≤ a) : exp (-a*u) ≤ ∑ e ∈ range 4, l e*exp (-a*(s e-σ)) := by
  refine le_trans (exp_le_exp.2 ?_) (convexOn_exp.map_sum_le (p := fun e => -a*(s e-σ)) (fun e _ => h e) o (fun _ _ => trivial))
  --> ⊢ -a * u ≤ ∑ i ∈ range 4, l i • (-a * (s i - σ))
  simp only [sum_range_succ, sum_range_zero, smul_eq_mul] at *; /-> o : 0 + l 0 + l 1 + l 2 + l 3 = 1;  k : 0 + l 0 * s 0 + l 1 * s 1 + l 2 * s 2 + l 3 * s 3 ≤ u + σ  ⊢ -a * u ≤ 0 + l 0 * (-a * (s 0 - σ)) + l 1 * (-a * (s 1 - σ)) + l 2 * (-a * (s 2 - σ)) + l 3 * (-a * (s 3 - σ)) -/ linear_combination a*k-a*σ*o
lemma jenr {l s : ℕ → ℝ} {u σ : ℝ} (h : ∀ e, 0 ≤ l e) (o : ∑ e ∈ range 4, l e = 1) (k : ∑ e ∈ range 4, l e*s e ≤ u+σ) {n} {c a : ℕ → ℝ} (ha : ∀ i < n, 0 ≤ c i ∧ 0 ≤ a i) :
    ∑ i ∈ range n, c i*exp (-a i*u) ≤ ∑ e ∈ range 4, l e*∑ i ∈ range n, c i*exp (-a i*(s e-σ)) := by
  simp only [mul_sum]; rw [sum_comm]; refine sum_le_sum fun i hi => ?_; have b := ha i (mem_range.1 hi)
  --> i : ℕ;  hi : i ∈ range n;  b : 0 ≤ c i ∧ 0 ≤ a i
  --> ⊢ c i * rexp (-a i * u) ≤ ∑ x ∈ range 4, l x * (c i * rexp (-a i * (s x - σ)))
  simpa only [mul_sum, mul_left_comm (c i)] using mul_le_mul_of_nonneg_left (jen h o k b.2) b.1
lemma smv_mul (c q t s) : smv (c*q) t s = c*smv q t s := by simp only [smv, mul_sum, mul_assoc]
lemma xz2 (a b c d) : ‖xz a b-xz c d‖^2 = (c-a)^2+(d-b)^2 := by rw [nxz]; simp [xz]; /-> ⊢ (a - c) ^ 2 + (b - d) ^ 2 = (c - a) ^ 2 + (d - b) ^ 2 -/ ring
variable [F1] [F2]
lemma hb_ge (n f) : Bf f f-kB*P 1 f f+de0*P 1 f f-P W0 f f ≤ hb n f := by
  have a (c) (h : c < 3) : cp c 0*P (vb n (RN c)) f f ≤ P (rb (cw c 0) (RN c)) f f+P (sb (cp c 1) (cp c 2) (RN c)) f f-cp c 8*P 1 f f+cp c 0*cp c 7/2*K 1 f f := by
    obtain ⟨a, -, -, -, b, d, -⟩ := F1.cls c (lt3 h)
    --> a : 0 ≤ cp c 0;  b : 0 ≤ cp c 6;  d : 0 < cp c 7
    refine (coul (lt3 h) n _ f).trans ?_; gcongr _+_*?_; /-> ⊢ ((K (gb (cp c 6) ⋯ (RN c))) f) f ≤ ((K 1) f) f -/ exact K_le (fun x => gs_le b _ x) f
  have b := mul_le_mul_of_nonneg_right F2.nuc.2.2.2.1 (K1_nn f)
  --> b : (kT + ∑ c ∈ range 3, cp c 0 * cp c 7 / 2) * ((K 1) f) f ≤ 0.5 * ((K 1) f) f
  simp only [hb, W0, de0, Bf_ap, sum_range_succ, sum_range_zero, zero_add, map_add, LinearMap.add_apply] at b ⊢
  --> b : (kT + (cp 0 0 * cp 0 7 / 2 + cp 1 0 * cp 1 7 / 2 + cp 2 0 * cp 2 7 / 2)) * ((K 1) f) f ≤ 0.5 * ((K 1) f) f
  --> ⊢ (long)
  linarith [a 0 (by omega), a 1 (by omega), a 2 (by omega)]
lemma near (n) {c} (hc : c < dz 19) {X Z} (x0 : vX (cv c 0) ≤ X) (x1 : X ≤ vX (cv c 3)) (z0 : vZ (cv c 0) ≤ Z) (z1 : Z ≤ vZ (cv c 3)) (ne : ∀ a < 3, RN a ≠ xz X Z) : Good n (xz X Z) := by
  obtain ⟨H, d0, sg⟩ := F2.cell c hc
  --> H : ∀ e < 4, cv c e < nv ∧ vc (cv c e) = vc (cv c 0) ∧ vi (cv c e) 3 = vi (cv c 0) 3 ∧ vX (cv c e) = vX (cv c (3 * (e % 2))) ∧ vZ (cv c e) = vZ (cv c (3 * (e / 2))) ∧ dr 3 ≤ EC + k0 (vi (cv c 0) 3) - smv (cp (vc (cv c 0)) 1 ^ 2) (2 * cp (vc (cv c 0)) 2) 0 / 2 - vE (cv c e) + ∑ a ∈ range 3, nucl (vc (cv c 0)) a (cd c a) (vX (cv c e) ^ 2 + (vZ (cv c e) - nz a) ^ 2)
  --> d0 : ∀ a < 3, 0 < cd c a
  --> sg : (vX (cv c 3) - vX (cv c 0)) ^ 2 + (vZ (cv c 3) - vZ (cv c 0)) ^ 2 ≤ 4 * cp (vc (cv c 0)) 9
  obtain ⟨c1, c3, ce, -⟩ := F2.vprim _ (H 0 (by omega)).1
  --> c1 : vc (cv c 0) < dz 3;  c3 : 4 ≤ vc (cv c 0);  ce : vi (cv c 0) 3 < dz 20
  generalize vc (cv c 0) = k at *; generalize vi (cv c 0) 3 = m at *
  --> k : ℕ;  sg : (vX (cv c 3) - vX (cv c 0)) ^ 2 + (vZ (cv c 3) - vZ (cv c 0)) ^ 2 ≤ 4 * cp k 9
  --> c1 : k < dz 3;  c3 : 4 ≤ k;  m : ℕ;  ce : m < dz 20
  --> H : ∀ e < 4, cv c e < nv ∧ vc (cv c e) = k ∧ vi (cv c e) 3 = m ∧ … ∧ … ∧ dr 3 ≤ EC + k0 m - smv (cp k 1 ^ 2) (2 * cp k 2) 0 / 2 - vE (cv c e) + ∑ a ∈ range 3, nucl k a (cd c a) …
  obtain ⟨l, l0, l1, J⟩ : ∃ l : ℕ → ℝ, (∀ e, 0 ≤ l e) ∧ ∑ e ∈ range 4, l e = 1 ∧ ∀ x, ‖x-xz X Z‖^2 ≤ ∑ e ∈ range 4, l e*‖x-vp (cv c e)‖^2 ∧ ∑ e ∈ range 4, l e*‖x-vp (cv c e)‖^2 ≤ ‖x-xz X Z‖^2+cp k 9 := by
    obtain ⟨s, s0, s1, -, a⟩ := bt x0 x1; obtain ⟨t, t0, t1, -, b⟩ := bt z0 z1
    --> s : ℝ;  s0 : 0 ≤ s;  s1 : s ≤ 1;  a : X - vX (cv c 0) = s * (vX (cv c 3) - vX (cv c 0));  t : ℝ
    --> t0 : 0 ≤ t;  t1 : t ≤ 1;  b : Z - vZ (cv c 0) = t * (vZ (cv c 3) - vZ (cv c 0))
    have s2 := sub_nonneg.2 s1; have t2 := sub_nonneg.2 t1
    --> s2 : 0 ≤ 1 - s;  t2 : 0 ≤ 1 - t
    refine ⟨fun e => (if e%2 = 0 then 1-s else s)*(if e < 2 then 1-t else t), fun e => by positivity, by norm_num [sum_range_succ]; ring, fun x => ?_⟩
    --> x : Space
    --> ⊢ ‖x - xz X Z‖ ^ 2 ≤ ∑ e ∈ range 4, (fun e => (if e % 2 = 0 then 1 - s else s) * if e < 2 then 1 - t else t) e * ‖x - vp (cv c e)‖ ^ 2 ∧ ∑ e ∈ range 4, (fun e => (if e % 2 = 0 then 1 - s else s) * if e < 2 then 1 - t else t) e * ‖x - vp (cv c e)‖ ^ 2 ≤ ‖x - xz X Z‖ ^ 2 + cp k 9
    obtain ⟨-, -, -, a1, b1, -⟩ := H 1 (by omega); obtain ⟨-, -, -, a2, b2, -⟩ := H 2 (by omega)
    --> a1 : vX (cv c 1) = vX (cv c (3 * (1 % 2)));  b1 : vZ (cv c 1) = vZ (cv c (3 * (1 / 2)))
    --> a2 : vX (cv c 2) = vX (cv c (3 * (2 % 2)));  b2 : vZ (cv c 2) = vZ (cv c (3 * (2 / 2)))
    simp only [sum_range_succ, vp, nxz, a1, a2, b1, b2, eq_add_of_sub_eq a, eq_add_of_sub_eq b]; norm_num
    have p : 0 ≤ s*(1-s)*(vX (cv c 3)-vX (cv c 0))^2+t*(1-t)*(vZ (cv c 3)-vZ (cv c 0))^2 := by positivity
    constructor; linear_combination p
    linear_combination sg/4+sq_nonneg ((s-1/2)*(vX (cv c 3)-vX (cv c 0)))+sq_nonneg ((t-1/2)*(vZ (cv c 3)-vZ (cv c 0)))
  generalize xz X Z = p at *
  --> p : Space;  ne : ∀ a < 3, RN a ≠ p;  J : ∀ (x : Space), ‖x - p‖ ^ 2 ≤ … ∧ … ≤ ‖x - p‖ ^ 2 + cp k 9
  --> ⊢ Good n p
  obtain ⟨-, t0, -, -, b0, m0, w0, -⟩ := F1.cls k c1
  --> t0 : 0 ≤ cp k 2;  b0 : 0 ≤ cp k 6;  m0 : 0 < cp k 7;  w0 : ∀ k_1 < rn (cw k 0), 0 ≤ rc (cw k 0) k_1
  obtain ⟨-, -, -, -, -, q0, -, g1, g2, z, g3, w1, w2, -⟩ := (F2.pcl.1 k c1).resolve_left (by omega)
  --> q0 : 0 ≤ cp k 1;  g1 : rn (cw k 3) = 1;  g2 : ra (cw k 3) 0 = cp k 6;  z : cp k 0 = 1
  --> g3 : cp k 7 / 2 * rexp (cp k 6 * cp k 9) ≤ rc (cw k 3) 0;  w1 : rn (cw k 1) = rn (cw k 0)
  --> w2 : ∀ k_1 < rn (cw k 0), ra (cw k 1) k_1 = ra (cw k 0) k_1 ∧ rc (cw k 0) k_1 * rexp (ra (cw k 0) k_1 * cp k 9) ≤ rc (cw k 1) k_1
  have av {u : ℕ → ℝ} {r} (h : ∀ e < 4, r ≤ u e) : r ≤ ∑ e ∈ range 4, l e*u e := by
    rw [← one_mul r, ← l1, sum_mul]; /-> ⊢ ∑ i ∈ range 4, l i * r ≤ ∑ e ∈ range 4, l e * u e -/ exact sum_le_sum fun e he => mul_le_mul_of_nonneg_left (h e (mem_range.1 he)) (l0 e)
  have ex (a s : ℝ) : exp (-a*(s-cp k 9)) = exp (a*cp k 9)*exp (-a*s) := by rw [← exp_add]; /-> ⊢ rexp (-a * (s - cp k 9)) = rexp (a * cp k 9 + -a * s) -/ ring_nf
  refine ⟨cp k 1, cp k 2, m, ce, t0, _, _, OC.sum (n := 4) fun e => ((OC.cst (-(vk (cv c e)+kB-de0-cp k 8))).add (ocF (cv c e) mc (zv (cv c e)))).mul (l0 e), ?_, fun f => ?_⟩
  --> ⊢ dr 3 - (EC + k0 m - smv (cp k 1 ^ 2) (2 * cp k 2) 0 / 2 + ∑ a ∈ range 3, (cp a 0 / ‖RN a - p‖ - smv (cp a 1 * cp k 1) (cp a 2 + cp k 2) (‖RN a - p‖ ^ 2))) ≤ ∑ i ∈ range 4, l i * (12 * -(vk (cv c i) + kB - de0 - cp k 8) + -2 * ∑ i_1 ∈ range mc, ∑ j ∈ range mc, FF (cv c i) i_1 j * ((P 1) (zv (cv c i) i_1)) (zv (cv c i) j))
  · have a := av (r := dr 3-EC-k0 m+smv (cp k 1^2) (2*cp k 2) 0/2) (u := fun e => 12*(-(vk (cv c e)+kB-de0-cp k 8))+ -2*∑ i ∈ range mc, ∑ j ∈ range mc, FF (cv c e) i j*P 1 (zv (cv c e) i) (zv (cv c e) j)+∑ a ∈ range 3, nucl k a (cd c a) (‖RN a-vp (cv c e)‖^2)) fun e he => by
      --> e : ℕ;  he : e < 4
      --> ⊢ dr 3 - EC - k0 m + smv (cp k 1 ^ 2) (2 * cp k 2) 0 / 2 ≤ 12 * -(vk (cv c e) + kB - de0 - cp k 8) + -2 * ∑ i ∈ range mc, ∑ j ∈ range mc, FF (cv c e) i j * ((P 1) (zv (cv c e) i)) (zv (cv c e) j) + ∑ a ∈ range 3, nucl k a (cd c a) (‖RN a - vp (cv c e)‖ ^ 2)
      obtain ⟨-, a, -, -, -, b⟩ := H e he
      --> a : vc (cv c e) = k
      --> b : dr 3 ≤ EC + k0 m - smv (cp k 1 ^ 2) (2 * cp k 2) 0 / 2 - vE (cv c e) + ∑ a ∈ range 3, nucl k a (cd c a) (vX (cv c e) ^ 2 + (vZ (cv c e) - nz a) ^ 2)
      rw [vE, a, sum_congr rfl fun i hi => sum_congr rfl fun j hj => by rw [vSS_eq _ i (mem_range.1 hi) j (mem_range.1 hj)]] at b
      --> b : dr 3 ≤ … - (12 * (vk (cv c e) + kB - de0 - cp k 8) + 2 * ∑ i ∈ range mc, ∑ j ∈ range mc, FF (cv c e) i j * ((P 1) (zv (cv c e) i)) (zv (cv c e) j)) + …
      simp only [RN, vp, xz2, sub_zero]; /-> ⊢ … ≤ … + ∑ x ∈ range 3, nucl k x (cd c x) (vX (cv c e) ^ 2 + (vZ (cv c e) - nz x) ^ 2) -/ linarith
    --> a : dr 3 - EC - k0 m + smv (cp k 1 ^ 2) (2 * cp k 2) 0 / 2 ≤ ∑ e ∈ range 4, l e * (12 * -(vk (cv c e) + kB - de0 - cp k 8) + -2 * ∑ i ∈ range mc, ∑ j ∈ range mc, FF (cv c e) i j * ((P 1) (zv (cv c e) i)) (zv (cv c e) j) + ∑ a ∈ range 3, nucl k a (cd c a) (‖RN a - vp (cv c e)‖ ^ 2))
    have b (a) (h : a < 3) : ∑ e ∈ range 4, l e*nucl k a (cd c a) (‖RN a-vp (cv c e)‖^2) ≤ cp a 0/‖RN a-p‖-smv (cp a 1*cp k 1) (cp a 2+cp k 2) (‖RN a-p‖^2) := by
      obtain ⟨Z0, T0, -⟩ := F1.cls a (lt3 h); have Q0 := F2.nuc.2.2.2.2 a h; have d := d0 a h
      --> Z0 : 0 ≤ cp a 0;  T0 : 0 ≤ cp a 2;  Q0 : 0 ≤ cp a 1;  d : 0 < cd c a
      have u : smv (cp a 1*cp k 1) (cp a 2+cp k 2) (‖RN a-p‖^2) ≤ ∑ e ∈ range 4, l e*smv (cp a 1*cp k 1) (cp a 2+cp k 2) (‖RN a-vp (cv c e)‖^2-cp k 9) :=
        jenr l0 l1 (J _).2 fun i hi => ⟨by have := pos01 0 (by omega) i hi; unfold smc; positivity, sma_nn _ (by positivity)⟩
      have r := norm_sub_pos_iff.2 (ne a h); have j := (J (RN a)).1; generalize ‖RN a-p‖ = R at *
      --> R : ℝ;  u : smv (cp a 1 * cp k 1) (cp a 2 + cp k 2) (R ^ 2) ≤ …;  r : 0 < R
      --> j : R ^ 2 ≤ ∑ e ∈ range 4, l e * ‖RN a - vp (cv c e)‖ ^ 2
      --> ⊢ … ≤ cp a 0 / R - smv (cp a 1 * cp k 1) (cp a 2 + cp k 2) (R ^ 2)
      have v : 0 ≤ 1/R-(3/(2*cd c a)-R^2/(2*cd c a^3)) := by
        rw [show 1/R-(3/(2*cd c a)-R^2/(2*cd c a^3)) = (R-cd c a)^2*(R+2*cd c a)/(2*R*cd c a^3) by field_simp; ring]; /-> ⊢ 0 ≤ (R - cd c a) ^ 2 * (R + 2 * cd c a) / (2 * R * cd c a ^ 3) -/ positivity
      simp only [nucl, sum_range_succ, sum_range_zero] at u j l1 ⊢
      --> u : … ≤ 0 + l 0 * smv (cp a 1 * cp k 1) (cp a 2 + cp k 2) (‖RN a - vp (cv c 0)‖ ^ 2 - cp k 9) + l 1 * smv (cp a 1 * cp k 1) (cp a 2 + cp k 2) (‖RN a - vp (cv c 1)‖ ^ 2 - cp k 9) + l 2 * smv (cp a 1 * cp k 1) (cp a 2 + cp k 2) (‖RN a - vp (cv c 2)‖ ^ 2 - cp k 9) + l 3 * smv (cp a 1 * cp k 1) (cp a 2 + cp k 2) (‖RN a - vp (cv c 3)‖ ^ 2 - cp k 9)
      --> j : R ^ 2 ≤ 0 + l 0 * ‖RN a - vp (cv c 0)‖ ^ 2 + l 1 * ‖RN a - vp (cv c 1)‖ ^ 2 + l 2 * ‖RN a - vp (cv c 2)‖ ^ 2 + l 3 * ‖RN a - vp (cv c 3)‖ ^ 2
      --> l1 : 0 + l 0 + l 1 + l 2 + l 3 = 1  ⊢ (long)
      linear_combination u+cp a 0*v+cp a 0/(2*cd c a^3)*j+cp a 0*3/(2*cd c a)*l1
    have b0 := b 0 (by omega); have b1 := b 1 (by omega); have b2 := b 2 (by omega)
    --> b0 : ∑ e ∈ range 4, l e * nucl k 0 (cd c 0) (‖RN 0 - vp (cv c e)‖ ^ 2) ≤ cp 0 0 / ‖RN 0 - p‖ - smv (cp 0 1 * cp k 1) (cp 0 2 + cp k 2) (‖RN 0 - p‖ ^ 2)
    --> b1 : ∑ e ∈ range 4, l e * nucl k 1 (cd c 1) (‖RN 1 - vp (cv c e)‖ ^ 2) ≤ cp 1 0 / ‖RN 1 - p‖ - smv (cp 1 1 * cp k 1) (cp 1 2 + cp k 2) (‖RN 1 - p‖ ^ 2)
    --> b2 : ∑ e ∈ range 4, l e * nucl k 2 (cd c 2) (‖RN 2 - vp (cv c e)‖ ^ 2) ≤ cp 2 0 / ‖RN 2 - p‖ - smv (cp 2 1 * cp k 1) (cp 2 2 + cp k 2) (‖RN 2 - p‖ ^ 2)
    simp only [sum_range_succ, sum_range_zero, mul_zero, smv0, zero_pow two_ne_zero] at a b0 b1 b2 ⊢; linear_combination a+b0+b1+b2
  --> f : F
  --> ⊢ ∑ i ∈ range 4, l i * (-(vk (cv c i) + kB - de0 - cp k 8) * ((P 1) f) f + -qf mc (FF (cv c i)) fun i_1 => ((P 1) (zv (cv c i) i_1)) f) ≤ (fun f => hb n f - ((P (vb n p)) f) f + ((P (sb (cp k 1) (cp k 2) p)) f) f + qf nM (km m) (cL f)) f
  · have a := av (r := P W0 f f-Bf f f-qf nM (km m) (cL f)+(kB-de0-cp k 8)*P 1 f f) (u := fun e => (vk (cv c e)+kB-de0-cp k 8)*P 1 f f+qf mc (FF (cv c e)) (fun i => P 1 (zv (cv c e) i) f)-P (rb (cw k 1) (vp (cv c e))) f f-K (rb (cw k 3) (vp (cv c e))) f f) fun e he => by
      --> e : ℕ;  he : e < 4
      --> ⊢ ((P W0) f) f - (Bf f) f - qf nM (km m) (cL f) + (kB - de0 - cp k 8) * ((P 1) f) f ≤ ((vk (cv c e) + kB - de0 - cp k 8) * ((P 1) f) f + qf mc (FF (cv c e)) fun i => ((P 1) (zv (cv c e) i)) f) - ((P (rb (cw k 1) (vp (cv c e)))) f) f - ((K (rb (cw k 3) (vp (cv c e)))) f) f
      obtain ⟨v, a, b, -⟩ := H e he; have := vertex v f; rw [a, b] at this; /-> v : cv c e < nv;  a : vc (cv c e) = k;  b : vi (cv c e) 3 = m;  this : ((P (rb (cw k 1) (vp (cv c e)))) f) f + ((K (rb (cw k 3) (vp (cv c e)))) f) f + ((P W0) f) f ≤ (Bf f) f + vk (cv c e) * ((P 1) f) f + qf nM (km m) (cL f) + qf mc (FF (cv c e)) fun i => ((P 1) (zv (cv c e) i)) f -/ linarith
    --> a : ((P W0) f) f - (Bf f) f - qf nM (km m) (cL f) + (kB - de0 - cp k 8) * ((P 1) f) f ≤ ∑ e ∈ range 4, l e * (((vk (cv c e) + kB - de0 - cp k 8) * ((P 1) f) f + qf mc (FF (cv c e)) fun i => ((P 1) (zv (cv c e) i)) f) - ((P (rb (cw k 1) (vp (cv c e)))) f) f - ((K (rb (cw k 3) (vp (cv c e)))) f) f)
    have b := (hP (rb (cw k 0) p) f f).le (HI'.sum (s := range 4) fun e _ => (hP (rb (cw k 1) (vp (cv c e))) f f).mul (l e)) fun x => by
      --> x : Space
      --> ⊢ (rb (cw k 0) p) x * f x * f x ≤ ∑ i ∈ range 4, l i * ((rb (cw k 1) (vp (cv c i))) x * f x * f x)
      simp only [mul_assoc _ (f x), ← mul_assoc (l _), ← sum_mul, rb_ap]; refine mul_le_mul_of_nonneg_right ((jenr l0 l1 (J x).2 fun i hi => ⟨w0 i hi, ra_nn ..⟩).trans ?_) (mul_self_nonneg _)
      --> ⊢ ∑ e ∈ range 4, l e * ∑ i ∈ range (rn (cw k 0)), rc (cw k 0) i * rexp (-ra (cw k 0) i * (‖x - vp (cv c e)‖ ^ 2 - cp k 9)) ≤ ∑ i ∈ range 4, l i * rv (cw k 1) (‖x - vp (cv c i)‖ ^ 2)
      refine sum_le_sum fun e _ => mul_le_mul_of_nonneg_left ?_ (l0 e); rw [rv, w1]; refine sum_le_sum fun i hi => ?_
      --> e : ℕ;  x✝ : e ∈ range 4;  i : ℕ;  hi : i ∈ range (rn (cw k 0))
      --> ⊢ … ≤ rc (cw k 1) i * rexp (-ra (cw k 1) i * ‖x - vp (cv c e)‖ ^ 2)
      obtain ⟨a, b⟩ := w2 i (mem_range.1 hi); rw [ex, a, ← mul_assoc]; /-> a : ra (cw k 1) i = ra (cw k 0) i;  b : rc (cw k 0) i * rexp (ra (cw k 0) i * cp k 9) ≤ rc (cw k 1) i  ⊢ rc (cw k 0) i * rexp (ra (cw k 0) i * cp k 9) * rexp (-ra (cw k 0) i * ‖x - vp (cv c e)‖ ^ 2) ≤ rc (cw k 1) i * rexp (-ra (cw k 0) i * ‖x - vp (cv c e)‖ ^ 2) -/ gcongr
    --> b : ((P (rb (cw k 0) p)) f) f ≤ ∑ i ∈ range 4, l i * ((P (rb (cw k 1) (vp (cv c i)))) f) f
    have d := ((hK (gb (cp k 6) b0 p) f).mul (cp k 7/2)).le (HI'.sum (s := range 4) fun e _ => (hK (rb (cw k 3) (vp (cv c e))) f).mul (l e)) fun x => by
      --> x : Space
      --> ⊢ cp k 7 / 2 * ((gb (cp k 6) b0 p) x * Q.g2 f x) ≤ ∑ i ∈ range 4, l i * ((rb (cw k 3) (vp (cv c i))) x * Q.g2 f x)
      simp only [← mul_assoc, ← sum_mul, rb_ap]; refine mul_le_mul_of_nonneg_right ((mul_le_mul_of_nonneg_left (jen l0 l1 (J x).2 b0) (by positivity)).trans ?_) (g2_nn ..)
      --> ⊢ cp k 7 / 2 * ∑ e ∈ range 4, l e * rexp (-cp k 6 * (‖x - vp (cv c e)‖ ^ 2 - cp k 9)) ≤ ∑ i ∈ range 4, l i * rv (cw k 3) (‖x - vp (cv c i)‖ ^ 2)
      rw [mul_sum]; refine sum_le_sum fun e _ => ?_; rw [rv, g1, sum_range_one, g2, ex, mul_left_comm, ← mul_assoc (_/_)]; have := l0 e; /-> e : ℕ;  x✝ : e ∈ range 4;  this : 0 ≤ l e  ⊢ l e * (cp k 7 / 2 * rexp (cp k 6 * cp k 9) * rexp (-cp k 6 * ‖x - vp (cv c e)‖ ^ 2)) ≤ l e * (rc (cw k 3) 0 * rexp (-cp k 6 * ‖x - vp (cv c e)‖ ^ 2)) -/ gcongr
    --> d : cp k 7 / 2 * ((K (gb (cp k 6) b0 p)) f) f ≤ ∑ i ∈ range 4, l i * ((K (rb (cw k 3) (vp (cv c i)))) f) f
    have u := coul c1 n p f; simp only [z] at u
    --> u : 1 * ((P (vb n p)) f) f ≤ ((P (rb (cw k 0) p)) f) f + ((P (sb (cp k 1) (cp k 2) p)) f) f - cp k 8 * ((P 1) f) f + 1 * cp k 7 / 2 * ((K (gb (cp k 6) ⋯ p)) f) f
    simp only [sum_range_succ, sum_range_zero, show sb 0 0 p = 0 by simp [sb], map_zero, LinearMap.zero_apply] at a b d ⊢
    --> b : ((P (rb (cw k 0) p)) f) f ≤ 0 + l 0 * ((P (rb (cw k 1) (vp (cv c 0)))) f) f + l 1 * ((P (rb (cw k 1) (vp (cv c 1)))) f) f + l 2 * ((P (rb (cw k 1) (vp (cv c 2)))) f) f + l 3 * ((P (rb (cw k 1) (vp (cv c 3)))) f) f
    --> d : … ≤ 0 + l 0 * ((K (rb (cw k 3) (vp (cv c 0)))) f) f + l 1 * ((K (rb (cw k 3) (vp (cv c 1)))) f) f + l 2 * ((K (rb (cw k 3) (vp (cv c 2)))) f) f + l 3 * ((K (rb (cw k 3) (vp (cv c 3)))) f) f
    --> ⊢ (long)
    linear_combination a+b+d+u+hb_ge n f
lemma envl {e} (he : e < 2) {r} (r0 : 0 ≤ r) {d} (h : dr 4-r ≤ d) (d0 : 0 ≤ d) (x y : ℝ) : 2*x*y ≤ rv (4+e) (r^2)*x^2+fab e (d^2)*y^2 := by
  obtain ⟨-, -, -, -, b0, m0, -⟩ := F1.cls 3 F2.fE.1
  --> b0 : 0 ≤ cp 3 6;  m0 : 0 < cp 3 7
  have m {a b} (h : a ≤ b) : fab e a ≤ fab e b := by
    unfold fab; split; simp only [neg_mul]; gcongr; /-> h✝ : ¬e = 0  ⊢ (1 - th0) * kB + vk nv - rv (cw 3 0) a ≤ (1 - th0) * kB + vk nv - rv (cw 3 0) b -/ linarith [(posW F2.fE.1).an h]
  have p {s} (h : 0 ≤ s) := (F2.env.2 e he).1.trans_le (m h)
  --> p : ∀ {s : ℝ}, 0 ≤ s → 0 < fab e s
  obtain ⟨s, u, s0, s1, u1, u2⟩ : ∃ s u, 0 ≤ s ∧ s ≤ d^2 ∧ 1 ≤ u*fab e s ∧ u ≤ rv (4+e) (r^2) := by
    obtain ⟨i, hi, a, b⟩ | a := grid (sq_nonneg r) (dz 2)
    --> i : ℕ;  hi : i < dz 2;  a : sg i ≤ r ^ 2;  b : r ^ 2 ≤ sg (i + 1)
    · obtain ⟨u, u0, u1, k⟩ := bt a b; have c := sqrt_le_sqrt b; rw [sqrt_sq r0] at c
      --> u : ℝ;  u0 : 0 ≤ u;  u1 : u ≤ 1;  k : Bt (sg i) (sg (i + 1)) u (r ^ 2);  c : r ≤ √(sg (i + 1))
      exact ⟨_, _, sq_nonneg _, pow_le_pow_left₀ (le_max_right (dr 4-√(sg (i+1))) 0) (max_le (by linarith) d0) 2, F2.env.1 i hi e he, (min_b u0 u1 ..).trans (rl_b u0 u1 k _)⟩
    --> a : sg (dz 2) ≤ r ^ 2
    · exact ⟨0, _, le_rfl, sq_nonneg _, (F2.env.2 e he).2, rt_le _ a⟩
  have u0 : 0 < u := pos_of_mul_pos_left (one_pos.trans_le u1) (p s0).le
  have := u1.trans (mul_le_mul u2 (m s1) (p s0).le (u0.le.trans u2))
  --> this : 1 ≤ rv (4 + e) (r ^ 2) * fab e (d ^ 2)
  refine le_of_mul_le_mul_left ?_ (p (sq_nonneg d)); /-> ⊢ fab e (d ^ 2) * (2 * x * y) ≤ fab e (d ^ 2) * (rv (4 + e) (r ^ 2) * x ^ 2 + fab e (d ^ 2) * y ^ 2) -/ linear_combination x^2*this+sq_nonneg (x-fab e (d^2)*y)
lemma far (n) {p} (hp : dr 4 ≤ ‖p-xz 0 (dr 5)‖) : Good n p := by
  obtain ⟨c1, z, ce, E⟩ := F2.fE; obtain ⟨-, t0, -, -, b0, -⟩ := F1.cls 3 c1
  --> c1 : 3 < dz 3;  z : cp 3 0 = 1;  ce : dz 20 = 1
  --> E : dr 3 ≤ EC + k0 0 - smv (cp 3 1 ^ 2) (2 * cp 3 2) 0 / 2 - ∑ a ∈ range 3, dr (12 + a) - (12 * (vk nv + kB - de0 - cp 3 8) + 2 * ∑ f ∈ range nL, ∑ g ∈ range nL, FF nv f g * oS f g)
  --> t0 : 0 ≤ cp 3 2;  b0 : 0 ≤ cp 3 6
  have R (a) : fR a ≤ ‖RN a-p‖ := by
    have : ‖RN a-xz 0 (dr 5)‖ = |nz a-dr 5| := by rw [← sq_eq_sq₀ (norm_nonneg _) (abs_nonneg _), RN, xz2, sq_abs]; /-> ⊢ (0 - 0) ^ 2 + (dr 5 - nz a) ^ 2 = (nz a - dr 5) ^ 2 -/ ring
    rw [norm_sub_rev]; unfold fR; /-> ⊢ dr 4 - |nz a - dr 5| ≤ ‖p - RN a‖ -/ linarith [norm_sub_le_norm_sub_add_norm_sub p (RN a) (xz 0 (dr 5))]
  refine ⟨cp 3 1, cp 3 2, 0, by omega, t0, _, _, (OC.cst (-(vk nv+kB-de0-cp 3 8))).add (ocF nv nL Lf), ?_, fun f => ?_⟩
  --> ⊢ dr 3 - (EC + k0 0 - smv (cp 3 1 ^ 2) (2 * cp 3 2) 0 / 2 + ∑ a ∈ range 3, (cp a 0 / ‖RN a - p‖ - smv (cp a 1 * cp 3 1) (cp a 2 + cp 3 2) (‖RN a - p‖ ^ 2))) ≤ 12 * -(vk nv + kB - de0 - cp 3 8) + -2 * ∑ i ∈ range nL, ∑ j ∈ range nL, FF nv i j * ((P 1) (Lf i)) (Lf j)
  · have b (a) (h : a < 3) : -dr (12+a) ≤ cp a 0/‖RN a-p‖-smv (cp a 1*cp 3 1) (cp a 2+cp 3 2) (‖RN a-p‖^2) := by
      obtain ⟨Z0, T0, -⟩ := F1.cls a (lt3 h); have T := add_nonneg T0 t0; have r1 := R a; have r0 := (F2.fnuc.2 a h).1.trans_le r1; generalize ‖RN a-p‖ = r at r0 r1
      --> Z0 : 0 ≤ cp a 0;  T0 : 0 ≤ cp a 2;  T : 0 ≤ cp a 2 + cp 3 2;  r : ℝ;  r0 : 0 < r;  r1 : fR a ≤ r
      --> ⊢ -dr (12 + a) ≤ cp a 0 / r - smv (cp a 1 * cp 3 1) (cp a 2 + cp 3 2) (r ^ 2)
      have m := smv_mul (-1) (cp a 1*cp 3 1) (cp a 2+cp 3 2) (r^2); rw [neg_one_mul, ← neg_mul] at m
      --> m : smv (-cp a 1 * cp 3 1) (cp a 2 + cp 3 2) (r ^ 2) = -1 * smv (cp a 1 * cp 3 1) (cp a 2 + cp 3 2) (r ^ 2)
      obtain ⟨i, hi, c, b⟩ | c := grid (sq_nonneg r) (dz 2)
      --> i : ℕ;  hi : i < dz 2;  c : sg i ≤ r ^ 2;  b : r ^ 2 ≤ sg (i + 1)
      · have e := sqrt_le_sqrt b; rw [sqrt_sq r0.le] at e; obtain ⟨u, u0, u1, k⟩ := bt c b
        --> e : r ≤ √(sg (i + 1));  u : ℝ;  u0 : 0 ≤ u;  u1 : u ≤ 1;  k : Bt (sg i) (sg (i + 1)) u (r ^ 2)
        have u : fPm _ _ i ≤ _ := (min_b u0 u1 ..).trans (sml_b u0 u1 k (-cp a 1*cp 3 1) T)
        --> u0 : 0 ≤ u✝;  u1 : u✝ ≤ 1;  k : Bt (sg i) (sg (i + 1)) u✝ (r ^ 2)
        --> u : fPm (-cp a 1 * cp 3 1) (cp a 2 + cp 3 2) i ≤ smv (-cp a 1 * cp 3 1) (cp a 2 + cp 3 2) (r ^ 2)
        linarith [(F2.fnuc.1 i hi a h).resolve_left (r1.trans e).not_gt, div_le_div_of_nonneg_left Z0 r0 e]
      --> c : sg (dz 2) ≤ r ^ 2
      · linarith [smt_le (-cp a 1*cp 3 1) T c, (F2.fnuc.2 a h).2, div_nonneg Z0 r0.le]
    have := sum_le_sum fun a h => b a (mem_range.1 h); rw [sum_neg_distrib] at this; simp only [oS_eq] at E; /-> this : -∑ x ∈ range 3, dr (12 + x) ≤ ∑ i ∈ range 3, (cp i 0 / ‖RN i - p‖ - smv (cp i 1 * cp 3 1) (cp i 2 + cp 3 2) (‖RN i - p‖ ^ 2));  E : dr 3 ≤ … - (12 * (vk nv + kB - de0 - cp 3 8) + 2 * ∑ x ∈ range nL, ∑ x_1 ∈ range nL, FF nv x x_1 * ((P 1) (Lf x)) (Lf x_1)) -/ linarith
  --> f : F
  --> ⊢ (-(vk nv + kB - de0 - cp 3 8) * ((P 1) f) f + -qf nL (FF nv) fun i => ((P 1) (Lf i)) f) ≤ (fun f => hb n f - ((P (vb n p)) f) f + ((P (sb (cp 3 1) (cp 3 2) p)) f) f + qf nM (km 0) (cL f)) f
  have zf' (i) : Op (fk (fs i)) (ft (fs i)) (Lf i) = zf i := by by_cases h : i < nL <;> simp [fk, ft, fs, zf, h, Op1]
  have N : fN = fun i j => P (rb 5 (xz 0 (dr 5))) (fk (fs i) • Lf i) (fk (fs j) • Lf j)+K (rb 4 (xz 0 (dr 5))) (ft (fs i) • Lf i) (ft (fs j) • Lf j)+dl i j 0.0000000001 := by
    ext i j; refine congrArg (·+_) ((ct2 (u := pu) (m := fun a b => fp a b (fs i) (fs j)) ((fk (fs i)*fk (fs j)) • P (rb 5 (xz 0 (dr 5)))+(ft (fs i)*ft (fs j)) • K (rb 4 (xz 0 (dr 5)))) (fun a b => by rw [fp, iS_eq, iK_eq]; rfl) (nU+i) (nU+j)).trans ?_)
    --> i j : ℕ
    --> ⊢ (((fk (fs i) * fk (fs j)) • P (rb 5 (xz 0 (dr 5))) + (ft (fs i) * ft (fs j)) • K (rb 4 (xz 0 (dr 5)))) (ct pu (nU + i))) (ct pu (nU + j)) = …
    simp only [Lf, fu, LinearMap.add_apply, LinearMap.compl₁₂_apply, map_smul, LinearMap.smul_apply, smul_eq_mul]; /-> ⊢ fk (fs i) * fk (fs j) * ((P (rb 5 (xz 0 (dr 5)))) (ct pu (nU + i))) (ct pu (nU + j)) + ft (fs i) * ft (fs j) * ((K (rb 4 (xz 0 (dr 5)))) (ct pu (nU + i))) (ct pu (nU + j)) = fk (fs j) * (fk (fs i) * ((P (rb 5 (xz 0 (dr 5)))) (ct pu (nU + i))) (ct pu (nU + j))) + ft (fs j) * (ft (fs i) * ((K (rb 4 (xz 0 (dr 5)))) (ct pu (nU + i))) (ct pu (nU + j))) -/ ring
  obtain ⟨y, y1, y2⟩ := solve (n := m1) (N := fN) (r := zz f) (M := (1-th0)*Bf f f+vk nv*P 1 f f-P (rb (cw 3 0) p) f f-cp 3 7/2*K (gb _ b0 p) f f) fun y => by
    --> y : ℕ → ℝ
    --> ⊢ 2 * dot m1 y (zz f) - qf m1 fN y ≤ (1 - th0) * (Bf f) f + vk nv * ((P 1) f) f - ((P (rb (cw 3 0) p)) f) f - cp 3 7 / 2 * ((K (gb (cp 3 6) b0 p)) f) f
    have en {e} (he : e < 2) (x) := envl he (norm_nonneg (x-xz 0 (dr 5))) (d := ‖x-p‖) (by rw [norm_sub_rev x p]; linarith [norm_sub_le_norm_sub_add_norm_sub p x (xz 0 (dr 5))]) (norm_nonneg _)
    --> en : ∀ {e : ℕ}, e < 2 → ∀ (x : Space) (x_1 y : ℝ), 2 * x_1 * y ≤ rv (4 + e) (‖x - xz 0 (dr 5)‖ ^ 2) * x_1 ^ 2 + fab e (‖x - p‖ ^ 2) * y ^ 2
    have a (g) := (((hP 1 g f).mul 2).add (hP (rb (cw 3 0) p) f f)).le ((hP (rb 5 (xz 0 (dr 5))) g g).add ((hP 1 f f).mul ((1-th0)*kB+vk nv))) fun x => by
      --> g : F;  x : Space
      --> ⊢ 2 * (1 x * g x * f x) + (rb (cw 3 0) p) x * f x * f x ≤ (rb 5 (xz 0 (dr 5))) x * g x * g x + ((1 - th0) * kB + vk nv) * (1 x * f x * f x)
      have := en one_lt_two x (g x) (f x)
      --> this : 2 * g x * f x ≤ rv (4 + 1) (‖x - xz 0 (dr 5)‖ ^ 2) * g x ^ 2 + fab 1 (‖x - p‖ ^ 2) * f x ^ 2
      rw [fab, if_neg one_ne_zero] at this; simp only [rb_ap, BoundedContinuousFunction.coe_one, Pi.one_apply]; /-> this : 2 * g x * f x ≤ … + ((1 - th0) * kB + vk nv - rv (cw 3 0) (‖x - p‖ ^ 2)) * f x ^ 2  ⊢ 2 * (1 * g x * f x) + rv (cw 3 0) (‖x - p‖ ^ 2) * f x * f x ≤ rv 5 (‖x - xz 0 (dr 5)‖ ^ 2) * g x * g x + ((1 - th0) * kB + vk nv) * (1 * f x * f x) -/ linear_combination this
    --> a : ∀ (g : F), 2 * ((P 1) g) f + ((P (rb (cw 3 0) p)) f) f ≤ ((P (rb 5 (xz 0 (dr 5)))) g) g + ((1 - th0) * kB + vk nv) * ((P 1) f) f
    have b (g f) := (((hP 1 g f).mul 2).add ((hP (gb _ b0 p) f f).mul (cp 3 7/2))).le ((hP (rb 4 (xz 0 (dr 5))) g g).add ((hP 1 f f).mul ((1-th0)*kT))) fun x => by
      --> a : ∀ (g : F), 2 * ((P 1) g) f✝ + ((P (rb (cw 3 0) p)) f✝) f✝ ≤ ((P (rb 5 (xz 0 (dr 5)))) g) g + ((1 - th0) * kB + vk nv) * ((P 1) f✝) f✝
      --> g : F;  x : Space
      --> ⊢ 2 * (1 x * g x * f x) + cp 3 7 / 2 * ((gb (cp 3 6) b0 p) x * f x * f x) ≤ (rb 4 (xz 0 (dr 5))) x * g x * g x + (1 - th0) * kT * (1 x * f x * f x)
      have := en two_pos x (g x) (f x)
      --> this : 2 * g x * f x ≤ rv (4 + 0) (‖x - xz 0 (dr 5)‖ ^ 2) * g x ^ 2 + fab 0 (‖x - p‖ ^ 2) * f x ^ 2
      rw [fab, if_pos rfl] at this; simp only [rb_ap, gb_ap, gs, BoundedContinuousFunction.coe_one, Pi.one_apply]; /-> this : 2 * g x * f x ≤ … + ((1 - th0) * kT - cp 3 7 / 2 * rexp (-cp 3 6 * ‖x - p‖ ^ 2)) * f x ^ 2  ⊢ 2 * (1 * g x * f x) + cp 3 7 / 2 * (rexp (-cp 3 6 * ‖x - p‖ ^ 2) * f x * f x) ≤ rv 4 (‖x - xz 0 (dr 5)‖ ^ 2) * g x * g x + (1 - th0) * kT * (1 * f x * f x) -/ linear_combination this
    --> b : ∀ (g f : F), 2 * ((P 1) g) f + cp 3 7 / 2 * ((P (gb (cp 3 6) b0 p)) f) f ≤ ((P (rb 4 (xz 0 (dr 5)))) g) g + (1 - th0) * kT * ((P 1) f) f
    have e : dot m1 y (zz f) = P 1 (lc m1 y fun i => fk (fs i) • Lf i) f+K 1 (lc m1 y fun i => ft (fs i) • Lf i) f := by
      simp only [lc_l, dot, ← sum_add_distrib, zz, ← zf', Op_P, map_smul, LinearMap.smul_apply, smul_eq_mul, mul_add]
    rw [N, qf_add, qf_add, qf_dl, ← lc_q (P _) m1 y fun i => fk (fs i) • Lf i, ← lc_q (K _) m1 y fun i => ft (fs i) • Lf i, e, Bf_ap]
    generalize (lc m1 y fun i => fk (fs i) • Lf i) = u; generalize (lc m1 y fun i => ft (fs i) • Lf i) = v
    --> u v : F
    --> ⊢ 2 * (((P 1) u) f + ((K 1) v) f) - (((P (rb 5 (xz 0 (dr 5)))) u) u + ((K (rb 4 (xz 0 (dr 5)))) v) v + 1e-10 * dot m1 y y) ≤ (1 - th0) * (kB * ((P 1) f) f + kT * ((K 1) f) f) + vk nv * ((P 1) f) f - ((P (rb (cw 3 0) p)) f) f - …
    simp only [K_ap, Fin.sum_univ_three]; linear_combination a u+b (D 0 v) (D 0 f)+b (D 1 v) (D 1 f)+b (D 2 v) (D 2 f)+0.0000000001*dot_nn m1 y
  --> y : ℕ → ℝ;  y1 : ∀ i < m1, dot m1 y (fN i) = zz f i
  --> y2 : qf m1 fN y ≤ (1 - th0) * (Bf f) f + vk nv * ((P 1) f) f - ((P (rb (cw 3 0) p)) f) f - cp 3 7 / 2 * ((K (gb (cp 3 6) b0 p)) f) f
  have q := psq F2.far (cat m1 (zz f) y)
  --> q : 0 ≤ qf (m1 + m1) (fun i j => fQ i j + Lam * ∑ f ∈ range m1, fA i f * fA j f) (cat m1 (zz f) y)
  rw [qf_add, qf_mul, qf_gr, sum_eq_zero fun i hi => by
    --> q : 0 ≤ qf (m1 + m1) fQ (cat m1 (zz f) y) + Lam * ∑ k ∈ range m1, (dot (m1 + m1) (cat m1 (zz f) y) fun x => fA x k) ^ 2
    --> i : ℕ;  hi : i ∈ range m1  ⊢ (dot (m1 + m1) (cat m1 (zz f) y) fun x => fA x i) ^ 2 = 0
    have h := mem_range.1 hi
    --> h : i < m1
    change dot _ _ (cat m1 (fun j => dl i j (-1)) (fN i))^2 = 0
    --> ⊢ dot (m1 + m1) (cat m1 (zz f) y) (cat m1 (fun j => dl i j (-1)) (fN i)) ^ 2 = 0
    rw [dot_cat, dot_dl h, y1 i h]; ring] at q
  --> q : 0 ≤ qf (m1 + m1) fQ (cat m1 (zz f) y) + Lam * 0
  rw [show fQ = bd m1 (fun i j => Hm i j+(if i < nM ∧ j < nM then km 0 i j else 0)+if i < nL ∧ j < nL then FF nv i j else 0) fN by ext i j; simp only [fQ, bd, kz]] at q
  --> q : 0 ≤ qf (m1 + m1) (bd m1 (fun i j => (Hm i j + if i < nM ∧ j < nM then km 0 i j else 0) + if i < nL ∧ j < nL then FF nv i j else 0) fN) (cat m1 (zz f) y) + Lam * 0
  have nm := F2.fns.2.2.2.1
  --> nm : nM ≤ nL
  rw [qf_bd, qf_add, qf_add, qf_sm (by unfold m1; omega), qf_sm (by unfold m1; omega), qf_cx (n := nM) _ fun i h => zz_L f (h.trans_le nm), qf_cx (n := nL) _ fun i h => zz_L f h] at q
  --> q : 0 ≤ ((qf m1 Hm (zz f) + qf nM (km 0) fun i => cL f i) + qf nL (FF nv) fun i => cL f i) + qf m1 fN y + Lam * 0
  have u := coul c1 n p f; simp only [z] at u
  --> u : 1 * ((P (vb n p)) f) f ≤ ((P (rb (cw 3 0) p)) f) f + ((P (sb (cp 3 1) (cp 3 2) p)) f) f - cp 3 8 * ((P 1) f) f + 1 * cp 3 7 / 2 * ((K (gb (cp 3 6) ⋯ p)) f) f
  change _+-qf _ _ (cL f) ≤ _
  --> ⊢ … + -qf nL (FF nv) (cL f) ≤ …
  linear_combination q+y2+once f+u+hb_ge n f
theorem good (n) {X Z} (h : 0 ≤ X) (ne : ∀ a < 3, RN a ≠ xz X Z) : Good n (xz X Z) := by
  obtain ⟨C, r0, r1, r2⟩ := F2.cover; rw [abs_le] at r2
  --> C : ∀ i < 384, ∀ j < 832, cg i j < dz 19 ∧ vX (cv (cg i j) 0) ≤ ↑i / 32 ∧ ↑(i + 1) / 32 ≤ vX (cv (cg i j) 3) ∧ vZ (cv (cg i j) 0) ≤ ↑j / 32 - 13 ∧ ↑(j + 1) / 32 - 13 ≤ vZ (cv (cg i j) 3) ∨ dr 4 ^ 2 ≤ (↑i / 32) ^ 2 + dd (↑j / 32 - 13) (↑(j + 1) / 32 - 13) (dr 5)
  --> r0 : 0 ≤ dr 4;  r1 : dr 4 ≤ 12;  r2 : -1 ≤ dr 5 ∧ dr 5 ≤ 1
  obtain k | k := le_or_gt (dr 4) ‖xz X Z-xz 0 (dr 5)‖; /-> k : dr 4 ≤ ‖xz X Z - xz 0 (dr 5)‖ -/ exact far n k
  --> k : ‖xz X Z - xz 0 (dr 5)‖ < dr 4
  replace k := pow_lt_pow_left₀ k (norm_nonneg _) two_ne_zero; rw [norm_sub_rev, xz2, sub_zero] at k
  --> k : X ^ 2 + (Z - dr 5) ^ 2 < dr 4 ^ 2
  have r3 := pow_le_pow_left₀ r0 r1 2
  --> r3 : dr 4 ^ 2 ≤ 12 ^ 2
  have a := abs_lt_of_sq_lt_sq' (a := X) (b := 12) (by linarith [sq_nonneg (Z-dr 5)]) (by norm_num)
  --> a : -12 < X ∧ X < 12
  have b := abs_lt_of_sq_lt_sq' (a := Z-dr 5) (b := 12) (by linarith [sq_nonneg X]) (by norm_num)
  --> b : -12 < Z - dr 5 ∧ Z - dr 5 < 12
  have fl (x : ℝ) (N : ℕ) (a : 0 ≤ x) (b : x < N) : ∃ i < N, (i:ℝ) ≤ x ∧ x < i+1 := ⟨⌊x⌋₊, (Nat.floor_lt a).2 b, Nat.floor_le a, Nat.lt_floor_add_one x⟩
  obtain ⟨i, hi, i0, i1⟩ := fl (32*X) 384 (by linarith) (by push_cast; /-> ⊢ 32 * X < 384 -/ linarith)
  --> i : ℕ;  hi : i < 384;  i0 : ↑i ≤ 32 * X;  i1 : 32 * X < ↑i + 1
  obtain ⟨j, hj, j0, j1⟩ := fl (32*(Z+13)) 832 (by linarith) (by push_cast; /-> ⊢ 32 * (Z + 13) < 832 -/ linarith)
  --> j : ℕ;  hj : j < 832;  j0 : ↑j ≤ 32 * (Z + 13);  j1 : 32 * (Z + 13) < ↑j + 1
  obtain ⟨c, x0, x1, z0, z1⟩ | c := C i hi j hj
  --> c : cg i j < dz 19;  x0 : vX (cv (cg i j) 0) ≤ ↑i / 32;  x1 : ↑(i + 1) / 32 ≤ vX (cv (cg i j) 3)
  --> z0 : vZ (cv (cg i j) 0) ≤ ↑j / 32 - 13;  z1 : ↑(j + 1) / 32 - 13 ≤ vZ (cv (cg i j) 3)
  · push_cast at x1 z1; /-> x1 : (↑i + 1) / 32 ≤ vX (cv (cg i j) 3);  z1 : (↑j + 1) / 32 - 13 ≤ vZ (cv (cg i j) 3) -/ exact near n c (by linarith) (by linarith) (by linarith) (by linarith) ne
  --> c : dr 4 ^ 2 ≤ (↑i / 32) ^ 2 + dd (↑j / 32 - 13) (↑(j + 1) / 32 - 13) (dr 5)
  · have u := dd_le (a := j/32-13) (b := (j+1:ℕ)/32-13) (x := Z) (dr 5) (by linarith) (by push_cast; /-> ⊢ Z ≤ (↑j + 1) / 32 - 13 -/ linarith)
    --> u : dd (↑j / 32 - 13) (↑(j + 1) / 32 - 13) (dr 5) ≤ (Z - dr 5) ^ 2
    have v := pow_le_pow_left₀ (a := (i:ℝ)/32) (b := X) (by positivity) (by linarith) 2; /-> v : (↑i / 32) ^ 2 ≤ X ^ 2 -/ linarith
end Q
end
noncomputable section
namespace Q
open MeasureTheory Real Finset Numerics Function
abbrev El := Fin 12
abbrev XX := El → Space
section
variable {Y : Type} [MeasureSpace Y] {u v : Y → ℝ} {a b : ℝ}
def HX (u : Y → ℝ) (a : ℝ) := Integrable u ∧ ∫ x, u x = a
lemma HX.add (h : HX u a) (k : HX v b) : HX (fun x => u x+v x) (a+b) := ⟨h.1.add k.1, by rw [integral_add h.1 k.1, h.2, k.2]⟩
lemma HX.mul (h : HX u a) (c : ℝ) : HX (fun x => c*u x) (c*a) := ⟨h.1.const_mul c, by rw [integral_const_mul, h.2]⟩
lemma HX.le (h : HX u a) (k : HX v b) (l : ∀ x, u x ≤ v x) : a ≤ b := h.2 ▸ k.2 ▸ integral_mono h.1 k.1 l
lemma HX.lae (h : HX u a) (k : HX v b) (l : ∀ᵐ x, u x ≤ v x) : a ≤ b := h.2 ▸ k.2 ▸ integral_mono_ae h.1 k.1 l
lemma HX.cg (h : HX u a) (k : ∀ x, u x = v x) : HX v a := funext k ▸ h
lemma HX.sum {ι} (s : Finset ι) {u : ι → Y → ℝ} {a : ι → ℝ} (h : ∀ i ∈ s, HX (u i) (a i)) : HX (fun x => ∑ i ∈ s, u i x) (∑ i ∈ s, a i) :=
  ⟨integrable_finset_sum _ fun i k => (h i k).1, by rw [integral_finset_sum _ fun i k => (h i k).1]; exact sum_congr rfl fun i k => (h i k).2⟩
def Bd (u : Y → ℝ) := Measurable u ∧ ∃ C, ∀ x, |u x| ≤ C
lemma Bd.int (h : Bd u) (k : Integrable v) : Integrable fun x => u x*v x := k.bdd_mul h.1.aestronglyMeasurable (.of_forall h.2.choose_spec)
lemma Bd.mul (h : Bd u) (k : Bd v) : Bd fun x => u x*v x := by
  obtain ⟨a, C, b⟩ := h; obtain ⟨c, E, d⟩ := k
  exact ⟨a.mul c, C*E, fun x => by rw [abs_mul]; exact mul_le_mul (b x) (d x) (abs_nonneg _) ((abs_nonneg _).trans (b x))⟩
lemma bdB (g : BC) {m : Y → Space} (h : Measurable m) : Bd fun x => g (m x) := ⟨g.continuous.measurable.comp h, ‖g‖, fun x => g.norm_coe_le_norm _⟩
lemma bdF (g : F) {m : Y → Space} (h : Measurable m) : Bd fun x => g (m x) := bdB g.toBoundedContinuousFunction h
end
def wd (x : Space) : ℝ := ((1+‖x‖)^4)⁻¹
lemma wd0 (x) : 0 ≤ wd x := by unfold wd; positivity
lemma wd1 (x) : wd x ≤ 1 := inv_le_one_of_one_le₀ (one_le_pow₀ (by simp))
lemma wdI : Integrable wd := by
  refine (integrable_one_add_norm (E := Space) (r := 4) (by simp; norm_num)).congr (.of_forall fun x => ?_)
  simp only [wd]; rw [rpow_neg (by positivity)]; norm_cast
lemma wdF (f : F) : ∃ C, ∀ x, |f x| ≤ C*wd x := by
  refine ⟨_, fun x => (le_div_iff₀' (by positivity)).2 (le_of_eq_of_le ?_ (SchwartzMap.one_add_le_sup_seminorm_apply (𝕜 := ℝ) (m := (4,0)) le_rfl le_rfl f x))⟩
  simp
def Ni (u : XX → ℝ) := Measurable u ∧ ∃ C, 0 ≤ C ∧ ∀ x, |u x| ≤ C*∏ i, wd (x i)
lemma wdP (s : Finset El) (x : XX) : ∏ i, wd (x i) ≤ ∏ i ∈ s, wd (x i) := by
  rw [← prod_mul_prod_compl s]; /-> ⊢ (∏ i ∈ s, wd (x i)) * ∏ i ∈ sᶜ, wd (x i) ≤ ∏ i ∈ s, wd (x i) -/ exact mul_le_of_le_one_right (prod_nonneg fun _ _ => wd0 _) (prod_le_one (fun _ _ => wd0 _) fun _ _ => wd1 _)
section
variable {u v : XX → ℝ}
lemma Ni.int (h : Ni u) : Integrable u := by
  obtain ⟨m, C, _, h⟩ := h
  --> m : Measurable u;  C : ℝ;  left✝ : 0 ≤ C;  h : ∀ (x : XX), |u x| ≤ C * ∏ i, wd (x i)
  exact ((Integrable.fintype_prod fun _ : El => wdI).const_mul C).mono' m.aestronglyMeasurable (.of_forall h)
lemma Ni.hx (h : Ni u) : HX u (∫ x, u x) := ⟨h.int, rfl⟩
lemma Ni.le (h : Ni u) (s : Finset El) : ∃ C, ∀ x, |u x| ≤ C*∏ i ∈ s, wd (x i) := by
  obtain ⟨m, C, c, h⟩ := h; /-> m : Measurable u;  C : ℝ;  c : 0 ≤ C;  h : ∀ (x : XX), |u x| ≤ C * ∏ i, wd (x i) -/ exact ⟨C, fun x => (h x).trans (mul_le_mul_of_nonneg_left (wdP ..) c)⟩
lemma Ni.bd (h : Ni u) : Bd u := ⟨h.1, by simpa using h.le ∅⟩
lemma Ni.mul (h : Ni u) (k : Bd v) : Ni fun x => v x*u x := by
  obtain ⟨m, C, c, h⟩ := h; obtain ⟨n, E, k⟩ := k; have e := (abs_nonneg _).trans (k 0)
  --> m : Measurable u;  C : ℝ;  c : 0 ≤ C;  h : ∀ (x : XX), |u x| ≤ C * ∏ i, wd (x i);  n : Measurable v
  --> E : ℝ;  k : ∀ (x : XX), |v x| ≤ E;  e : 0 ≤ E
  exact ⟨n.mul m, E*C, by positivity, fun x => by rw [abs_mul, mul_assoc]; /-> x : XX  ⊢ |v x| * |u x| ≤ E * (C * ∏ i, wd (x i)) -/ exact mul_le_mul (k x) (h x) (abs_nonneg _) e⟩
lemma Ni.mF (h : Ni u) (g : F) (i : El) : Ni fun x => g (x i)*u x := h.mul (bdF g (measurable_pi_apply i))
lemma Ni.sl (h : Ni u) (i x) : Integrable fun y => u (update x i y) := by
  obtain ⟨C, k⟩ := h.le {i}
  --> C : ℝ;  k : ∀ (x : XX), |u x| ≤ C * ∏ i ∈ {i}, wd (x i)
  exact (wdI.const_mul C).mono' (h.1.comp (measurable_update x)).aestronglyMeasurable (.of_forall fun y => by simpa using k (update x i y))
def u2 (i j : El) (x : XX) (z : Space × Space) := update (update x i z.1) j z.2
lemma u2m (i j x) : Measurable (u2 i j x) := by unfold u2; apply Continuous.measurable; /-> ⊢ Continuous fun z => update (update x i z.1) j z.2 -/ fun_prop
lemma Ni.sl2 (h : Ni u) {i j} (n : i ≠ j) (x) : Integrable fun z => u (u2 i j x z) := by
  obtain ⟨C, k⟩ := h.le {i,j}
  --> C : ℝ;  k : ∀ (x : XX), |u x| ≤ C * ∏ i ∈ {i, j}, wd (x i)
  exact ((wdI.mul_prod wdI).const_mul C).mono' (h.1.comp (u2m ..)).aestronglyMeasurable (.of_forall fun y => by simpa [u2, n] using k (u2 i j x y))
lemma Ni.J (h : Ni u) (f : F) (i) : Ni fun x => f (x i)*∫ y, u (update x i y) := by
  obtain ⟨m, C, c, h⟩ := h; obtain ⟨E, k⟩ := wdF f
  --> m : Measurable u;  C : ℝ;  c : 0 ≤ C;  h : ∀ (x : XX), |u x| ≤ C * ∏ i, wd (x i);  E : ℝ
  --> k : ∀ (x : Space), |f x| ≤ E * wd x
  refine ⟨(bdF f (measurable_pi_apply i)).1.mul (m.comp measurable_update').stronglyMeasurable.integral_prod_right'.measurable, |E*C*∫ y, wd y|, abs_nonneg _, fun x => ?_⟩
  --> x : XX
  --> ⊢ |(fun x => f (x i) * ∫ (y : Space), u (update x i y)) x| ≤ |E * C * ∫ (y : Space), wd y| * ∏ i, wd (x i)
  have := norm_integral_le_of_norm_le (f := fun y => u (update x i y)) (wdI.const_mul (C*∏ j : Fin 11, wd (x (i.succAbove j)))) (.of_forall fun y => (h _).trans_eq (by rw [Fin.prod_univ_succAbove _ i]; simp; /-> y : Space  ⊢ C * (wd y * ∏ x_1, wd (x (Fin.succAbove i x_1))) = (C * ∏ x_1, wd (x (Fin.succAbove i x_1))) * wd y -/ ring))
  --> this : ‖∫ (x_1 : Space), u (update x i x_1)‖ ≤ ∫ (x_1 : Space), (C * ∏ j, wd (x (Fin.succAbove i j))) * wd x_1
  refine le_trans ?_ (mul_le_mul_of_nonneg_right (le_abs_self _) (prod_nonneg fun _ _ => wd0 _))
  --> ⊢ |(fun x => f (x i) * ∫ (y : Space), u (update x i y)) x| ≤ (E * C * ∫ (y : Space), wd y) * ∏ i, wd (x i)
  rw [abs_mul]; refine (mul_le_mul (k _) this (abs_nonneg _) ((abs_nonneg _).trans (k _))).trans_eq ?_
  --> ⊢ E * wd (x i) * ∫ (x_1 : Space), (C * ∏ j, wd (x (Fin.succAbove i j))) * wd x_1 = …
  rw [integral_const_mul, Fin.prod_univ_succAbove _ i]; /-> ⊢ E * wd (x i) * (… * ∫ (a : Space), wd a) = (E * C * ∫ (y : Space), wd y) * (wd (x i) * ∏ i_1, wd (x (Fin.succAbove i i_1))) -/ ring
lemma swM (i : El) : MeasurePreserving (fun z : XX × Space => (update z.1 i z.2, z.1 i)) := by
  have a := volume_preserving_piFinSuccAbove (fun _ : El => Space) i
  --> a : MeasurePreserving (⇑(MeasurableEquiv.piFinSuccAbove (fun x => Space) i)) volume volume
  have I := MeasurePreserving.id (volume : Measure Space)
  --> I : MeasurePreserving id volume volume
  have b := measurePreserving_prodAssoc (volume : Measure Space) (volume : Measure (Fin 11 → Space)) (volume : Measure Space)
  --> b : MeasurePreserving (⇑MeasurableEquiv.prodAssoc) ((volume.prod volume).prod volume) (volume.prod (volume.prod volume))
  have := ((a.symm.comp Measure.measurePreserving_swap).prod I).comp (Measure.measurePreserving_swap.comp (b.comp (a.prod I)))
  --> this : MeasurePreserving (Prod.map (⇑(MeasurableEquiv.piFinSuccAbove (fun x => Space) i).symm ∘ Prod.swap) id ∘ Prod.swap ∘ ⇑MeasurableEquiv.prodAssoc ∘ Prod.map (⇑(MeasurableEquiv.piFinSuccAbove (fun x => Space) i)) id) (volume.prod volume) (volume.prod volume)
  refine cast (congrArg (MeasurePreserving · _ _) ?_) this
  --> ⊢ Prod.map (⇑(MeasurableEquiv.piFinSuccAbove (fun x => Space) i).symm ∘ Prod.swap) id ∘ Prod.swap ∘ ⇑MeasurableEquiv.prodAssoc ∘ Prod.map (⇑(MeasurableEquiv.piFinSuccAbove (fun x => Space) i)) id = fun z => (update z.1 i z.2, z.1 i)
  funext z; refine Prod.ext ?_ rfl
  --> z : (Fin (11 + 1) → Space) × Space  ⊢ ((… ∘ …) z).1 = (update z.1 i z.2, z.1 i).1
  exact Fin.insertNth_removeNth i z.2 z.1
lemma swI (i : El) {H : XX × Space → ℝ} (h : Integrable H) : HX (fun x => ∫ y, H (update x i y, x i)) (∫ x, ∫ y, H (x,y)) := by
  have k := (swM i).integrable_comp_of_integrable h
  --> k : Integrable (H ∘ fun z => (update z.1 i z.2, z.1 i)) volume
  refine ⟨k.integral_prod_left, (integral_prod _ k).symm.trans (Eq.trans ?_ (integral_prod _ h))⟩
  --> ⊢ ∫ (z : XX × Space), (H ∘ fun z => (update z.1 i z.2, z.1 i)) z ∂volume.prod volume = ∫ (z : XX × Space), H z ∂volume.prod volume
  have := integral_map (μ := volume) (swM i).measurable.aemeasurable (f := H) (by rw [(swM i).map_eq]; /-> ⊢ AEStronglyMeasurable H volume -/ exact h.1)
  --> this : ∫ (y : (El → Space) × Space), H y ∂Measure.map (fun z => (update z.1 i z.2, z.1 i)) volume = ∫ (x : XX × Space), H (update x.1 i x.2, x.1 i)
  rw [(swM i).map_eq] at this; /-> this : ∫ (y : (El → Space) × Space), H y ∂volume = ∫ (x : XX × Space), H (update x.1 i x.2, x.1 i) -/ exact this.symm
lemma aeN (i : El) {R : XX → Space} (m : Measurable R) (h : ∀ x y, R (update x i y) = R x) : ∀ᵐ x : XX, x i ≠ R x := by
  have : ∀ᵐ z : XX × Space, z.2 ≠ R z.1 := (Measure.ae_prod_iff_ae_ae (measurableSet_eq_fun measurable_snd (m.comp measurable_fst)).compl).2 (.of_forall fun x => Measure.ae_ne volume (R x))
  filter_upwards [Measure.ae_ae_of_ae_prod ((swM i).quasiMeasurePreserving.ae this)] with x k
  --> x : XX;  k : ∀ᵐ (y : Space), x i ≠ R (update x i y)
  obtain ⟨y, k⟩ := k.exists; /-> y : Space;  k : x i ≠ R (update x i y) -/ rwa [h] at k
lemma omE : ∃ f : F, (∀ x, 0 ≤ f x) ∧ ∫ x, f x = 1 :=
  let b : ContDiffBump (0 : Space) := default
  ⟨(b.hasCompactSupport_normed (μ := volume)).toSchwartzMap b.contDiff_normed, b.nonneg_normed, b.integral_normed⟩
def om := omE.choose
lemma om0 : ∀ x, 0 ≤ om x := omE.choose_spec.1
lemma om1 : ∫ x, om x = 1 := omE.choose_spec.2
lemma tot (i) {a} (h : HX u a) : HX (fun x => om (x i)*∫ y, u (update x i y)) a := by
  have := swI i (h.1.mul_prod (om.integrable (μ := volume)))
  --> this : HX (fun x => ∫ (y : Space), u (update x i y, x i).1 * om (update x i y, x i).2) (∫ (x : XX) (y : Space), u (x, y).1 * om (x, y).2)
  simp only [integral_const_mul, integral_mul_const, om1, mul_one, h.2] at this
  --> this : HX (fun x => (∫ (a : Space), u (update x i a)) * om (x i)) a
  exact this.cg fun x => mul_comm ..
lemma Ni.tot2 (h : Ni u) {i j} (n : i ≠ j) : HX (fun x => om (x i)*om (x j)*∫ z, u (u2 i j x z)) (∫ x, u x) := by
  refine (tot i (tot j h.hx)).cg fun x => ?_
  --> x : El → Space
  --> ⊢ om (x i) * ∫ (y : Space), om (update x i y j) * ∫ (y_1 : Space), u (update (update x i y) j y_1) = …
  simp only [update_of_ne n.symm, integral_const_mul, mul_assoc]; congr 2; /-> ⊢ ∫ (a : Space) (y : Space), u (update (update x i a) j y) = ∫ (z : Space × Space), u (u2 i j x z) -/ exact (integral_prod _ (h.sl2 n x)).symm
lemma Ni.adj (h : Ni u) (k : Ni v) (i) : ∫ x, (∫ y, u (update x i y))*v x = ∫ x, u x*∫ y, v (update x i y) := by
  obtain ⟨C, l⟩ := k.le {i}
  --> C : ℝ;  l : ∀ (x : XX), |v x| ≤ C * ∏ i ∈ {i}, wd (x i)
  have := (swI i (H := fun z => u z.1*v (update z.1 i z.2)) ((h.int.norm.mul_prod (wdI.const_mul C)).mono' ((h.1.comp measurable_fst).mul (k.1.comp measurable_update')).aestronglyMeasurable (.of_forall fun z => by
    --> z : XX × Space  ⊢ ‖u z.1 * v (update z.1 i z.2)‖ ≤ ‖u z.1‖ * (C * wd z.2)
    rw [norm_mul]; exact mul_le_mul_of_nonneg_left (by simpa using l (update z.1 i z.2)) (norm_nonneg _)))).2
  --> this : ∫ (x : El → Space), (fun x => ∫ (y : Space), u (update x i y, x i).1 * v (update (update x i y, x i).1 i (update x i y, x i).2)) x = ∫ (x : XX) (y : Space), u (x, y).1 * v (update (x, y).1 i (x, y).2)
  simpa [integral_const_mul, integral_mul_const] using this
lemma niC (h : Continuous u) (k : HasCompactSupport u) : Ni u := by
  obtain ⟨C, l⟩ := (k.mul_right (f' := fun x => ∏ i, (1+‖x i‖)^4)).exists_bound_of_continuous (by fun_prop)
  --> C : ℝ;  l : ∀ (x : XX), ‖(u * fun x => ∏ i, (1 + ‖x i‖) ^ 4) x‖ ≤ C
  refine ⟨h.measurable, C, (norm_nonneg _).trans (l 0), fun x => ?_⟩
  --> x : XX  ⊢ |u x| ≤ C * ∏ i, wd (x i)
  have p : 0 < ∏ i, (1+‖x i‖)^4 := by positivity
  simp only [wd, prod_inv_distrib]; refine (le_div_iff₀ p).2 ?_
  --> ⊢ |u x| * ∏ i, (1 + ‖x i‖) ^ 4 ≤ C
  have := l x; /-> this : ‖(u * fun x => ∏ i, (1 + ‖x i‖) ^ 4) x‖ ≤ C -/ rwa [Pi.mul_apply, norm_mul, norm_of_nonneg p.le] at this
lemma niP (f : El → F) : Ni fun x => ∏ i, f i (x i) := by
  choose C h using fun i => wdF (f i)
  --> C : El → ℝ;  h : ∀ (i : El) (x : Space), |(f i) x| ≤ C i * wd x
  refine ⟨by apply Continuous.measurable; fun_prop, ∏ i, |C i|, by positivity, fun x => ?_⟩
  --> x : XX  ⊢ |(fun x => ∏ i, (f i) (x i)) x| ≤ (∏ i, |C i|) * ∏ i, wd (x i)
  rw [abs_prod, ← prod_mul_distrib]; /-> ⊢ ∏ x_1, |(f x_1) (x x_1)| ≤ ∏ x_1, |C x_1| * wd (x x_1) -/ exact prod_le_prod (fun _ _ => abs_nonneg _) fun i _ => (h i _).trans (mul_le_mul_of_nonneg_right (le_abs_self _) (wd0 _))
end
def NS : Submodule ℝ (XX → ℝ) where
  carrier := {u | Ni u}
  zero_mem' := ⟨measurable_const, 0, le_rfl, by simp⟩
  add_mem' := fun ⟨m, C, c, h⟩ ⟨n, E, e, k⟩ => ⟨m.add n, C+E, by positivity, fun x => (abs_add_le _ _).trans (by linarith [h x, k x])⟩
  smul_mem' c _ h := Ni.mul h ⟨measurable_const, |c|, fun _ => le_rfl⟩
lemma ni (u : NS) : Ni u.1 := u.2
lemma ni2 (u v : NS) : Ni fun x => u.1 x*v.1 x := (ni v).mul (ni u).bd
def ip : NS →ₗ[ℝ] NS →ₗ[ℝ] ℝ := LinearMap.mk₂ ℝ (fun u v : NS => ∫ x, u.1 x*v.1 x)
  (fun f g h => by rw [← integral_add (ni2 ..).int (ni2 ..).int]; simp [add_mul]) (fun f g h => by simp [mul_assoc, integral_const_mul])
  (fun f g h => by rw [← integral_add (ni2 ..).int (ni2 ..).int]; simp [mul_add]) (fun f g h => by simp [mul_left_comm _ f, integral_const_mul])
lemma ip_ap (u v) : ip u v = ∫ x, u.1 x*v.1 x := rfl
lemma ip_sy (u v) : ip u v = ip v u := by simp only [ip_ap, mul_comm]
lemma ip_nn (u) : 0 ≤ ip u u := integral_nonneg fun _ => mul_self_nonneg _
def eo (i : El) (f g : F) : NS →ₗ[ℝ] NS where
  toFun u := ⟨fun x => f (x i)*∫ y, g y*u.1 (update x i y), by have := ((ni u).mF g i).J f i; simp only [update_self] at this; /-> this : Ni fun x => f (x i) * ∫ (y : Space), g y * ↑u (update x i y)  ⊢ (fun x => f (x i) * ∫ (y : Space), g y * ↑u (update x i y)) ∈ NS -/ exact this⟩
  map_add' u v := by
    --> ⊢ ⟨fun x => f (x i) * ∫ (y : Space), g y * ↑(u + v) (update x i y), ⋯⟩ = ⟨fun x => f (x i) * ∫ (y : Space), g y * ↑u (update x i y), ⋯⟩ + ⟨fun x => f (x i) * ∫ (y : Space), g y * ↑v (update x i y), ⋯⟩
    ext x; have k (u : NS) := ((ni u).mF g i).sl i x; simp only [update_self] at k
    --> x : XX;  k : ∀ (u : ↥NS), Integrable (fun y => g y * ↑u (update x i y)) volume  ⊢ ↑… x = ↑(… + …) x
    simp [mul_add, integral_add (k u) (k v)]
  map_smul' c u := by ext x; /-> x : XX  ⊢ ↑⟨fun x => f (x i) * ∫ (y : Space), g y * ↑(c • u) (update x i y), ⋯⟩ x = ↑((RingHom.id ℝ) c • ⟨fun x => f (x i) * ∫ (y : Space), g y * ↑u (update x i y), ⋯⟩) x -/ simp [mul_left_comm _ c, integral_const_mul]
lemma eo_ap (i f g u x) : (eo i f g u).1 x = f (x i)*∫ y, g y*u.1 (update x i y) := rfl
lemma eo_adj (i f g u v) : ip (eo i f g u) v = ip u (eo i g f v) := by
  have := ((ni u).mF g i).adj ((ni v).mF f i) i
  --> this : ∫ (x : El → Space), (∫ (y : Space), g (update x i y i) * ↑u (update x i y)) * (f (x i) * ↑v x) = ∫ (x : XX), g (x i) * ↑u x * ∫ (y : Space), f (update x i y i) * ↑v (update x i y)
  simp only [ip_ap, eo_ap, update_self] at this ⊢
  --> this : ∫ (x : El → Space), (∫ (y : Space), g y * ↑u (update x i y)) * (f (x i) * ↑v x) = ∫ (x : XX), g (x i) * ↑u x * ∫ (y : Space), f y * ↑v (update x i y)
  --> ⊢ ∫ (x : XX), (f (x i) * ∫ (y : Space), g y * ↑u (update x i y)) * ↑v x = ∫ (x : XX), ↑u x * (g (x i) * ∫ (y : Space), f y * ↑v (update x i y))
  convert this using 3 <;> ring
lemma eo_eo (i f g f' g' u) : eo i f g (eo i f' g' u) = P 1 g f' • eo i f g' u := by
  ext x; simp [eo_ap, P_ap, ← mul_assoc, integral_mul_const, -mul_eq_mul_right_iff]; /-> x : XX  ⊢ (f (x i) * ∫ (a : Space), g a * f' a) * ∫ (y : Space), g' y * ↑u (update x i y) = (∫ (x : Space), g x * f' x) * f (x i) * ∫ (y : Space), g' y * ↑u (update x i y) -/ ring
lemma eo2 {i j} (n : i ≠ j) (f g f' g' u x) : (eo i f g (eo j f' g' u)).1 x = f (x i)*f' (x j)*∫ z, g z.1*g' z.2*u.1 (u2 i j x z) := by
  have := integral_prod _ ((((ni u).mF g' j).mF g i).sl2 n x)
  --> this : ∫ (z : Space × Space), g (u2 i j x z i) * (g' (u2 i j x z j) * ↑u (u2 i j x z)) ∂volume.prod volume = ∫ (x_1 : Space) (y : Space), g (u2 i j x (x_1, y) i) * (g' (u2 i j x (x_1, y) j) * ↑u (u2 i j x (x_1, y)))
  simp only [eo_ap, u2, update_self, update_of_ne n, update_of_ne n.symm, mul_assoc, integral_const_mul] at this ⊢
  --> this : ∫ (z : Space × Space), g z.1 * (g' z.2 * ↑u (update (update x i z.1) j z.2)) ∂volume.prod volume = ∫ (x_1 : Space), g x_1 * ∫ (a : Space), g' a * ↑u (update (update x i x_1) j a)
  --> ⊢ f (x i) * ∫ (y : Space), g y * (f' (x j) * ∫ (y_1 : Space), g' y_1 * ↑u (update (update x i y) j y_1)) = f (x i) * (f' (x j) * ∫ (z : Space × Space), g z.1 * (g' z.2 * ↑u (update (update x i z.1) j z.2)))
  erw [this]; rw [← integral_const_mul (f' _)]; /-> ⊢ … = f (x i) * ∫ (a : Space), f' (x j) * (g a * ∫ (a_1 : Space), g' a_1 * ↑u (update (update x i a) j a_1)) -/ simp only [mul_left_comm]
lemma eo_cm {i j} (n : i ≠ j) (f g f' g' u) : eo i f g (eo j f' g' u) = eo j f' g' (eo i f g u) := by
  ext x; rw [eo2 n, eo2 n.symm, mul_comm (f _)]; congr 1; refine (integral_prod_swap _).symm.trans ?_
  --> x : XX
  --> ⊢ ∫ (z : Space × Space), g z.swap.1 * g' z.swap.2 * ↑u (u2 i j x z.swap) ∂volume.prod volume = ∫ (z : Space × Space), g' z.1 * g z.2 * ↑u (u2 j i x z)
  congr 1; ext z; simp only [u2, update_comm n, Prod.swap]; /-> z : Space × Space  ⊢ g z.2 * g' z.1 * ↑u (update (update x j z.1) i z.2) = g' z.1 * g z.2 * ↑u (update (update x j z.1) i z.2) -/ ring
def pm (i j : El) : NS →ₗ[ℝ] NS where
  toFun u := ⟨fun x => u.1 (x ∘ Equiv.swap i j), by
    --> ⊢ (fun x => ↑u (x ∘ ⇑(Equiv.swap i j))) ∈ NS
    obtain ⟨m, C, c, h⟩ := ni u
    --> m : Measurable ↑u;  C : ℝ;  c : 0 ≤ C;  h : ∀ (x : XX), |↑u x| ≤ C * ∏ i, wd (x i)
    exact ⟨m.comp (measurable_pi_lambda _ fun _ => measurable_pi_apply _), C, c, fun x => (h _).trans_eq (by rw [← Equiv.prod_comp (Equiv.swap i j) fun k => wd (x k)]; /-> x : XX  ⊢ C * ∏ i_1, wd ((x ∘ ⇑(Equiv.swap i j)) i_1) = C * ∏ i_1, wd (x ((Equiv.swap i j) i_1)) -/ rfl)⟩⟩
  map_add' _ _ := rfl
  map_smul' _ _ := rfl
lemma pm_ap (i j u x) : (pm i j u).1 x = u.1 (x ∘ Equiv.swap i j) := rfl
lemma pm_ip (i j u v) : ip (pm i j u) (pm i j v) = ip u v :=
  (volume_measurePreserving_piCongrLeft (fun _ : El => Space) (Equiv.swap i j)).symm.integral_comp' fun x => u.1 x*v.1 x
lemma pm_eo (i j k f g u) : pm i j (eo k f g u) = eo (Equiv.swap i j k) f g (pm i j u) := by
  ext x; /-> x : XX  ⊢ ↑((pm i j) ((eo k f g) u)) x = ↑((eo ((Equiv.swap i j) k) f g) ((pm i j) u)) x -/ simp [pm_ap, eo_ap, update_comp_equiv]
lemma eo_pm {i j} (n : i ≠ j) (f g f' g' u) : eo i f g (eo j f' g' (pm i j u)) = eo i f g' (eo j f' g u) := by
  ext x; rw [eo2 n, eo2 n]; congr 1; refine (integral_prod_swap _).symm.trans ?_
  --> x : XX
  --> ⊢ ∫ (z : Space × Space), g z.swap.1 * g' z.swap.2 * ↑((pm i j) u) (u2 i j x z.swap) ∂volume.prod volume = ∫ (z : Space × Space), g' z.1 * g z.2 * ↑u (u2 i j x z)
  congr 1; ext z; rw [pm_ap, mul_comm (g _)]; refine congrArg _ (congrArg u.1 ?_); funext k
  --> z : Space × Space;  k : El  ⊢ (u2 i j x z.swap ∘ ⇑(Equiv.swap i j)) k = u2 i j x z k
  simp only [u2, comp, update_apply, Equiv.swap_apply_def, Prod.swap]; /-> ⊢ (if (if k = i then j else if k = j then i else k) = j then z.1 else if (if k = i then j else if k = j then i else k) = i then z.2 else x (if k = i then j else if k = j then i else k)) = if k = j then z.2 else if k = i then z.1 else x k -/ grind
lemma pm3 {i j k : El} (a : i ≠ j) (b : i ≠ k) (c : j ≠ k) (u) : pm i k u = pm i j (pm i k (pm j k u)) := by
  ext x; simp only [pm_ap]; refine congrArg u.1 ?_; funext l; simp only [comp]; congr 1; simp only [Equiv.swap_apply_def]; /-> x : XX;  l : El  ⊢ (long) -/ grind
lemma asy {s : Finset El} {i} {u : NS} (n : i ∉ s) (h : ∀ j ∈ s, ∀ k ∈ s, j ≠ k → pm j k u = -u) : ∑ j ∈ s, ip u (pm i j u) ≤ ip u u := by
  have a : ∀ k ∈ s, ∑ j ∈ s, ip (pm i j u) (pm i k u) = ip u u+(1-s.card)*ip u (pm i k u) := fun k hk => by
    --> k : El;  hk : k ∈ s
    --> ⊢ ∑ j ∈ s, (ip ((pm i j) u)) ((pm i k) u) = (ip u) u + (1 - ↑(#s)) * (ip u) ((pm i k) u)
    rw [sum_congr rfl (g := fun j => (if j = k then ip u u+ip u (pm i k u) else 0)-ip u (pm i k u))]
    --> ⊢ ∑ j ∈ s, ((if j = k then (ip u) u + (ip u) ((pm i k) u) else 0) - (ip u) ((pm i k) u)) = …
    · simp [hk]; /-> ⊢ (ip u) u + (ip u) ((pm i k) u) - ↑(#s) * (ip u) ((pm i k) u) = (ip u) u + (1 - ↑(#s)) * (ip u) ((pm i k) u) -/ ring
    --> ⊢ ∀ x ∈ s, (ip ((pm i x) u)) ((pm i k) u) = (if x = k then (ip u) u + (ip u) ((pm i k) u) else 0) - (ip u) ((pm i k) u)
    intro j hj; split_ifs with e
    --> j : El;  hj : j ∈ s;  e : j = k
    --> ⊢ (ip ((pm i j) u)) ((pm i k) u) = (ip u) u + (ip u) ((pm i k) u) - (ip u) ((pm i k) u)
    · rw [e, pm_ip]; /-> ⊢ (ip u) u = (ip u) u + (ip u) ((pm i k) u) - (ip u) ((pm i k) u) -/ ring
    --> j : El;  hj : j ∈ s;  e : ¬j = k  ⊢ (ip ((pm i j) u)) ((pm i k) u) = 0 - (ip u) ((pm i k) u)
    · nth_rw 1 [pm3 (k := k) (j := j) (by grind) (by grind) e]; rw [pm_ip, h j hj k hk e]; /-> ⊢ (ip u) ((pm i k) (-u)) = 0 - (ip u) ((pm i k) u) -/ simp
  have := ip_nn (u-∑ j ∈ s, pm i j u)
  --> this : 0 ≤ (ip (u - ∑ j ∈ s, (pm i j) u)) (u - ∑ j ∈ s, (pm i j) u)
  simp only [map_sub, map_sum, LinearMap.sub_apply, LinearMap.sum_apply, sum_sub_distrib, ip_sy (pm _ _ u) u] at this
  --> this : 0 ≤ (ip u) u - ∑ x ∈ s, (ip u) ((pm i x) u) - (∑ x ∈ s, (ip u) ((pm i x) u) - ∑ x ∈ s, ∑ d ∈ s, (ip ((pm i d) u)) ((pm i x) u))
  rw [sum_congr rfl a, sum_add_distrib, ← mul_sum, sum_const, nsmul_eq_mul] at this
  --> this : 0 ≤ … - (∑ x ∈ s, (ip u) ((pm i x) u) - (↑(#s) * (ip u) u + (1 - ↑(#s)) * ∑ i_1 ∈ s, (ip u) ((pm i i_1) u)))
  nlinarith [s.card.cast_nonneg (α := ℝ)]
abbrev Sp (i j : El) := i.val < 6 ↔ j.val < 6
def Pa (u : NS) := ∀ i j, i ≠ j → Sp i j → pm i j u = -u
def od (f : El → El → ℝ) := ∑ i, ∑ j ∈ univ.erase i, f i j
lemma od_eq (f) : od f = ∑ i, ∑ j, f i j-∑ i, f i i := by simp [od]
lemma od_cg {f g} (h : ∀ i j, i ≠ j → f i j = g i j) : od f = od g := sum_congr rfl fun i _ => sum_congr rfl fun j k => h i j (ne_of_mem_erase k).symm
lemma od_le {f g} (h : ∀ i j, i ≠ j → f i j ≤ g i j) : od f ≤ od g := sum_le_sum fun i _ => sum_le_sum fun j k => h i j (ne_of_mem_erase k).symm
lemma od_sy (f : El → El → ℝ) : od (fun i j => f i j+f j i) = 2*od f := by
  simp only [od_eq, sum_add_distrib]; rw [sum_comm (f := fun i j => f j i)]; /-> ⊢ ∑ x, ∑ x_1, f x x_1 + ∑ y, ∑ x, f y x - (∑ x, f x x + ∑ x, f x x) = 2 * (∑ x, ∑ x_1, f x x_1 - ∑ x, f x x) -/ ring
lemma od_io (f : El → El → ℝ) (h : ∀ i j, f i j = f j i) : od f = 2*∑ i, ∑ j ∈ Iio i, f i j := by
  rw [two_mul]; nth_rw 2 [sum_comm' (t' := univ) (s' := Ioi) (by simp)]; rw [← sum_add_distrib]
  --> ⊢ od f = ∑ x, (∑ j < x, f x j + ∑ x_1 > x, f x_1 x)
  refine sum_congr rfl fun i _ => ?_
  --> i : El;  x✝ : i ∈ univ  ⊢ ∑ j ∈ univ.erase i, f i j = ∑ j < i, f i j + ∑ x > i, f x i
  simp only [h _ i]; rw [← sum_union (by simp [disjoint_left]; grind)]; congr 1; ext; /-> ⊢ a✝ ∈ univ.erase i ↔ a✝ ∈ Iio i ∪ Ioi i -/ simp
lemma sos (u : NS) (a : ℝ) {v : El → NS} (h : ∀ i j k, i ≠ j → Sp i j → pm i j (v k) = -v (Equiv.swap i j k)) :
    ∑ i, (2*a*ip u (v i)-ip (v i) (v i)) ≤ a^2*ip u u+od (fun i j => ip (v i) (v j)) ∧ od (fun i j => ip (v i) (v j)+2*ip (v i) (pm i j (v i))) ≤ 3*∑ i, ip (v i) (v i) := by
  constructor
  --> ⊢ ∑ i, (2 * a * (ip u) (v i) - (ip (v i)) (v i)) ≤ a ^ 2 * (ip u) u + od fun i j => (ip (v i)) (v j)
  · have := ip_nn (a • u-∑ i, v i)
    --> this : 0 ≤ (ip (a • u - ∑ i, v i)) (a • u - ∑ i, v i)
    simp only [map_sub, map_sum, map_smul, LinearMap.sub_apply, LinearMap.sum_apply, LinearMap.smul_apply, smul_eq_mul, sum_sub_distrib, ip_sy (v _) u, od_eq, ← mul_sum] at this ⊢
    --> this : 0 ≤ a * (a * (ip u) u - ∑ x, (ip u) (v x)) - (a * ∑ x, (ip u) (v x) - ∑ x, ∑ d, (ip (v d)) (v x))
    --> ⊢ 2 * a * ∑ i, (ip u) (v i) - ∑ x, (ip (v x)) (v x) ≤ a ^ 2 * (ip u) u + (∑ i, ∑ j, (ip (v i)) (v j) - ∑ x, (ip (v x)) (v x))
    rw [sum_comm]; /-> ⊢ … ≤ a ^ 2 * (ip u) u + (∑ y, ∑ x, (ip (v x)) (v y) - ∑ x, (ip (v x)) (v x)) -/ linarith
  --> ⊢ (od fun i j => (ip (v i)) (v j) + 2 * (ip (v i)) ((pm i j) (v i))) ≤ 3 * ∑ i, (ip (v i)) (v i)
  let s (i : El) : ℝ := if i.val < 6 then 1 else -1
  have := ip_nn (∑ i, s i • v i)
  --> this : 0 ≤ (ip (∑ i, s i • v i)) (∑ i, s i • v i)
  simp only [map_sum, map_smul, LinearMap.sum_apply, LinearMap.smul_apply, smul_eq_mul, mul_sum] at this
  --> this : 0 ≤ ∑ x, ∑ i, s x * (s i * (ip (v i)) (v x))
  refine (le_add_of_nonneg_right this).trans ?_
  --> ⊢ … + ∑ x, ∑ i, s x * (s i * (ip (v i)) (v x)) ≤ 3 * ∑ i, (ip (v i)) (v i)
  rw [od, ← sum_add_distrib, mul_sum]; refine sum_le_sum fun i _ => ?_
  --> i : El;  x✝ : i ∈ univ
  --> ⊢ ∑ j ∈ univ.erase i, ((ip (v i)) (v j) + 2 * (ip (v i)) ((pm i j) (v i))) + ∑ i_1, s i * (s i_1 * (ip (v i_1)) (v i)) ≤ 3 * (ip (v i)) (v i)
  have k := asy (s := {j | ¬ Sp i j}) (i := i) (u := v i) (by simp [Sp]) (fun j a k b n => by
    --> j : El;  a : j ∈ {j | ¬Sp i j};  k : El;  b : k ∈ {j | ¬Sp i j};  n : j ≠ k  ⊢ (pm j k) (v i) = -v i
    simp only [mem_filter, Sp] at a b; /-> a : j ∈ univ ∧ ¬(↑i < 6 ↔ ↑j < 6);  b : k ∈ univ ∧ ¬(↑i < 6 ↔ ↑k < 6) -/ rw [h j k i n (by grind), Equiv.swap_apply_of_ne_of_ne] <;> grind)
  --> k : ∑ j with ¬Sp i j, (ip (v i)) ((pm i j) (v i)) ≤ (ip (v i)) (v i)
  have e : pm i i (v i) = v i := by ext; /-> x✝ : XX  ⊢ ↑((pm i i) (v i)) x✝ = ↑(v i) x✝ -/ simp [pm_ap]
  rw [sum_erase_eq_sub (mem_univ _), e, sub_add_eq_add_sub, ← sum_add_distrib, sum_congr rfl (g := fun j => 2*(if ¬ Sp i j then ip (v i) (pm i j (v i)) else 0)+if i = j then 4*ip (v i) (v i) else 0)]
  --> ⊢ ∑ j, ((2 * if ¬Sp i j then (ip (v i)) ((pm i j) (v i)) else 0) + if i = j then 4 * (ip (v i)) (v i) else 0) - ((ip (v i)) (v i) + 2 * (ip (v i)) (v i)) ≤ 3 * (ip (v i)) (v i)
  · rw [sum_add_distrib, ← mul_sum, ← sum_filter, sum_ite_eq, if_pos (mem_univ _)]; /-> ⊢ 2 * ∑ a with ¬Sp i a, (ip (v i)) ((pm i a) (v i)) + 4 * (ip (v i)) (v i) - … ≤ 3 * (ip (v i)) (v i) -/ linarith
  --> ⊢ ∀ x ∈ univ, (ip (v i)) (v x) + 2 * (ip (v i)) ((pm i x) (v i)) + s i * (s x * (ip (v x)) (v i)) = (2 * if ¬Sp i x then (ip (v i)) ((pm i x) (v i)) else 0) + if i = x then 4 * (ip (v i)) (v i) else 0
  intro j _; rw [ip_sy (v j)]
  --> j : El;  a✝ : j ∈ univ
  --> ⊢ (ip (v i)) (v j) + 2 * (ip (v i)) ((pm i j) (v i)) + s i * (s j * (ip (v i)) (v j)) = (2 * if ¬Sp i j then (ip (v i)) ((pm i j) (v i)) else 0) + if i = j then 4 * (ip (v i)) (v i) else 0
  by_cases n : i = j
  --> n : i = j
  · subst n; simp only [e, s, Sp]; /-> ⊢ (ip (v i)) (v i) + 2 * (ip (v i)) (v i) + (if ↑i < 6 then 1 else -1) * ((if ↑i < 6 then 1 else -1) * (ip (v i)) (v i)) = (2 * if ¬True then (ip (v i)) (v i) else 0) + if True then 4 * (ip (v i)) (v i) else 0 -/ grind
  --> n : ¬i = j
  by_cases p : Sp i j
  --> p : Sp i j
  · rw [h i j i n p, Equiv.swap_apply_left, map_neg]; simp only [s, Sp] at *; split_ifs <;> first | ring1 | tauto
  --> p : ¬Sp i j
  · simp only [s, Sp] at *; split_ifs <;> first | ring1 | tauto
lemma pauli {u} (h : Pa u) (g) : ∑ i, ip u (eo i g g u) ≤ 2*P 1 g g ∨ ip u u ≠ 1 := by
  refine or_iff_not_imp_right.2 fun o => ?_
  --> o : ¬(ip u) u ≠ 1  ⊢ ∑ i, (ip u) ((eo i g g) u) ≤ 2 * ((P 1) g) g
  obtain ⟨a, b⟩ := sos u (∑ i, ip u (eo i g g u)) (v := fun i => eo i g g u) (fun i j k n s => by rw [pm_eo, h i j n s, map_neg])
  --> a : ∑ i, ((2 * ∑ i, (ip u) ((eo i g g) u)) * (ip u) ((eo i g g) u) - (ip ((eo i g g) u)) ((eo i g g) u)) ≤ (∑ i, (ip u) ((eo i g g) u)) ^ 2 * (ip u) u + od fun i j => (ip ((eo i g g) u)) ((eo j g g) u)
  --> b : (od fun i j => (ip ((eo i g g) u)) ((eo j g g) u) + 2 * (ip ((eo i g g) u)) ((pm i j) ((eo i g g) u))) ≤ 3 * ∑ i, (ip ((eo i g g) u)) ((eo i g g) u)
  rw [od_cg (g := fun i j => 3*ip (eo i g g u) (eo j g g u)) (fun i j n => by simp only [pm_eo, Equiv.swap_apply_left, eo_adj, eo_pm n]; ring)] at b
  --> b : (od fun i j => 3 * (ip ((eo i g g) u)) ((eo j g g) u)) ≤ 3 * ∑ i, (ip ((eo i g g) u)) ((eo i g g) u)
  simp only [od, eo_adj, eo_eo, map_smul, smul_eq_mul, sum_sub_distrib, ← mul_sum, not_not.1 o] at a b
  --> a : (2 * ∑ i, (ip u) ((eo i g g) u)) * ∑ i, (ip u) ((eo i g g) u) - ((P 1) g) g * ∑ i, (ip u) ((eo i g g) u) ≤ (∑ i, (ip u) ((eo i g g) u)) ^ 2 * 1 + ∑ x, ∑ x_1 ∈ univ.erase x, (ip u) ((eo x g g) ((eo x_1 g g) u))
  --> b : 3 * ∑ i, ∑ i_1 ∈ univ.erase i, (ip u) ((eo i g g) ((eo i_1 g g) u)) ≤ 3 * (((P 1) g) g * ∑ i, (ip u) ((eo i g g) u))
  nlinarith [P1_nn g]
end Q
end
noncomputable section
namespace Q
open MeasureTheory Real Finset Numerics Function
lemma E0z (a b d) (n : ℕ) : ∀ t, n < t → E0 n t a b d = 0 := by
  induction n using Nat.strong_induction_on with | _ n h =>
  --> h : ∀ m < n, ∀ (t : ℕ), m < t → E0 m t a b d = 0
  intro t k; rw [E0]; by_cases e : n = 0
  --> t : ℕ;  k : n < t;  e : n = 0
  --> ⊢ (if n = 0 then if t = 0 then rexp (-(a * b / (a + b)) * d ^ 2) else 0 else (a / (a + b) * if t = 0 then 0 else E0 (n - 1) (t - 1) a b d) + 2 * a * b / (a + b) * (d * E0 (n - 1) t a b d - ↑(n - 1) * E0 (n - 2) t a b d)) = 0
  · simp [e]; /-> ⊢ ¬t = 0 -/ omega
  --> t : ℕ;  k : n < t;  e : ¬n = 0
  --> ⊢ (if n = 0 then if t = 0 then rexp (-(a * b / (a + b)) * d ^ 2) else 0 else (a / (a + b) * if t = 0 then 0 else E0 (n - 1) (t - 1) a b d) + 2 * a * b / (a + b) * (d * E0 (n - 1) t a b d - ↑(n - 1) * E0 (n - 2) t a b d)) = 0
  · rw [if_neg e, h (n-1) (by omega) _ (by omega), h (n-1) (by omega) _ (by omega), h (n-2) (by omega) _ (by omega)]; /-> ⊢ (a / (a + b) * if t = 0 then 0 else 0) + 2 * a * b / (a + b) * (d * 0 - ↑(n - 1) * 0) = 0 -/ simp
lemma Ecz (a b d) (m : ℕ) : ∀ n t, m+n < t → Ec m n t a b d = 0 := by
  induction m with
  --> ⊢ ∀ (n t : ℕ), 0 + n < t → Ec 0 n t a b d = 0
  | zero => intro n t h; rw [Ec]; /-> n t : ℕ;  h : 0 + n < t  ⊢ (if 0 = 0 then E0 n t a b d else (if t = 0 then 0 else Ec (0 - 1) n (t - 1) a b d) - Ec (0 - 1) (n + 1) t a b d) = 0 -/ simp [E0z a b d n t (by omega)]
  --> k : ∀ (n t : ℕ), m + n < t → Ec m n t a b d = 0
  --> ⊢ ∀ (n t : ℕ), m + 1 + n < t → Ec (m + 1) n t a b d = 0
  | succ m k => intro n t h; rw [Ec]; /-> n t : ℕ;  h : m + 1 + n < t  ⊢ (if m + 1 = 0 then E0 n t a b d else (if t = 0 then 0 else Ec (m + 1 - 1) n (t - 1) a b d) - Ec (m + 1 - 1) (n + 1) t a b d) = 0 -/ simp [k n (t-1) (by omega), k (n+1) t (by omega)]
def Xp (p c : ℝ) (n : ℕ) (e : ℕ → ℝ) (f : ℝ → ℝ) := ∀ N, n < N → ∀ x, ∑ t ∈ range N, e t*hh p c t x = f x
lemma Xp.d {p c k e a A b B m n} (h : Xp p c k e fun x => hh b B m x*hh a A n x) : Xp p c (k+1) (fun t => if t = 0 then 0 else e (t-1)) fun x => hh b B (m+1) x*hh a A n x+hh b B m x*hh a A (n+1) x := by
  rintro (_|N) l x; /-> l : k + 1 < 0;  x : ℝ  ⊢ ∑ t ∈ range 0, … t * hh p c t x = (fun x => …) x -/ omega
  --> N : ℕ;  l : k + 1 < N + 1;  x : ℝ  ⊢ ∑ t ∈ range (N + 1), … t * hh p c t x = (fun x => …) x
  have := HasDerivAt.fun_sum (u := range N) fun t _ => (hh_d p c t x).const_mul (e t)
  --> this : HasDerivAt (fun y => ∑ i ∈ range N, e i * hh p c i y) (∑ i ∈ range N, e i * hh p c (i + 1) x) x
  simp only [h N (by omega)] at this
  --> this : HasDerivAt (fun y => hh b B m y * hh a A n y) (∑ i ∈ range N, e i * hh p c (i + 1) x) x
  refine Eq.trans ?_ (this.unique ((hh_d ..).mul (hh_d ..))); rw [sum_range_succ']; /-> ⊢ ∑ k ∈ range N, … (k + 1) * hh p c (k + 1) x + (fun t => if t = 0 then 0 else e (t - 1)) 0 * hh p c 0 x = ∑ i ∈ range N, e i * hh p c (i + 1) x -/ simp
lemma Ec_eq {a b : ℝ} (h : 0 < a+b) (A B m) : ∀ n, Xp (b+a) ((b*B+a*A)/(b+a)) (m+n) (fun t => Ec m n t a b (A-B)) fun x => hh b B m x*hh a A n x := by
  induction m with
  | zero =>
    --> ⊢ ∀ (n : ℕ), Xp (b + a) ((b * B + a * A) / (b + a)) (0 + n) (fun t => Ec 0 n t a b (A - B)) fun x => hh b B 0 x * hh a A n x
    intro n; unfold Ec; simp only [if_true, zero_add]
    --> n : ℕ
    --> ⊢ Xp (b + a) ((b * B + a * A) / (b + a)) n (fun t => E0 n t a b (A - B)) fun x => hh b B 0 x * hh a A n x
    induction n using ind2 with
    | h0 =>
      --> ⊢ Xp (b + a) ((b * B + a * A) / (b + a)) 0 (fun t => E0 0 t a b (A - B)) fun x => hh b B 0 x * hh a A 0 x
      intro N l x; unfold E0; simp [l, hh0, ← exp_add]; rw [add_comm b a]; field_simp; /-> N : ℕ;  l : 0 < N;  x : ℝ  ⊢ -(a * b * (a + b) * (A - B) ^ 2) + (-a + -b) * ((a + b) * x - (b * B + a * A)) ^ 2 = (a + b) ^ 2 * (-(b * (x - B) ^ 2) + -(a * (x - A) ^ 2)) -/ ring
    | hs n p q =>
      --> p : Xp (b + a) ((b * B + a * A) / (b + a)) n (fun t => E0 n t a b (A - B)) fun x => hh b B 0 x * hh a A n x
      --> q : Xp (b + a) ((b * B + a * A) / (b + a)) (n - 1) (fun t => E0 (n - 1) t a b (A - B)) fun x => hh b B 0 x * hh a A (n - 1) x
      --> ⊢ Xp (b + a) ((b * B + a * A) / (b + a)) (n + 1) (fun t => E0 (n + 1) t a b (A - B)) fun x => hh b B 0 x * hh a A (n + 1) x
      intro N l x; have p' := p.d N l x; have p := p N (by omega) x; have q := q N (by omega) x
      --> N : ℕ;  l : n + 1 < N;  x : ℝ
      --> p' : ∑ t ∈ range N, (fun t => if t = 0 then 0 else E0 n (t - 1) a b (A - B)) t * hh (b + a) ((b * B + a * A) / (b + a)) t x = (fun x => hh b B (0 + 1) x * hh a A n x + hh b B 0 x * hh a A (n + 1) x) x
      --> p : ∑ t ∈ range N, (fun t => E0 n t a b (A - B)) t * hh (b + a) ((b * B + a * A) / (b + a)) t x = (fun x => hh b B 0 x * hh a A n x) x
      --> q : ∑ t ∈ range N, (fun t => E0 (n - 1) t a b (A - B)) t * hh (b + a) ((b * B + a * A) / (b + a)) t x = (fun x => hh b B 0 x * hh a A (n - 1) x) x
      --> ⊢ ∑ t ∈ range N, (fun t => E0 (n + 1) t a b (A - B)) t * hh (b + a) ((b * B + a * A) / (b + a)) t x = (fun x => hh b B 0 x * hh a A (n + 1) x) x
      have e : ∑ t ∈ range N, E0 (n+1) t a b (A-B)*hh (b+a) ((b*B+a*A)/(b+a)) t x = _ := Eq.trans (by
        simp only [mul_sum, ← sum_add_distrib]; refine sum_congr rfl fun t _ => ?_
        --> t : ℕ;  x✝ : t ∈ range N
        --> ⊢ E0 (n + 1) t a b (A - B) * … = a / (a + b) * ((if t = 0 then 0 else E0 n (t - 1) a b (A - B)) * hh (b + a) ((b * B + a * A) / (b + a)) t x) + 2 * a * b / (a + b) * (A - B) * (E0 n t a b (A - B) * hh (b + a) ((b * B + a * A) / (b + a)) t x) + -2 * a * b / (a + b) * ↑n * (E0 (n - 1) t a b (A - B) * hh (b + a) ((b * B + a * A) / (b + a)) t x)
        rw [E0, if_neg n.succ_ne_zero]; simp only [Nat.add_sub_cancel, show n+1-2 = n-1 from rfl]; ring) congr(a/(a+b)*$p'+2*a*b/(a+b)*(A-B)*$p+(-2*a*b/(a+b)*n)*$q)
      --> e : ∑ t ∈ range N, E0 (n + 1) t a b (A - B) * hh (b + a) ((b * B + a * A) / (b + a)) t x = a / (a + b) * (fun x => hh b B (0 + 1) x * hh a A n x + hh b B 0 x * hh a A (n + 1) x) x + 2 * a * b / (a + b) * (A - B) * (fun x => hh b B 0 x * hh a A n x) x + -2 * a * b / (a + b) * ↑n * (fun x => hh b B 0 x * hh a A (n - 1) x) x
      refine e.trans ?_; simp only [hhS, Nat.cast_zero]; field_simp; /-> ⊢ a * hh b B 0 x * (b * (B - x - 0) * hh a A n x + a * (hh a A n x * (A - x) - ↑n * hh a A (n - 1) x) + b * hh a A n x * (A - B) + -(b * ↑n * hh a A (n - 1) x)) = a * (a + b) * hh b B 0 x * (hh a A n x * (A - x) - ↑n * hh a A (n - 1) x) -/ ring
  | succ m k =>
    --> k : ∀ (n : ℕ), Xp (b + a) ((b * B + a * A) / (b + a)) (m + n) (fun t => Ec m n t a b (A - B)) fun x => hh b B m x * hh a A n x
    --> ⊢ ∀ (n : ℕ), Xp (b + a) ((b * B + a * A) / (b + a)) (m + 1 + n) (fun t => Ec (m + 1) n t a b (A - B)) fun x => hh b B (m + 1) x * hh a A n x
    intro n N l x; unfold Ec; simp only [m.succ_ne_zero, if_false, Nat.add_sub_cancel, sub_mul, sum_sub_distrib]
    --> n N : ℕ;  l : m + 1 + n < N;  x : ℝ
    --> ⊢ ∑ x_1 ∈ range N, (if x_1 = 0 then 0 else Ec m n (x_1 - 1) a b (A - B)) * hh (b + a) ((b * B + a * A) / (b + a)) x_1 x - ∑ x_1 ∈ range N, Ec m (n + 1) x_1 a b (A - B) * hh (b + a) ((b * B + a * A) / (b + a)) x_1 x = hh b B (m + 1) x * hh a A n x
    rw [(k n).d N (by omega), k (n+1) N (by omega)]; /-> ⊢ (fun x => hh b B (m + 1) x * hh a A n x + hh b B m x * hh a A (n + 1) x) x - (fun x => hh b B m x * hh a A (n + 1) x) x = hh b B (m + 1) x * hh a A n x -/ ring
lemma hhI2 {a b : ℝ} (h : 0 < a+b) (A B n m) : Integrable fun x => hh a A n x*hh b B m x := by
  simpa [hh0] using hh_int (a := a) (b := b) (g := 0) (by simpa) A B 0 n m 0
lemma hhC {a b : ℝ} (h : 0 < a+b) (A B m) : ∀ n, ∫ x, hh a A n x*hh b B m x = (-1)^m*√(π/(a+b))*hh (a*b/(a+b)) A (n+m) B := by
  induction m with
  | zero =>
    --> ⊢ ∀ (n : ℕ), ∫ (x : ℝ), hh a A n x * hh b B 0 x = (-1) ^ 0 * √(π / (a + b)) * hh (a * b / (a + b)) A (n + 0) B
    intro n; have := hh_I (a := a) (b := b) (g := 0) (by simpa) A B 0 n 0
    --> n : ℕ
    --> this : ∫ (x : ℝ), hh a A n x * hh b B 0 x * hh 0 0 0 x = √(π / (a + b + 0)) * rexp (ex a A b B 0 0) * J1 a A b B 0 0 n 0
    simp only [hh0 0, neg_zero, zero_mul, exp_zero, mul_one] at this
    --> this : ∫ (x : ℝ), hh a A n x * hh b B 0 x = √(π / (a + b + 0)) * rexp (ex a A b B 0 0) * J1 a A b B 0 0 n 0
    rw [this]; simp only [J1, Wk_eq, WF, hh, ex, mu]; simp [-mul_eq_mul_left_iff]; rw [mul_assoc, mul_comm (exp _)]; /-> ⊢ √(π / (a + b)) * (He n (2 * a * (A - (a * A + b * B) / (a + b))) (2 * a * a / (a + b) - 2 * a) * rexp ((a + b) * ((a * A + b * B) / (a + b)) ^ 2 - a * A ^ 2 - b * B ^ 2)) = √(π / (a + b)) * (He n (2 * (a * b / (a + b)) * (A - B)) (-(2 * (a * b / (a + b)))) * rexp (-(a * b / (a + b) * (B - A) ^ 2))) -/ congr 3 <;> field_simp <;> ring
  | succ m k =>
    --> k : ∀ (n : ℕ), ∫ (x : ℝ), hh a A n x * hh b B m x = (-1) ^ m * √(π / (a + b)) * hh (a * b / (a + b)) A (n + m) B
    --> ⊢ ∀ (n : ℕ), ∫ (x : ℝ), hh a A n x * hh b B (m + 1) x = (-1) ^ (m + 1) * √(π / (a + b)) * hh (a * b / (a + b)) A (n + (m + 1)) B
    intro n; rw [integral_mul_deriv_eq_deriv_mul_of_integrable (fun x _ => hh_d a A n x) (fun x _ => hh_d b B m x) (hhI2 h ..) (hhI2 h ..) (hhI2 h ..), k, add_right_comm, add_assoc]; /-> n : ℕ  ⊢ -((-1) ^ m * √(π / (a + b)) * …) = (-1) ^ (m + 1) * √(π / (a + b)) * hh (a * b / (a + b)) A (n + (m + 1)) B -/ ring
lemma hhI1 {a : ℝ} (h : 0 < a) (A n) : Integrable (hh a A n) := by simpa [hh0] using hhI2 (a := a) (b := 0) (by simpa) A 0 n 0
def h1 (i d : ℕ) := hh (pa i) (pc i d) (pn i d)
def tf (e d t : ℕ) (x : ℝ) := h1 (tr e d t 0) d x*h1 (tr e d t 1) d x
lemma tf_eq (e d t x) : tf e d t x = ∑ u ∈ range (tn e d t), tE e d t u*hh (ta e d t) (tc e d t) u x :=
  (Ec_eq (add_pos (pa_pos _) (pa_pos _)) _ _ _ _ _ (Nat.lt_succ_self _) x).symm
lemma X1_eq (e d t s) {g : ℝ} (hg : 0 ≤ g) : X1 e d t s g = ∫ x, tf e d t x*∫ y, tf e d s y*hh g x 0 y := by
  have hp : 0 < ta e d t := add_pos (pa_pos _) (pa_pos _)
  have hq : 0 < ta e d s := add_pos (pa_pos _) (pa_pos _)
  simp only [X1, tf_eq]; generalize ta e d t = p at *; generalize ta e d s = q at *
  --> p : ℝ;  hp : 0 < p;  q : ℝ;  hq : 0 < q  ⊢ (long)
  have a : 0 < q+g := by positivity
  have b : 0 < q*g/(q+g)+p := by positivity
  have A (x) := HX.sum (range (tn e d s)) fun v _ => HX.mul ⟨hhI2 a (tc e d s) x v 0, hhC a ..⟩ (tE e d s v)
  --> A : ∀ (x : ℝ), HX (fun x_1 => ∑ i ∈ range (tn e d s), tE e d s i * (hh q (tc e d s) i x_1 * hh g x 0 x_1)) (∑ i ∈ range (tn e d s), tE e d s i * ((-1) ^ 0 * √(π / (q + g)) * hh (q * g / (q + g)) (tc e d s) (i + 0) x))
  --> ⊢ (long)
  have B := HX.sum (range (tn e d t)) fun u _ => HX.sum (range (tn e d s)) fun v _ => HX.mul ⟨hhI2 b (tc e d s) (tc e d t) v u, hhC b ..⟩ (tE e d t u*tE e d s v*√(π/(q+g)))
  --> B : HX (fun x => ∑ i ∈ range (tn e d t), ∑ i_1 ∈ range (tn e d s), tE e d t i * tE e d s i_1 * √(π / (q + g)) * (hh (q * g / (q + g)) (tc e d s) i_1 x * hh p (tc e d t) i x)) (∑ i ∈ range (tn e d t), ∑ i_1 ∈ range (tn e d s), tE e d t i * tE e d s i_1 * √(π / (q + g)) * ((-1) ^ i * √(π / (q * g / (q + g) + p)) * hh (q * g / (q + g) * p / (q * g / (q + g) + p)) (tc e d s) (i_1 + i) (tc e d t)))
  --> ⊢ (long)
  refine Eq.trans ?_ (B.cg fun x => ?_).2.symm
  · have c : π/√(p*q+(p+q)*g) = √(π/(q+g))*√(π/(q*g/(q+g)+p)) := by
      rw [← sqrt_mul (by positivity)]; symm; rw [sqrt_eq_iff_mul_self_eq (by positivity) (by positivity), div_mul_div_comm _ (√_), mul_self_sqrt (by positivity)]; field_simp; /-> ⊢ q * p + g * (p + q) = q * g + (q + g) * p -/ ring
    rw [c, show q*g/(q+g)*p/(q*g/(q+g)+p) = p*q*g/(p*q+(p+q)*g) by field_simp; /-> ⊢ g * (q * p + g * (p + q)) = g * (q * g + (q + g) * p) -/ ring]
    generalize p*q*g/(p*q+(p+q)*g) = r
    --> r : ℝ  ⊢ (long)
    simp only [mul_sum]; refine sum_congr rfl fun u _ => sum_congr rfl fun v _ => ?_
    --> u : ℕ;  x✝¹ : u ∈ range (tn e d t);  v : ℕ;  x✝ : v ∈ range (tn e d s)
    --> ⊢ √(π / (q + g)) * √(π / (q * g / (q + g) + p)) * rexp (-r * (tc e d t - tc e d s) ^ 2) * ((if u % 2 = 0 then tE e d t u else -tE e d t u) * (tE e d s v * He (v + u) (-2 * r * (tc e d t - tc e d s)) (-2 * r))) = tE e d t u * tE e d s v * √(π / (q + g)) * ((-1) ^ u * √(π / (q * g / (q + g) + p)) * hh r (tc e d s) (v + u) (tc e d t))
    rw [hh, show 2*r*(tc e d s-tc e d t) = -2*r*(tc e d t-tc e d s) by ring, neg_one_pow_eq_pow_mod_two]
    --> ⊢ … = … * ((-1) ^ (u % 2) * √(π / (q * g / (q + g) + p)) * (He (v + u) (-2 * r * (tc e d t - tc e d s)) (-2 * r) * rexp (-r * (tc e d t - tc e d s) ^ 2)))
    rcases Nat.mod_two_eq_zero_or_one u with h | h <;> simp only [h, if_true, one_ne_zero, if_false] <;> ring
  --> x : ℝ
  --> ⊢ ∑ i ∈ range (tn e d t), ∑ i_1 ∈ range (tn e d s), tE e d t i * tE e d s i_1 * √(π / (q + g)) * (hh (q * g / (q + g)) (tc e d s) i_1 x * hh p (tc e d t) i x) = (∑ u ∈ range (tn e d t), tE e d t u * hh p (tc e d t) u x) * ∫ (y : ℝ), (∑ u ∈ range (tn e d s), tE e d s u * hh q (tc e d s) u y) * hh g x 0 y
  · rw [((A x).cg fun y => ?_).2, sum_mul_sum]
    --> ⊢ … = ∑ i ∈ range (tn e d t), ∑ j ∈ range (tn e d s), tE e d t i * hh p (tc e d t) i x * (tE e d s j * ((-1) ^ 0 * √(π / (q + g)) * hh (q * g / (q + g)) (tc e d s) (j + 0) x))
    · refine sum_congr rfl fun u _ => sum_congr rfl fun v _ => ?_; rw [add_zero]; /-> u : ℕ;  x✝¹ : u ∈ range (tn e d t);  v : ℕ;  x✝ : v ∈ range (tn e d s)  ⊢ tE e d t u * tE e d s v * √(π / (q + g)) * (hh (q * g / (q + g)) (tc e d s) v x * hh p (tc e d t) u x) = tE e d t u * hh p (tc e d t) u x * (tE e d s v * ((-1) ^ 0 * √(π / (q + g)) * hh (q * g / (q + g)) (tc e d s) v x)) -/ ring
    --> y : ℝ  ⊢ ∑ i ∈ range (tn e d s), tE e d s i * (hh q (tc e d s) i y * hh g x 0 y) = …
    · simp only [sum_mul, mul_assoc]
def rw2 (w : ℕ) (x y : Space) := rv w (‖x-y‖^2)
lemma bdR {Y : Type} [MeasureSpace Y] (w) {a b : Y → Space} (h : Measurable a) (k : Measurable b) : Bd fun z => rw2 w (a z) (b z) := by
  simpa [rb_ap, rw2] using bdB (rb w 0) (h.sub k)
lemma fgI (f g : F) : Integrable fun x => f x*g x := int_mul f.integrable g
def EE (w : ℕ) (f g f' g' : F) := ∫ z : Space × Space, rw2 w z.1 z.2*(f z.1*g z.1*(f' z.2*g' z.2))
lemma hEE (w) (f g f' g' : F) : HX (fun z : Space × Space => rw2 w z.1 z.2*(f z.1*g z.1*(f' z.2*g' z.2))) (EE w f g f' g') :=
  ⟨(bdR w measurable_fst measurable_snd).int ((fgI f g).mul_prod (fgI f' g')), rfl⟩
lemma EE_s (w f g f' g') : EE w f g f' g' = EE w g f f' g' := by simp only [EE, mul_comm (f _)]
lemma EE_t (w f g f' g') : EE w f g f' g' = EE w f' g' f g := by
  refine (integral_prod_swap _).symm.trans ?_; unfold EE; congr 1; ext z; simp only [rw2, Prod.swap, norm_sub_rev z.1]; /-> z : Space × Space  ⊢ rv w (‖z.2 - z.1‖ ^ 2) * (f z.2 * g z.2 * (f' z.1 * g' z.1)) = rv w (‖z.2 - z.1‖ ^ 2) * (f' z.1 * g' z.1 * (f z.2 * g z.2)) -/ ring
lemma lc_ev (n c e x) : lc n c e x = ∑ i ∈ range n, c i*e i x := by simp [lc]
lemma EE1 (w n c e g f' g') : EE w (lc n c e) g f' g' = ∑ i ∈ range n, c i*EE w (e i) g f' g' :=
  ((HX.sum _ fun i _ => (hEE w (e i) g f' g').mul (c i)).cg fun z => by simp only [lc_ev, sum_mul, mul_sum]; exact sum_congr rfl fun _ _ => by ring).2
lemma EE2 (w n c e g f' g') : EE w g (lc n c e) f' g' = ∑ i ∈ range n, c i*EE w g (e i) f' g' := by simp only [EE_s w g, EE1]
lemma EE3 (w n c e g f' g') : EE w f' g' (lc n c e) g = ∑ i ∈ range n, c i*EE w f' g' (e i) g := by simp only [EE_t w f' g', EE1]
lemma EE4 (w n c e g f' g') : EE w f' g' g (lc n c e) = ∑ i ∈ range n, c i*EE w f' g' g (e i) := by simp only [EE_t w f' g', EE2]
variable [F3]
lemma tf_pu {e i j} (he : e < 2) (a : tz e 0 ≤ i ∧ i < tz e 0+tz e 1) (b : tz e 0 ≤ j ∧ j < tz e 0+tz e 1) (x) : pu i x*pu j x = ∏ d : Fin 3, tf e d (tk e (tp e (i-tz e 0) (j-tz e 0)) d) (x d) := by
  rw [pu_ap, pu_ap, ← prod_mul_distrib]; refine prod_congr rfl fun d _ => ?_
  --> d : Fin 3;  x✝ : d ∈ univ
  --> ⊢ hh (pa i) (pc i ↑d) (pn i ↑d) (x.ofLp d) * hh (pa j) (pc j ↑d) (pn j ↑d) (x.ofLp d) = …
  obtain ⟨l, h⟩ := F3.tcl e he (i-tz e 0) (by omega) (j-tz e 0) (by omega) d d.2
  --> l : tsw e (↑d) (i - tz e 0) (j - tz e 0) < 2
  rw [Nat.add_sub_cancel' a.1, Nat.add_sub_cancel' b.1] at h
  generalize tsw e d _ _ = u at l h
  --> u : ℕ;  l : u < 2
  --> h : pa (tq e (↑d) (i - tz e 0) (j - tz e 0) u) = pa i ∧ pc (tq e (↑d) (i - tz e 0) (j - tz e 0) u) ↑d = pc i ↑d ∧ pn (tq e (↑d) (i - tz e 0) (j - tz e 0) u) ↑d = pn i ↑d ∧ pa (tq e (↑d) (i - tz e 0) (j - tz e 0) (1 - u)) = pa j ∧ pc (tq e (↑d) (i - tz e 0) (j - tz e 0) (1 - u)) ↑d = pc j ↑d ∧ pn (tq e (↑d) (i - tz e 0) (j - tz e 0) (1 - u)) ↑d = pn j ↑d
  interval_cases u <;> simp only [tq, Nat.sub_zero, Nat.sub_self] at h <;> simp only [tf, h1, h, mul_comm]
lemma EE_pu {e} (w) {f g f' g' : F} {t s} (a : ∀ x, f x*g x = ∏ d : Fin 3, tf e d (tk e t d) (x d)) (b : ∀ x, f' x*g' x = ∏ d : Fin 3, tf e d (tk e s d) (x d)) :
    ∑ k ∈ range (rn w), rc w k*X1 e 0 (tk e t 0) (tk e s 0) (ra w k)*X1 e 1 (tk e t 1) (tk e s 1) (ra w k)*X1 e 2 (tk e t 2) (tk e s 2) (ra w k) = EE w f g f' g' := by
  have A (k) : HX (fun z : Space × Space => gb (ra w k) (ra_nn ..) 0 (z.2-z.1)*(f z.1*g z.1*(f' z.2*g' z.2))) (∏ d : Fin 3, X1 e d (tk e t d) (tk e s d) (ra w k)) := by
    have I := (bdB (gb (ra w k) (ra_nn ..) 0) (m := fun z : Space × Space => z.2-z.1) (by fun_prop)).int ((fgI f g).mul_prod (fgI f' g'))
    --> I : Integrable (fun x => (gb (ra w k) ⋯ 0) (x.2 - x.1) * (f x.1 * g x.1 * (f' x.2 * g' x.2))) volume
    refine ⟨I, (integral_prod _ I).trans ?_⟩
    --> ⊢ ∫ (x : Space) (y : Space), (gb (ra w k) ⋯ 0) ((x, y).2 - (x, y).1) * (f (x, y).1 * g (x, y).1 * (f' (x, y).2 * g' (x, y).2)) = ∏ d, …
    simp only [X1_eq _ _ _ _ (ra_nn w k)]; rw [← sep]; congr 1; ext x
    --> x : Space
    --> ⊢ ∫ (y : Space), (gb (ra w k) ⋯ 0) (y - x) * (f x * g x * (f' y * g' y)) = ∏ d, tf e (↑d) (tk e t ↑d) (x.ofLp d) * ∫ (y : ℝ), tf e (↑d) (tk e s ↑d) y * hh (ra w k) (x.ofLp d) 0 y
    rw [prod_mul_distrib, ← sep, ← integral_const_mul]; congr 1; ext y
    --> y : Space
    --> ⊢ … = (∏ x_1, tf e (↑x_1) (tk e t ↑x_1) (x.ofLp x_1)) * ∏ d, tf e (↑d) (tk e s ↑d) (y.ofLp d) * hh (ra w k) (x.ofLp d) 0 (y.ofLp d)
    rw [prod_mul_distrib, ← a, ← b, ← gs_eq]; simp only [gb_ap, gs, sub_zero]; /-> ⊢ rexp (-ra w k * ‖y - x‖ ^ 2) * (f x * g x * (f' y * g' y)) = f x * g x * (f' y * g' y * rexp (-ra w k * ‖y - x‖ ^ 2)) -/ ring
  refine Eq.trans ?_ ((HX.sum (range (rn w)) fun k _ => (A k).mul (rc w k)).cg fun z => ?_).2.symm
  --> ⊢ … = ∑ i ∈ range (rn w), rc w i * ∏ d, X1 e (↑d) (tk e t ↑d) (tk e s ↑d) (ra w i)
  · simp [Fin.prod_univ_three, mul_assoc]
  --> z : Space × Space
  --> ⊢ ∑ i ∈ range (rn w), rc w i * ((gb (ra w i) ⋯ 0) (z.2 - z.1) * (f z.1 * g z.1 * (f' z.2 * g' z.2))) = rw2 w z.1 z.2 * (f z.1 * g z.1 * (f' z.2 * g' z.2))
  · simp only [rw2, rv, sum_mul, gb_ap, gs, sub_zero, norm_sub_rev z.1, mul_assoc]
lemma TE_eq {e} (he : e < 2) : TE e = ∑ p ∈ range (tz e 7), ∑ q ∈ range (tz e 7), ∑ r ∈ range (tz e 7), ∑ s ∈ range (tz e 7), cost e p q r s (EE (tz e 5) (fu (tz e 6+p)) (fu (tz e 6+q)) (fu (tz e 6+r)) (fu (tz e 6+s))) := by
  simp only [TE]
  refine sum_congr rfl fun p a => sum_congr rfl fun q b => sum_congr rfl fun r c => sum_congr rfl fun s d => congrArg _ ?_
  --> p : ℕ;  a : p ∈ range (tz e 7);  q : ℕ;  b : q ∈ range (tz e 7);  r : ℕ;  c : r ∈ range (tz e 7)
  --> s : ℕ;  d : s ∈ range (tz e 7)  ⊢ (long)
  simp only [fu, ct]
  rw [EE1]; refine sum_congr rfl fun i a' => congrArg _ ?_
  --> i : ℕ;  a' : i ∈ range (fn (tz e 6 + p))  ⊢ (long)
  rw [EE2]; refine sum_congr rfl fun j b' => congrArg _ ?_
  --> j : ℕ;  b' : j ∈ range (fn (tz e 6 + q))  ⊢ (long)
  rw [EE3]; refine sum_congr rfl fun k c' => congrArg _ ?_
  --> k : ℕ;  c' : k ∈ range (fn (tz e 6 + r))  ⊢ (long)
  rw [EE4]; refine sum_congr rfl fun l d' => congrArg _ ?_
  --> l : ℕ;  d' : l ∈ range (fn (tz e 6 + s))  ⊢ (long)
  rw [Finset.mem_range] at *; have S := F3.tsup e he
  --> a : p < tz e 7;  b : q < tz e 7;  c : r < tz e 7;  d : s < tz e 7;  a' : i < fn (tz e 6 + p)
  --> b' : j < fn (tz e 6 + q);  c' : k < fn (tz e 6 + r);  d' : l < fn (tz e 6 + s)
  --> S : ∀ f < tz e 7, ∀ k < fn (tz e 6 + f), tz e 0 ≤ fi (fo (tz e 6 + f) + k) ∧ fi (fo (tz e 6 + f) + k) < tz e 0 + tz e 1
  --> ⊢ (long)
  exact EE_pu _ (tf_pu he (S _ a _ a') (S _ b _ b')) (tf_pu he (S _ c _ c') (S _ d _ d'))
end Q
end
noncomputable section
namespace Q
open MeasureTheory Real Finset Numerics Function
def St (u : NS) := ContDiff ℝ (⊤ : ℕ∞) u.1 ∧ HasCompactSupport u.1
def pd (u : XX → ℝ) (i : El) (d : Fin 3) (x : XX) := fderiv ℝ u x (Pi.single i (ee d))
def Ki (u : NS) (i : El) := ∑ d, ∫ x, pd u.1 i d x^2
def mn (u : NS) (v : XX → ℝ) := ∫ x, v x*u.1 x^2
def Rp (p : Space) (a : ℕ) := if a < 3 then RN a else p
lemma smv_l (q t s) : smv q t s = q*smv 1 t s := by simp only [smv, mul_sum, one_mul, mul_assoc]
lemma sqI {v f : XX → ℝ} (c : Continuous v) (a : Continuous f) (b : HasCompactSupport f) : Integrable fun x => v x*f x^2 := by
  have e : (fun x => v x*f x^2) = v*f*f := by ext; simp only [Pi.mul_apply]; /-> x✝ : XX  ⊢ v x✝ * f x✝ ^ 2 = v x✝ * f x✝ * f x✝ -/ ring
  rw [e]; /-> ⊢ Integrable (v * f * f) volume -/ exact (niC ((c.mul a).mul a) b.mul_left).int
section
variable {u : NS} (h : St u)
def sl (i : El) (x : XX) : F := (h.2.comp_isClosedEmbedding (isClosedEmbedding_update x i)).toSchwartzMap (h.1.comp (contDiff_update _ x i))
lemma sl_ap (i x y) : sl h i x y = u.1 (update x i y) := rfl
lemma sl_D (i x y d) : D d (sl h i x) y = pd u.1 i d (update x i y) := by
  rw [D_ap]; erw [((h.1.differentiable (by simp) _).hasFDerivAt.comp y (hasFDerivAt_update x (i := i) y)).fderiv]
  --> ⊢ (fderiv ℝ (↑u) (update x i y) ∘SL ContinuousLinearMap.pi (Pi.single i (ContinuousLinearMap.id ℝ Space))) (ee d) = pd (↑u) i d (update x i y)
  refine congrArg (fderiv ℝ u.1 _) (funext fun j => ?_)
  --> j : El
  --> ⊢ ↑(ContinuousLinearMap.pi (Pi.single i (ContinuousLinearMap.id ℝ Space))) (ee d) j = Pi.single i (ee d) j
  by_cases e : j = i
  --> e : j = i
  · subst e; /-> ⊢ ↑(ContinuousLinearMap.pi (Pi.single j (ContinuousLinearMap.id ℝ Space))) (ee d) j = Pi.single j (ee d) j -/ simp
  --> e : ¬j = i
  · simp [e]
def Ex (i : El) (a : F → ℝ) (v : ℝ) := HX (fun x => om (x i)*a (sl h i x)) v
section
variable {h} {i : El} {a b : F → ℝ} {v w : ℝ}
lemma Ex.add (p : Ex h i a v) (q : Ex h i b w) : Ex h i (fun f => a f+b f) (v+w) := (HX.add p q).cg fun _ => by ring
lemma Ex.mul (p : Ex h i a v) (c : ℝ) : Ex h i (fun f => c*a f) (c*v) := (HX.mul p c).cg fun _ => by ring
lemma Ex.cg (p : Ex h i a v) (e : ∀ f, a f = b f) : Ex h i b v := funext e ▸ p
lemma Ex.sub (p : Ex h i a v) (q : Ex h i b w) : Ex h i (fun f => a f-b f) (v-w) := by simpa [sub_eq_add_neg] using p.add (q.mul (-1))
lemma Ex.le (p : Ex h i a v) (q : Ex h i b w) (l : ∀ f, a f ≤ b f) : v ≤ w := HX.le p q fun _ => mul_le_mul_of_nonneg_left (l _) (om0 _)
lemma Ex.sum (n) {a : ℕ → F → ℝ} {v : ℕ → ℝ} (p : ∀ k, Ex h i (a k) (v k)) : Ex h i (fun f => ∑ k ∈ range n, a k f) (∑ k ∈ range n, v k) := (HX.sum _ fun k _ => p k).cg fun _ => (mul_sum ..).symm
end
include h
lemma hmn {v : XX → ℝ} (c : Continuous v) : HX (fun x => v x*u.1 x^2) (mn u v) :=
  ⟨sqI c h.1.continuous h.2, rfl⟩
lemma hpd (i d) : HX (fun x => pd u.1 i d x^2) (∫ x, pd u.1 i d x^2) :=
  ⟨by simpa only [one_mul] using sqI (v := fun _ => 1) (f := pd u.1 i d) continuous_const ((h.1.continuous_fderiv (by simp)).clm_apply continuous_const) (h.2.fderiv_apply ℝ _), rfl⟩
lemma exP' (i) {v : XX → ℝ} (c : Continuous v) (w : XX → BC) (e : ∀ x y, v (update x i y) = w x y) : HX (fun x => om (x i)*P (w x) (sl h i x) (sl h i x)) (mn u v) :=
  (tot i (hmn h c)).cg fun x => by simp only [P_ap, sl_ap, e, sq, mul_assoc]
lemma exP (i) (w : BC) : Ex h i (fun f => P w f f) (mn u fun x => w (x i)) := exP' h i (by fun_prop) (fun _ => w) (by simp)
omit h in
lemma mn1 : mn u (fun _ => 1) = ip u u := by simp [mn, ip_ap, sq]
lemma ex1 (i) : Ex h i (fun f => P 1 f f) (ip u u) := mn1 (u := u) ▸ exP h i 1
lemma exK (i) : Ex h i (fun f => K 1 f f) (Ki u i) :=
  (HX.sum _ fun d _ => tot i (hpd h i d)).cg fun x => by simp [K_ap, P_ap, sl_D, mul_sum, sq]
lemma exG (i g g') : Ex h i (fun f => P 1 g f*P 1 g' f) (ip u (eo i g g' u)) :=
  (tot i (ni2 u (eo i g g' u)).hx).cg fun x => by
    --> ⊢ om (x i) * ∫ (y : Space), ↑u (update x i y) * ↑((eo i g g') u) (update x i y) = om (x i) * (fun f => ((P 1) g) f * ((P 1) g') f) (sl h i x)
    simp only [eo_ap, update_self, update_idem, ← mul_assoc, integral_mul_const, P_ap, sl_ap, BoundedContinuousFunction.coe_one, Pi.one_apply, one_mul, mul_comm (u.1 _) (g _)]
lemma obE (p : Pa u) (o : ip u u = 1) {a e} (k : OB a e) {v : El → ℝ} (l : ∀ i, Ex h i a (v i)) : e ≤ ∑ i, v i := by
  obtain ⟨b, x, k, m, n⟩ := k
  --> b : F → ℝ;  x : ℝ;  k : OC b x;  m : e ≤ x;  n : ∀ (f : F), b f ≤ a f
  suffices ∃ w : El → ℝ, (∀ i, Ex h i b (w i)) ∧ x ≤ ∑ i, w i from
    let ⟨w, a, b⟩ := this; m.trans (b.trans (sum_le_sum fun i _ => (a i).le (l i) n))
  --> ⊢ ∃ w, (∀ (i : El), Ex h i b (w i)) ∧ x ≤ ∑ i, w i
  clear m n
  induction k with
  --> c : ℝ  ⊢ ∃ w, (∀ (i : El), Ex h i (fun f => c * ((P 1) f) f) (w i)) ∧ 12 * c ≤ ∑ i, w i
  | cst c => exact ⟨_, fun i => (ex1 h i).mul c, by simp [o]⟩
  --> g : F  ⊢ ∃ w, (∀ (i : El), Ex h i (fun f => -((P 1) g) f ^ 2) (w i)) ∧ -2 * ((P 1) g) g ≤ ∑ i, w i
  | one g => exact ⟨_, fun i => ((exG h i g g).mul (-1)).cg fun _ => by ring, by rw [← mul_sum]; /-> ⊢ -2 * ((P 1) g) g ≤ -1 * ∑ i, (ip u) ((eo i g g) u) -/ linarith [(pauli p g).resolve_right (not_not.2 o)]⟩
  --> l : ∀ (i : El), Ex h i a✝³ (v i);  a✝¹ : OC a✝² x✝;  a✝ : OC b✝ y✝
  --> a : ∃ w, (∀ (i : El), Ex h i a✝² (w i)) ∧ x✝ ≤ ∑ i, w i
  --> b : ∃ w, (∀ (i : El), Ex h i b✝ (w i)) ∧ y✝ ≤ ∑ i, w i
  --> ⊢ ∃ w, (∀ (i : El), Ex h i (fun f => a✝² f + b✝ f) (w i)) ∧ x✝ + y✝ ≤ ∑ i, w i
  | add _ _ a b => obtain ⟨_, a, c⟩ := a; obtain ⟨_, b, d⟩ := b; /-> a : ∀ (i : El), Ex h i a✝² (w✝¹ i);  c : x✝ ≤ ∑ i, w✝¹ i;  b : ∀ (i : El), Ex h i b✝ (w✝ i);  d : y✝ ≤ ∑ i, w✝ i -/ exact ⟨_, fun i => (a i).add (b i), by rw [sum_add_distrib]; /-> ⊢ x✝ + y✝ ≤ ∑ x, w✝¹ x + ∑ x, w✝ x -/ linarith⟩
  --> l : ∀ (i : El), Ex h i a✝² (v i);  a✝ : OC a✝¹ x✝;  c : 0 ≤ c✝
  --> a : ∃ w, (∀ (i : El), Ex h i a✝¹ (w i)) ∧ x✝ ≤ ∑ i, w i
  --> ⊢ ∃ w, (∀ (i : El), Ex h i (fun f => c✝ * a✝¹ f) (w i)) ∧ c✝ * x✝ ≤ ∑ i, w i
  | mul _ c a => obtain ⟨_, a, b⟩ := a; /-> a : ∀ (i : El), Ex h i a✝¹ (w✝ i);  b : x✝ ≤ ∑ i, w✝ i -/ exact ⟨_, fun i => (a i).mul _, by rw [← mul_sum]; /-> ⊢ c✝ * x✝ ≤ c✝ * ∑ i, w✝ i -/ gcongr⟩
variable [F1] [F2] [F4]
omit h in
lemma hyd (n R f) : P (vb n R) f f ≤ P (rb 8 R) f f+0.00001*K 1 f f := by
  have l := lt3 (show 2 < 3 by decide); have c := coul l n R f; have t := (F1.cls 2 l).2.1; have m := (F1.cls 2 l).2.2.2.2.2.1
  --> l : 2 < dz 3
  --> c : cp 2 0 * ((P (vb n R)) f) f ≤ ((P (rb (cw 2 0) R)) f) f + ((P (sb (cp 2 1) (cp 2 2) R)) f) f - cp 2 8 * ((P 1) f) f + cp 2 0 * cp 2 7 / 2 * ((K (gb (cp 2 6) ⋯ R)) f) f
  --> t : 0 ≤ cp 2 2;  m : 0 < cp 2 7
  obtain ⟨A, B, C, -⟩ := F4.hrad
  --> A : ∀ i < dz 2, rv (cw 2 0) (sg i) ≤ min (ul i 0) (ul i (sg (i + 1) - sg i))
  --> B : rv (cw 2 0) (sg (dz 2)) ≤ rt 8 (sg (dz 2)) + smt (-cp 2 1) (cp 2 2) (sg (dz 2)) + cp 2 8
  --> C : cp 2 7 ≤ 2e-5
  have a := P_le (v := rb (cw 2 0) R+sb (cp 2 1) (cp 2 2) R) (w := rb 8 R+cp 2 8 • 1) (fun x => by
    --> x : Space  ⊢ (rb (cw 2 0) R + sb (cp 2 1) (cp 2 2) R) x ≤ (rb 8 R + cp 2 8 • 1) x
    simp only [BoundedContinuousFunction.coe_add, BoundedContinuousFunction.coe_smul, BoundedContinuousFunction.coe_one, Pi.add_apply, Pi.one_apply, smul_eq_mul, rb_ap, sb_ap _ t]; rw [smv_l]
    --> ⊢ rv (cw 2 0) (‖x - R‖ ^ 2) + cp 2 1 * smv 1 (cp 2 2) (‖x - R‖ ^ 2) ≤ rv 8 (‖x - R‖ ^ 2) + cp 2 8 * 1
    rcases grid (sq_nonneg ‖x-R‖) (dz 2) with ⟨i, hi, a, b⟩ | a
    --> i : ℕ;  hi : i < dz 2;  a : sg i ≤ ‖x - R‖ ^ 2;  b : ‖x - R‖ ^ 2 ≤ sg (i + 1)
    · obtain ⟨s, t0, t1, k⟩ := bt a b
      --> s : ℝ;  t0 : 0 ≤ s;  t1 : s ≤ 1;  k : Bt (sg i) (sg (i + 1)) s (‖x - R‖ ^ 2)
      have p := (((posW l).an a).trans (A i hi)).trans (min_b t0 t1 _ _)
      --> p : rv (cw 2 0) (‖x - R‖ ^ 2) ≤ (1 - s) * ul i 0 + s * ul i (sg (i + 1) - sg i)
      have q := sml_b t0 t1 k (-cp 2 1) t; rw [smv_l] at q; simp only [ul] at p; /-> p : rv (cw 2 0) (‖x - R‖ ^ 2) ≤ (1 - s) * (rl 8 (sg i) 0 + sml (-cp 2 1) (cp 2 2) (sg i) 0 + cp 2 8) + s * (rl 8 (sg i) (sg (i + 1) - sg i) + sml (-cp 2 1) (cp 2 2) (sg i) (sg (i + 1) - sg i) + cp 2 8);  q : (1 - s) * sml (-cp 2 1) (cp 2 2) (sg i) 0 + s * sml (-cp 2 1) (cp 2 2) (sg i) (sg (i + 1) - sg i) ≤ -cp 2 1 * smv 1 (cp 2 2) (‖x - R‖ ^ 2) -/ linarith [rl_b t0 t1 k 8]
    --> a : sg (dz 2) ≤ ‖x - R‖ ^ 2
    · have q := smt_le (-cp 2 1) t a; rw [smv_l] at q; linarith [(posW l).an a, rt_le 8 a]) f
  --> a : ((P (rb (cw 2 0) R + sb (cp 2 1) (cp 2 2) R)) f) f ≤ ((P (rb 8 R + cp 2 8 • 1)) f) f
  have b : K (gb (cp 2 6) (F1.cls 2 l).2.2.2.2.1 R) f f ≤ K 1 f f := by
    simp only [K_ap]; /-> ⊢ ∑ d, ((P (gb (cp 2 6) ⋯ R)) ((D d) f)) ((D d) f) ≤ ∑ d, ((P 1) ((D d) f)) ((D d) f) -/ exact sum_le_sum fun d _ => P_le (fun x => gs_le (F1.cls 2 l).2.2.2.2.1 ..) _
  simp only [map_add, map_smul, LinearMap.add_apply, LinearMap.smul_apply, smul_eq_mul, F2.nuc.2.2.1] at a c
  --> a : ((P (rb (cw 2 0) R)) f) f + ((P (sb (cp 2 1) (cp 2 2) R)) f) f ≤ ((P (rb 8 R)) f) f + cp 2 8 * ((P 1) f) f
  --> c : 1 * ((P (vb n R)) f) f ≤ … + 1 * cp 2 7 / 2 * ((K (gb (cp 2 6) ⋯ R)) f) f
  nlinarith [K_nn (w := 1) (by simp) f]
lemma CL (i : El) {R : XX → Space} (c : Continuous R) (e : ∀ x y, R (update x i y) = R x) :
    HX (fun x => 1/‖x i-R x‖*u.1 x^2) (mn u fun x => 1/‖x i-R x‖) ∧ Filter.Tendsto (fun n => mn u fun x => vb n (R x) (x i)) Filter.atTop (nhds (mn u fun x => 1/‖x i-R x‖)) ∧
    mn u (fun x => 1/‖x i-R x‖) ≤ mn u (fun x => rw2 8 (x i) (R x))+0.00001*Ki u i := by
  have C (n) : Continuous fun x : XX => vb n (R x) (x i) := continuous_const.div (g := fun x => rho n (R x) (x i)) (by unfold rho; fun_prop) fun _ => (rho_pos ..).ne'
  have B (n) := (exP' h i (C n) (fun x => vb n (R x)) (by simp [e])).le ((exP' h i (v := fun x => rw2 8 (x i) (R x)) (by unfold rw2 rv; fun_prop) (fun x => rb 8 (R x)) (by simp [e, rw2, rb_ap])).add (HX.mul (exK h i) 0.00001))
    fun x => by linarith [mul_le_mul_of_nonneg_left (hyd n (R x) (sl h i x)) (om0 (x i))]
  --> B : ∀ (n : ℕ), (mn u fun x => (vb n (R x)) (x i)) ≤ (mn u fun x => rw2 8 (x i) (R x)) + 1e-5 * Ki u i
  have T : ∀ᵐ x : XX, Filter.Tendsto (fun n => vb n (R x) (x i)*u.1 x^2) Filter.atTop (nhds (1/‖x i-R x‖*u.1 x^2)) := by
    filter_upwards [aeN i c.measurable e] with x n
    --> x : XX;  n : x i ≠ R x
    refine (tendsto_const_nhds.div (g := fun n => rho n (R x) (x i)) ?_ (by simpa [sub_eq_zero])).mul_const _
    --> ⊢ Filter.Tendsto (fun n => rho n (R x) (x i)) Filter.atTop (nhds ‖x i - R x‖)
    have := ((tendsto_one_div_add_atTop_nhds_zero_nat (𝕜 := ℝ)).const_add (‖x i-R x‖^2)).sqrt
    --> this : Filter.Tendsto (fun x_1 => √(‖x i - R x‖ ^ 2 + 1 / (↑x_1 + 1))) Filter.atTop (nhds √(‖x i - R x‖ ^ 2 + 0))
    rw [add_zero, sqrt_sq (norm_nonneg _)] at this; /-> this : Filter.Tendsto (fun x_1 => √(‖x i - R x‖ ^ 2 + 1 / (↑x_1 + 1))) Filter.atTop (nhds ‖x i - R x‖) -/ simpa [rho, ep] using this
  have M (x : XX) : Monotone fun n => vb n (R x) (x i)*u.1 x^2 := fun a b l => by
    --> x : XX;  a b : ℕ;  l : a ≤ b
    --> ⊢ (fun n => (vb n (R x)) (x i) * ↑u x ^ 2) a ≤ (fun n => (vb n (R x)) (x i) * ↑u x ^ 2) b
    refine mul_le_mul_of_nonneg_right (one_div_le_one_div_of_le (rho_pos ..) ?_) (sq_nonneg _); unfold rho ep; /-> ⊢ √(‖x i - R x‖ ^ 2 + 1 / (↑b + 1)) ≤ √(‖x i - R x‖ ^ 2 + 1 / (↑a + 1)) -/ gcongr
  have I : Integrable fun x => 1/‖x i-R x‖*u.1 x^2 := by
    refine ⟨aestronglyMeasurable_of_tendsto_ae _ (fun n => (hmn h (C n)).1.1) T, (hasFiniteIntegral_iff_ofReal (.of_forall fun x => by positivity)).2 ?_⟩
    --> ⊢ ∫⁻ (a : XX), ENNReal.ofReal (1 / ‖a i - R a‖ * ↑u a ^ 2) < ⊤
    have := lintegral_tendsto_of_tendsto_of_monotone (fun n => (hmn h (C n)).1.1.aemeasurable.ennreal_ofReal) (.of_forall fun x a b l => ENNReal.ofReal_le_ofReal (M x l)) (T.mono fun x => ENNReal.tendsto_ofReal)
    --> this : Filter.Tendsto (fun n => ∫⁻ (x : XX), ENNReal.ofReal ((vb n (R x)) (x i) * ↑u x ^ 2)) Filter.atTop (nhds (∫⁻ (x : XX), ENNReal.ofReal (1 / ‖x i - R x‖ * ↑u x ^ 2)))
    exact (le_of_tendsto' this fun n => (ofReal_integral_eq_lintegral_ofReal (hmn h (C n)).1 (.of_forall fun x => mul_nonneg (one_div_pos.2 (rho_pos ..)).le (sq_nonneg _))).ge.trans (ENNReal.ofReal_le_ofReal (B n))).trans_lt ENNReal.ofReal_lt_top
  have L := integral_tendsto_of_tendsto_of_monotone (fun n => (hmn h (C n)).1) I (.of_forall M) T
  --> L : Filter.Tendsto (fun n => ∫ (x : XX), (vb n (R x)) (x i) * ↑u x ^ 2) Filter.atTop (nhds (∫ (x : XX), 1 / ‖x i - R x‖ * ↑u x ^ 2))
  exact ⟨⟨I, rfl⟩, L, le_of_tendsto' L B⟩
omit h in
def Mol (p : Space) := molecule 12 6 ((1, p) :: nuclei)
omit h in
def NR (p : Space) := nuclearRepulsion ((1, p) :: nuclei)
lemma en_eq (p) : (Mol p).energy u.1 = ∑ i, (1/2*Ki u i+∑ j ∈ Iio i, mn u (fun x => 1/‖x i-x j‖)+∑ a ∈ range 4, -uZ a*mn u fun x => 1/‖x i-Rp p a‖)+NR p*ip u u := by
  rw [← mn1]
  --> ⊢ (Mol p).energy ↑u = … + NR p * mn u fun x => 1
  refine (((HX.sum univ fun i _ => (((HX.sum univ fun d _ => hpd h i d).mul _).add (HX.sum (Iio i) fun j l => (CL h i (continuous_apply j) fun x y => update_of_ne (mem_Iio.1 l).ne ..).1)).add
    (HX.sum (range 4) fun a _ => (CL h i (R := fun _ => Rp p a) continuous_const fun _ _ => rfl).1.mul _)).add ((hmn h continuous_const).mul _)).cg fun x => ?_).2
  --> x : XX
  --> ⊢ ∑ i, (1 / 2 * ∑ i_1, pd (↑u) i i_1 x ^ 2 + ∑ i_1 < i, 1 / ‖x i - x i_1‖ * ↑u x ^ 2 + ∑ i_1 ∈ range 4, -uZ i_1 * (1 / ‖x i - Rp p i_1‖ * ↑u x ^ 2)) + NR p * (1 * ↑u x ^ 2) = kinetic (Mol p).mass (↑u) x + (Mol p).potential x * ↑u x ^ 2
  simp only [Mol, molecule, kinetic, coulomb, add_mul, NR, one_mul, ← add_assoc]; rw [sum_mul, ← sum_add_distrib]; congr 1
  --> ⊢ … = ∑ x_1, (∑ k, (fderiv ℝ (↑u) x) (Pi.single x_1 (EuclideanSpace.single k 1)) ^ 2 / (2 * 1) + (∑ j < x_1, 1 / ‖x x_1 - x j‖ - (List.map (fun n => n.1 / ‖x x_1 - n.2‖) ((1, p) :: nuclei)).sum) * ↑u x ^ 2)
  refine sum_congr rfl fun i _ => ?_
  --> i : El;  x✝ : i ∈ univ
  --> ⊢ … + … = ∑ k, (fderiv ℝ (↑u) x) (Pi.single i (EuclideanSpace.single k 1)) ^ 2 / (2 * 1) + (∑ j < i, 1 / ‖x i - x j‖ - (List.map (fun n => n.1 / ‖x i - n.2‖) ((1, p) :: nuclei)).sum) * ↑u x ^ 2
  rw [← sum_mul, ← sum_div]; simp [sum_range_succ, nuclei, uZ, Rp, RN, xz, nz, pd, ee]; ring
end
lemma rot (p : Space) (n : ∀ m ∈ nuclei, p ≠ m.2) {ψ} (s : (Mol p).IsState ψ) : ∃ X Z φ, 0 ≤ X ∧ (∀ a < 3, RN a ≠ xz X Z) ∧ (Mol (xz X Z)).IsState φ ∧ (Mol (xz X Z)).energy φ = (Mol p).energy ψ := by
  obtain ⟨X, x0, x2⟩ : ∃ X : ℝ, 0 ≤ X ∧ X^2 = p 0^2+p 1^2 := ⟨_, sqrt_nonneg _, sq_sqrt (by positivity)⟩
  obtain ⟨O, a, b⟩ : ∃ O : Space ≃ₗᵢ[ℝ] Space, O (xz X (p 2)) = p ∧ ∀ z, O !₂[0,0,z] = !₂[0,0,z] := by
    refine ⟨_, Submodule.reflection_sub ((sq_eq_sq₀ (norm_nonneg _) (norm_nonneg _)).1 (by simp [nsq, xz, x2])), fun z => Submodule.reflection_mem_subspace_eq_self ?_⟩
    --> z : ℝ  ⊢ !₂[0, 0, z] ∈ (ℝ ∙ (xz X (p.ofLp 2) - p))ᗮ
    rw [Submodule.mem_orthogonal_singleton_iff_inner_right]; /-> ⊢ inner ℝ (xz X (p.ofLp 2) - p) !₂[0, 0, z] = 0 -/ simp [PiLp.inner_apply, Fin.sum_univ_three, xz]
  have c (x y) : ‖O x-O y‖ = ‖x-y‖ := by rw [← map_sub, O.norm_map]
  have d (x z) : ‖O x-!₂[0,0,z]‖ = ‖x-!₂[0,0,z]‖ := by rw [← c x, b]
  let T : XX ≃L[ℝ] XX := .piCongrRight fun _ => O.toContinuousLinearEquiv
  have e (x i) : T x i = O (x i) := rfl
  have I (f : XX → ℝ) : ∫ x, f (T x) = ∫ x, f x := (volume_preserving_pi fun _ : El => O.measurePreserving).integral_comp T.toHomeomorph.measurableEmbedding f
  refine ⟨X, p 2, ψ ∘ T, x0, fun k l m => ?_, ⟨s.1.comp T.contDiff, s.2.1.comp_homeomorph T.toHomeomorph, fun i j n m x => s.2.2.1 i j n m (T x), (I fun x => ψ x^2).trans s.2.2.2⟩, ?_⟩
  --> k : ℕ;  l : k < 3;  m : RN k = xz X (p.ofLp 2)  ⊢ False
  · rw [← m, RN, xz, b] at a; subst a; /-> n : ∀ m ∈ nuclei, !₂[0, 0, nz k] ≠ m.2;  s : (Mol !₂[0, 0, nz k]).IsState ψ;  x2 : X ^ 2 = !₂[0, 0, nz k].ofLp 0 ^ 2 + !₂[0, 0, nz k].ofLp 1 ^ 2;  m : RN k = xz X (!₂[0, 0, nz k].ofLp 2) -/ interval_cases k <;> simp [nuclei, nz] at n
  --> ⊢ (Mol (xz X (p.ofLp 2))).energy (ψ ∘ ⇑T) = (Mol p).energy ψ
  generalize xz X (p 2) = q at a; subst a
  --> q : Space;  n : ∀ m ∈ nuclei, O q ≠ m.2;  s : (Mol (O q)).IsState ψ
  --> x2 : X ^ 2 = (O q).ofLp 0 ^ 2 + (O q).ofLp 1 ^ 2  ⊢ (Mol q).energy (ψ ∘ ⇑T) = (Mol (O q)).energy ψ
  refine Eq.trans ?_ (I _); unfold Particles.energy; congr 1; ext x; congr 1
  --> x : Fin 12 → Space  ⊢ kinetic (Mol q).mass (ψ ∘ ⇑T) x = kinetic (Mol (O q)).mass ψ (T x)
  · refine sum_congr rfl fun i _ => ?_
    --> i : Fin 12;  x✝ : i ∈ univ
    --> ⊢ ∑ k, (fderiv ℝ (ψ ∘ ⇑T) x) (Pi.single i (EuclideanSpace.single k 1)) ^ 2 / (2 * (Mol q).mass i) = ∑ k, (fderiv ℝ ψ (T x)) (Pi.single i (EuclideanSpace.single k 1)) ^ 2 / (2 * (Mol (O q)).mass i)
    simp only [← sum_div, T.comp_right_fderiv]; congr 1
    --> ⊢ ∑ i_1, (fderiv ℝ ψ (T x) ∘SL ↑T) (Pi.single i (EuclideanSpace.single i_1 1)) ^ 2 = ∑ i_1, (fderiv ℝ ψ (T x)) (Pi.single i (EuclideanSpace.single i_1 1)) ^ 2
    let L := (fderiv ℝ ψ (T x)).comp (ContinuousLinearMap.single ℝ (fun _ : El => Space) i)
    have := (((EuclideanSpace.basisFun (Fin 3) ℝ).map O).norm_dual L).symm.trans ((EuclideanSpace.basisFun (Fin 3) ℝ).norm_dual L)
    --> this : ∑ i, L (((EuclideanSpace.basisFun (Fin 3) ℝ).map O) i) ^ 2 = ∑ i, L ((EuclideanSpace.basisFun (Fin 3) ℝ) i) ^ 2
    have f (y) : T (Pi.single i y) = Pi.single i (O y) := by funext j; rw [e]; /-> j : El  ⊢ O (Pi.single i y j) = Pi.single i (O y) j -/ by_cases k : j = i <;> simp [k]
    simpa [L, f] using this
  --> x : Fin 12 → Space
  --> ⊢ (Mol q).potential x * (ψ ∘ ⇑T) x ^ 2 = (Mol (O q)).potential (T x) * ψ (T x) ^ 2
  · congr 1; /-> ⊢ (Mol q).potential x = (Mol (O q)).potential (T x) -/ simp [Mol, molecule, coulomb, nuclearRepulsion, nuclei, e, c, d]
lemma gsI {a b : ℝ} (p : 0 < a) (q : 0 < b) (A B) : HX (fun x => gs a A x*gs b B x) (√(π/(a+b))^3*gs (a*b/(a+b)) A B) := by
  obtain ⟨f, k⟩ := gs_S p A; obtain ⟨g, l⟩ := gs_S q B
  --> f : F;  k : ∀ (x : Space), f x = gs a A x;  g : F;  l : ∀ (x : Space), g x = gs b B x
  refine ⟨by simpa only [k, l] using fgI f g, ?_⟩
  --> ⊢ ∫ (x : Space), (fun x => gs a A x * gs b B x) x = √(π / (a + b)) ^ 3 * gs (a * b / (a + b)) A B
  simp only [gs_eq, ← prod_mul_distrib]; rw [sep fun d t => hh a (A d) 0 t*hh b (B d) 0 t]; simp only [hhC (add_pos p q), Fin.prod_univ_three]; /-> ⊢ (-1) ^ 0 * √(π / (a + b)) * hh (a * b / (a + b)) (A.ofLp 0) (0 + 0) (B.ofLp 0) * ((-1) ^ 0 * √(π / (a + b)) * hh (a * b / (a + b)) (A.ofLp 1) (0 + 0) (B.ofLp 1)) * ((-1) ^ 0 * √(π / (a + b)) * hh (a * b / (a + b)) (A.ofLp 2) (0 + 0) (B.ofLp 2)) = √(π / (a + b)) ^ 3 * (hh (a * b / (a + b)) (A.ofLp 0) 0 (B.ofLp 0) * hh (a * b / (a + b)) (A.ofLp 1) 0 (B.ofLp 1) * hh (a * b / (a + b)) (A.ofLp 2) 0 (B.ofLp 2)) -/ ring
lemma ons [F1] {ι : Type} (s : Finset ι) (q t : ι → ℝ) (R : ι → Space) (h : ∀ i ∈ s, 0 ≤ t i) : 0 ≤ ∑ i ∈ s, ∑ j ∈ s, q i*q j*smv 1 (t i+t j) (‖R i-R j‖^2) := by
  simp only [smv, mul_sum, sum_comm (t := range _)]; refine sum_nonneg fun k l => ?_
  --> k : ℕ;  l : k ∈ range (rn 0)
  --> ⊢ 0 ≤ ∑ x ∈ s, ∑ x_1 ∈ s, q x * q x_1 * (1 * smc k (t x + t x_1) * rexp (-sma k (t x + t x_1) * ‖R x - R x_1‖ ^ 2))
  obtain ⟨c0, a0⟩ := F1.res.2.2.2.2 0 two_pos k (mem_range.1 l)
  --> c0 : 0 < rc 0 k;  a0 : 0 < ra 0 k
  simp only [smc, sma]; generalize rc 0 k = c at *; generalize ra 0 k = a at *
  --> c : ℝ;  c0 : 0 < c;  a : ℝ;  a0 : 0 < a
  --> ⊢ 0 ≤ ∑ x ∈ s, ∑ x_1 ∈ s, q x * q x_1 * (1 * (c / √(1 + a * (t x + t x_1)) ^ 3) * rexp (-(a / (1 + a * (t x + t x_1))) * ‖R x - R x_1‖ ^ 2))
  let b (i) := 2*a/(1+2*a*t i)
  have b0 (i) (m : i ∈ s) : 0 < b i := by have := h i m; /-> this : 0 ≤ t i -/ positivity
  have A := HX.sum s fun i m => HX.sum s fun j n => (gsI (b0 i m) (b0 j n) (R i) (R j)).mul (c/√(π*a)^3*(q i*√(b i)^3*(q j*√(b j)^3)))
  --> A : HX (fun x => ∑ i ∈ s, ∑ i_1 ∈ s, c / √(π * a) ^ 3 * (q i * √(b i) ^ 3 * (q i_1 * √(b i_1) ^ 3)) * (gs (b i) (R i) x * gs (b i_1) (R i_1) x)) (∑ i ∈ s, ∑ i_1 ∈ s, c / √(π * a) ^ 3 * (q i * √(b i) ^ 3 * (q i_1 * √(b i_1) ^ 3)) * (√(π / (b i + b i_1)) ^ 3 * gs (b i * b i_1 / (b i + b i_1)) (R i) (R i_1)))
  refine le_of_le_of_eq (integral_nonneg fun x => ?_) (A.2.trans (sum_congr rfl fun i m => sum_congr rfl fun j n => ?_))
  --> x : Space
  --> ⊢ 0 x ≤ ∑ i ∈ s, ∑ i_1 ∈ s, c / √(π * a) ^ 3 * (q i * √(b i) ^ 3 * (q i_1 * √(b i_1) ^ 3)) * (gs (b i) (R i) x * gs (b i_1) (R i_1) x)
  · refine (mul_nonneg (a := c/√(π*a)^3) (by positivity) (mul_self_nonneg (∑ i ∈ s, q i*√(b i)^3*gs (b i) (R i) x))).trans_eq ?_
    --> ⊢ c / √(π * a) ^ 3 * ((∑ i ∈ s, q i * √(b i) ^ 3 * gs (b i) (R i) x) * ∑ i ∈ s, q i * √(b i) ^ 3 * gs (b i) (R i) x) = …
    rw [sum_mul_sum]; simp only [mul_sum]; /-> ⊢ ∑ x_1 ∈ s, ∑ i ∈ s, c / √(π * a) ^ 3 * (q x_1 * √(b x_1) ^ 3 * gs (b x_1) (R x_1) x * (q i * √(b i) ^ 3 * gs (b i) (R i) x)) = … -/ exact sum_congr rfl fun _ _ => sum_congr rfl fun _ _ => by ring
  --> i : ι;  m : i ∈ s;  j : ι;  n : j ∈ s
  --> ⊢ c / √(π * a) ^ 3 * (q i * √(b i) ^ 3 * (q j * √(b j) ^ 3)) * (√(π / (b i + b j)) ^ 3 * gs (b i * b j / (b i + b j)) (R i) (R j)) = q i * q j * (1 * (c / √(1 + a * (t i + t j)) ^ 3) * rexp (-(a / (1 + a * (t i + t j))) * ‖R i - R j‖ ^ 2))
  have := h i m; have := h j n
  --> this✝ : 0 ≤ t i;  this : 0 ≤ t j
  have e : √(b i)*√(b j)*√(π/(b i+b j))/√(π*a) = (√(1+a*(t i+t j)))⁻¹ := by
    rw [← sqrt_mul (by positivity), ← sqrt_mul (by positivity), ← sqrt_div (by positivity), ← sqrt_inv]; congr 1; simp only [b]; field_simp; /-> ⊢ 2 * (1 + a * (t i + t j)) = 1 + 2 * a * t j + (1 + 2 * a * t i) -/ ring
  rw [show b i*b j/(b i+b j) = a/(1+a*(t i+t j)) by simp only [b]; field_simp; ring, gs, norm_sub_rev, div_eq_mul_inv c (√(1+_)^3), ← inv_pow, ← e]; /-> ⊢ … * (√(π / (b i + b j)) ^ 3 * …) = q i * q j * (1 * (c * (√(b i) * √(b j) * √(π / (b i + b j)) / √(π * a)) ^ 3) * rexp (-(a / (1 + a * (t i + t j))) * ‖R i - R j‖ ^ 2)) -/ ring
end Q
end
noncomputable section
namespace Q
open MeasureTheory Real Finset Numerics Function
def S4 (n : ℕ) (f : ℕ → ℕ → ℕ → ℕ → ℝ) := ∑ p ∈ range n, ∑ q ∈ range n, ∑ r ∈ range n, ∑ s ∈ range n, f p q r s
lemma S4a {n f} : S4 n f = S4 n fun p q r s => f q p r s := sum_comm
lemma S4b {n f} : S4 n f = S4 n fun p q r s => f p r q s := sum_congr rfl fun _ _ => sum_comm
lemma S4c {n f} : S4 n f = S4 n fun p q r s => f p q s r := sum_congr rfl fun _ _ => sum_congr rfl fun _ _ => sum_comm
lemma S4g {n f g} (h : ∀ p < n, ∀ q < n, ∀ r < n, ∀ s < n, f p q r s = g p q r s) : S4 n f = S4 n g :=
  sum_congr rfl fun p a => sum_congr rfl fun q b => sum_congr rfl fun r c => sum_congr rfl fun s d => h _ (mem_range.1 a) _ (mem_range.1 b) _ (mem_range.1 c) _ (mem_range.1 d)
lemma S4p {n f g} : S4 n f+S4 n g = S4 n fun p q r s => f p q r s+g p q r s := by simp only [S4, sum_add_distrib]
lemma S4m {n f} {c : ℝ} : c*S4 n f = S4 n fun p q r s => c*f p q r s := by simp only [S4, mul_sum]
lemma S4s {n} {t : Finset ℕ} {f : ℕ → _} : ∑ m ∈ t, S4 n (f m) = S4 n fun p q r s => ∑ m ∈ t, f m p q r s := by simp only [S4, sum_comm (s := t)]
lemma sdm (m : ℕ) (f : ℕ → ℕ → ℝ) (n) : ∑ a ∈ range (n*m), f (a/m) (a%m) = ∑ p ∈ range n, ∑ q ∈ range m, f p q := by
  induction n with
  --> ⊢ ∑ a ∈ range (0 * m), f (a / m) (a % m) = ∑ p ∈ range 0, ∑ q ∈ range m, f p q
  | zero => simp
  | succ n h =>
    --> h : ∑ a ∈ range (n * m), f (a / m) (a % m) = ∑ p ∈ range n, ∑ q ∈ range m, f p q
    --> ⊢ ∑ a ∈ range ((n + 1) * m), f (a / m) (a % m) = ∑ p ∈ range (n + 1), ∑ q ∈ range m, f p q
    rw [add_one_mul, sum_range_add, h, sum_range_succ]; congr 1; refine sum_congr rfl fun q l => ?_
    --> q : ℕ;  l : q ∈ range m  ⊢ f ((n * m + q) / m) ((n * m + q) % m) = f n q
    rw [Finset.mem_range] at l; rw [mul_comm, Nat.mul_add_div (by omega), Nat.mul_add_mod, Nat.div_eq_of_lt l, Nat.mod_eq_of_lt l]; /-> l : q < m  ⊢ f (n + 0) q = f n q -/ rfl
lemma S4d (f) : S4 nM f = ∑ a ∈ range nM2, ∑ b ∈ range nM2, f (a/nM) (a%nM) (b/nM) (b%nM) := by
  simp only [nM2, sdm]; /-> ⊢ S4 nM f = ∑ a ∈ range (nM * nM), ∑ p ∈ range nM, ∑ q ∈ range nM, f (a / nM) (a % nM) p q -/ exact (sdm nM (fun p q => ∑ r ∈ range nM, ∑ s ∈ range nM, f p q r s) nM).symm
variable [F1] [F2] [F3] [F4]
lemma urad : ∃ C, ∀ s, 0 ≤ s → 0 < rv 6 s ∧ 1/rv 6 s ≤ C ∧ (0 < s → 1/rv 6 s ≤ 1/√s+dr 2-smv 1 0 s) := by
  obtain ⟨C, c⟩ := ((range (dz 2)).image fun i => max (vl i 0) (vl i (sg (i+1)-sg i))).exists_le
  --> C : ℝ;  c : ∀ i ∈ image (fun i => max (vl i 0) (vl i (sg (i + 1) - sg i))) (range (dz 2)), i ≤ C
  refine ⟨max C (dr 2+smt (-1) 0 (sg (dz 2))), fun s hs => ?_⟩
  --> s : ℝ;  hs : 0 ≤ s  ⊢ 0 < rv 6 s ∧ 1 / rv 6 s ≤ max C (dr 2 + smt (-1) 0 (sg (dz 2))) ∧ …
  suffices ∃ v, (0 < v ∧ 1 ≤ rv 6 s*v) ∧ v ≤ max C (dr 2+smt (-1) 0 (sg (dz 2))) ∧ (0 < s → v ≤ 1/√s+dr 2+smv (-1) 0 s) by
    --> this : ∃ v, (0 < v ∧ 1 ≤ rv 6 s * v) ∧ v ≤ max C (dr 2 + smt (-1) 0 (sg (dz 2))) ∧ (0 < s → v ≤ 1 / √s + dr 2 + smv (-1) 0 s)
    obtain ⟨v, ⟨a, b⟩, c, d⟩ := this; have p : 0 < rv 6 s := by nlinarith
    --> v : ℝ;  a : 0 < v;  b : 1 ≤ rv 6 s * v;  c : v ≤ max C (dr 2 + smt (-1) 0 (sg (dz 2)))
    --> d : 0 < s → v ≤ 1 / √s + dr 2 + smv (-1) 0 s
    have q := (div_le_iff₀' p).2 b; rw [smv_l] at d
    --> d : 0 < s → v ≤ 1 / √s + dr 2 + -1 * smv 1 0 s;  q : 1 / rv 6 s ≤ v
    exact ⟨p, q.trans c, fun l => by linarith [d l]⟩
  rcases grid hs (dz 2) with ⟨i, hi, a, b⟩ | a
  --> i : ℕ;  hi : i < dz 2;  a : sg i ≤ s;  b : s ≤ sg (i + 1)
  · obtain ⟨t, t0, t1, k⟩ := bt a b; obtain ⟨p, a, b, d, e⟩ := F4.urad i hi
    --> t : ℝ;  t0 : 0 ≤ t;  t1 : t ≤ 1;  k : Bt (sg i) (sg (i + 1)) t s;  p : 0 < sg (i + 1);  a : 0 < vl i 0
    --> b : 0 < vl i (sg (i + 1) - sg i);  d : 1 ≤ rl 6 (sg i) 0 * vl i 0
    --> e : 1 ≤ rl 6 (sg i) (sg (i + 1) - sg i) * vl i (sg (i + 1) - sg i)
    have c := max_le_iff.1 (c _ (mem_image_of_mem _ (mem_range.2 hi)))
    --> c : vl i 0 ≤ C ∧ vl i (sg (i + 1) - sg i) ≤ C
    refine ⟨_, qc t0 t1 zero_le_one a b d e (rl_b t0 t1 k 6) le_rfl, le_max_of_le_left (by nlinarith [c.1, c.2]), fun l => ?_⟩
    --> l : 0 < s  ⊢ (1 - t) * vl i 0 + t * vl i (sg (i + 1) - sg i) ≤ 1 / √s + dr 2 + smv (-1) 0 s
    have A (x y : ℝ) (a : 0 < x) (b : 0 < y) : 3/(2*y)-x^2/(2*y^3) ≤ 1/x := by
      field_simp; /-> ⊢ x * (3 * y ^ 2 - x ^ 2) ≤ 2 * y ^ 3 -/ nlinarith [mul_nonneg (sq_nonneg (x-y)) (show 0 ≤ x+2*y by positivity)]
    have B := A _ _ (sqrt_pos.2 l) (sqrt_pos.2 p); rw [sq_sqrt hs] at B
    --> B : 3 / (2 * √(sg (i + 1))) - s / (2 * √(sg (i + 1)) ^ 3) ≤ 1 / √s
    simp only [vl]; /-> ⊢ (1 - t) * (3 / (2 * √(sg (i + 1))) - (sg i + 0) / (2 * √(sg (i + 1)) ^ 3) + dr 2 + sml (-1) 0 (sg i) 0) + t * (3 / (2 * √(sg (i + 1))) - (sg i + (sg (i + 1) - sg i)) / (2 * √(sg (i + 1)) ^ 3) + dr 2 + sml (-1) 0 (sg i) (sg (i + 1) - sg i)) ≤ 1 / √s + dr 2 + smv (-1) 0 s -/ linear_combination B+sml_b t0 t1 k (-1) le_rfl+1/(2*√(sg (i+1))^3)*k.2
  --> a : sg (dz 2) ≤ s
  · obtain ⟨p, q⟩ := F4.utail
    --> p : 0 < dr 2 + smt (-1) 0 (sg (dz 2));  q : 1 ≤ rt 6 (sg (dz 2)) * (dr 2 + smt (-1) 0 (sg (dz 2)))
    exact ⟨_, ⟨p, q.trans (by gcongr; exact rt_le 6 a)⟩, le_max_right .., fun _ => by linarith [smt_le (-1) le_rfl a, show 0 ≤ 1/√s by positivity]⟩
lemma U_pos (x y) : 0 < rw2 6 x y := (urad.choose_spec _ (sq_nonneg _)).1
lemma bdU (i j : El) : Bd fun x : XX => 1/rw2 6 (x i) (x j) :=
  ⟨(bdR 6 (measurable_pi_apply i) (measurable_pi_apply j)).1.const_div 1, urad.choose, fun x => by rw [abs_of_pos (one_div_pos.2 (U_pos ..))]; /-> ⊢ 1 / rw2 6 (x i) (x j) ≤ ⋯.choose -/ exact (urad.choose_spec _ (sq_nonneg _)).2.1⟩
lemma frob (y) : qf nM2 (fun a b => EE 6 (Lf (a/nM)) (Lf (b/nM)) (Lf (a%nM)) (Lf (b%nM))) y ≤ qf nM2 UU y := by
  obtain ⟨a, b⟩ := F3.te0; simp only [TE_eq two_pos, F4.gsup.2, cost, if_true] at a
  --> b : 0 ≤ dr 15
  --> a : ∑ x ∈ range nM, ∑ x_1 ∈ range nM, ∑ x_2 ∈ range nM, ∑ s ∈ range nM, (EE 6 (fu (nU + x)) (fu (nU + x_1)) (fu (nU + x_2)) (fu (nU + s)) - Ud x x_1 x_2 s) ^ 2 ≤ dr 15 ^ 2
  change S4 nM (fun p q r s => (EE 6 (Lf p) (Lf q) (Lf r) (Lf s)-Ud p q r s)^2) ≤ _ at a
  --> a : (S4 nM fun p q r s => (EE 6 (Lf p) (Lf q) (Lf r) (Lf s) - Ud p q r s) ^ 2) ≤ dr 15 ^ 2
  rw [S4b, S4d, ← sum_product'] at a; unfold UU; rw [qf_add, qf_dl, ← sub_le_iff_le_add', ← qf_sub]
  --> a : ∑ x ∈ range nM2 ×ˢ range nM2, (EE 6 (Lf (x.1 / nM)) (Lf (x.2 / nM)) (Lf (x.1 % nM)) (Lf (x.2 % nM)) - Ud (x.1 / nM) (x.2 / nM) (x.1 % nM) (x.2 % nM)) ^ 2 ≤ dr 15 ^ 2
  --> ⊢ qf nM2 (fun i j => EE 6 (Lf (i / nM)) (Lf (j / nM)) (Lf (i % nM)) (Lf (j % nM)) - Ud (i / nM) (j / nM) (i % nM) (j % nM)) y ≤ dr 15 * dot nM2 y y
  refine (abs_le_of_sq_le_sq' ?_ (mul_nonneg b (dot_nn ..))).2
  --> ⊢ … ^ 2 ≤ (dr 15 * dot nM2 y y) ^ 2
  rw [qf, ← sum_product']; simp only [mul_right_comm (y _)]
  --> ⊢ (∑ x ∈ range nM2 ×ˢ range nM2, y x.1 * y x.2 * (EE 6 (Lf (x.1 / nM)) (Lf (x.2 / nM)) (Lf (x.1 % nM)) (Lf (x.2 % nM)) - Ud (x.1 / nM) (x.2 / nM) (x.1 % nM) (x.2 % nM))) ^ 2 ≤ (dr 15 * dot nM2 y y) ^ 2
  refine (sum_mul_sq_le_sq_mul_sq ..).trans ((mul_le_mul_of_nonneg_left a (by positivity)).trans_eq ?_)
  --> ⊢ (∑ i ∈ range nM2 ×ˢ range nM2, (y i.1 * y i.2) ^ 2) * dr 15 ^ 2 = (dr 15 * dot nM2 y y) ^ 2
  simp only [sum_product, mul_pow, ← sum_mul_sum, dot, ← sq]; /-> ⊢ (∑ i ∈ range nM2, y i ^ 2) ^ 2 * dr 15 ^ 2 = dr 15 ^ 2 * (∑ x ∈ range nM2, y x ^ 2) ^ 2 -/ ring
lemma bz {φ : Space × Space → ℝ} {c : ℕ → ℕ → ℝ} {m} (h : ∀ p s, HX (fun z : Space × Space => Lf p z.1*Lf s z.2*φ z) (c p s)) (k : HX (fun z : Space × Space => 1/rw2 6 z.1 z.2*φ z^2) m) :
    S4 nM (fun p q r s => gV q r p s*(c q r*c p s+c r q*c s p)) ≤ m := by
  obtain ⟨y, a, b⟩ := solve (n := nM2) (N := UU) (r := fun a => c (a/nM) (a%nM)) (M := m) fun y => by
    --> y : ℕ → ℝ  ⊢ (2 * dot nM2 y fun a => c (a / nM) (a % nM)) - qf nM2 UU y ≤ m
    have A : HX (fun z : Space × Space => dot nM2 y (fun a => Lf (a/nM) z.1*Lf (a%nM) z.2)*φ z) (dot nM2 y fun a => c (a/nM) (a%nM)) :=
      (HX.sum _ fun a _ => (h _ _).mul _).cg fun z => by simp only [dot, sum_mul, mul_assoc]
    have B : HX (fun z : Space × Space => rw2 6 z.1 z.2*dot nM2 y (fun a => Lf (a/nM) z.1*Lf (a%nM) z.2)^2) (qf nM2 (fun a b => EE 6 (Lf (a/nM)) (Lf (b/nM)) (Lf (a%nM)) (Lf (b%nM))) y) := by
      simp only [qf, mul_right_comm (y _)]
      --> ⊢ HX … (∑ x ∈ range nM2, ∑ x_1 ∈ range nM2, y x * y x_1 * EE 6 (Lf (x / nM)) (Lf (x_1 / nM)) (Lf (x % nM)) (Lf (x_1 % nM)))
      refine (HX.sum _ fun a _ => HX.sum _ fun b _ => (hEE ..).mul _).cg fun z => ?_
      --> z : Space × Space
      --> ⊢ ∑ i ∈ range nM2, ∑ i_1 ∈ range nM2, y i * y i_1 * (rw2 6 z.1 z.2 * ((Lf (i / nM)) z.1 * (Lf (i_1 / nM)) z.1 * ((Lf (i % nM)) z.2 * (Lf (i_1 % nM)) z.2))) = …
      rw [sq, dot, sum_mul_sum]; simp only [mul_sum]; /-> ⊢ … = ∑ x ∈ range nM2, ∑ i ∈ range nM2, rw2 6 z.1 z.2 * (y x * ((Lf (x / nM)) z.1 * (Lf (x % nM)) z.2) * (y i * ((Lf (i / nM)) z.1 * (Lf (i % nM)) z.2))) -/ exact sum_congr rfl fun _ _ => sum_congr rfl fun _ _ => by ring
    have C (a b U : ℝ) (p : 0 < U) : 2*(a*b) ≤ U*a^2+1/U*b^2 := by field_simp; /-> ⊢ 2 * a * b * U ≤ a ^ 2 * U ^ 2 + b ^ 2 -/ nlinarith [sq_nonneg (U*a-b)]
    linarith [(A.mul 2).le (B.add k) fun z => C _ _ _ (U_pos ..), frob y]
  --> y : ℕ → ℝ;  a : ∀ i < nM2, dot nM2 y (UU i) = c (i / nM) (i % nM);  b : qf nM2 UU y ≤ m
  have u : 0 ≤ qf nM2 (fun i j => UU i j-UVU i j) y := F4.uvu y
  rw [qf_sub] at u; refine le_trans (le_of_eq ?_) ((sub_nonneg.1 u).trans b)
  --> u : 0 ≤ qf nM2 UU y - qf nM2 UVU y
  --> ⊢ (S4 nM fun p q r s => gV q r p s * (c q r * c p s + c r q * c s p)) = qf nM2 UVU y
  have sy (i j) : UU i j = UU j i := by
    have t (i j) : tri i j = tri j i := by simp only [tri, max_comm, min_comm]
    simp only [UU, Ud, dl, t (i/_), t (i%_), eq_comm]
  have S := F4.usup
  --> S : ∀ i < nM2, ∀ j < nM2, pr i = pr j ∨ UU i j = 0 ∧ VV i j = 0
  have v (i) (p : i < nM2) (j) (q : j < nM2) : VU j i = ∑ k ∈ range nM2, VV i k*UU j k := by
    rw [VU, ite_eq_left_iff]; refine fun n => (sum_eq_zero fun k l => ?_).symm
    --> n : ¬pr i = pr j;  k : ℕ;  l : k ∈ range nM2  ⊢ VV i k * UU j k = 0
    rcases S i p k (mem_range.1 l) with a | a <;> rcases S j q k (mem_range.1 l) with b | b <;> first | omega | simp [a, b]
  have w (i) (p : i < nM2) (j) (q : j < nM2) : UVU i j = ∑ k ∈ range nM2, UU i k*∑ l ∈ range nM2, VV k l*UU j l := by
    refine Eq.trans ?_ (sum_congr rfl fun k l => congrArg _ (v k (mem_range.1 l) j q))
    --> ⊢ UVU i j = ∑ k ∈ range nM2, UU i k * VU j k
    rw [UVU, ite_eq_left_iff]; refine fun n => (sum_eq_zero fun k l => ?_).symm
    --> n : ¬pr i = pr j;  k : ℕ;  l : k ∈ range nM2  ⊢ UU i k * VU j k = 0
    rcases S i p k (mem_range.1 l) with a | a
    --> a : pr i = pr k
    · simp [VU, ← a, n]
    --> a : UU i k = 0 ∧ VV i k = 0
    · simp [a]
  have e : qf nM2 UVU y = qf nM2 VV fun a => c (a/nM) (a%nM) := by
    rw [qf_cg _ w, ← qf_cx _ a]; simp only [qf, dot, mul_sum, sum_mul]
    --> ⊢ ∑ x ∈ range nM2, ∑ x_1 ∈ range nM2, ∑ x_2 ∈ range nM2, ∑ i ∈ range nM2, y x * (UU x x_2 * (VV x_2 i * UU x_1 i)) * y x_1 = ∑ x ∈ range nM2, ∑ j ∈ range nM2, ∑ x_1 ∈ range nM2, ∑ i ∈ range nM2, y i * UU x i * VV x j * (y x_1 * UU j x_1)
    refine (S4b.trans (S4a.trans (S4c.trans (S4b.trans S4c)))).trans (S4g fun p _ q _ r _ s _ => ?_)
    --> p : ℕ;  x✝³ : p < nM2;  q : ℕ;  x✝² : q < nM2;  r : ℕ;  x✝¹ : r < nM2;  s : ℕ;  x✝ : s < nM2
    --> ⊢ y s * (UU s p * (VV p q * UU r q)) * y r = y s * UU p s * VV p q * (y r * UU q r)
    rw [sy s p, sy r q]; /-> ⊢ y s * (UU p s * (VV p q * UU q r)) * y r = y s * UU p s * VV p q * (y r * UU q r) -/ ring
  rw [e]; refine Eq.trans ?_ (S4d fun q r p s => c q r*(gV q r p s+gV r q s p)*c p s)
  --> ⊢ … = S4 nM fun q r p s => c q r * (gV q r p s + gV r q s p) * c p s
  simp only [mul_add, add_mul, ← S4p]; congr 1
  --> ⊢ (S4 nM fun p q r s => gV q r p s * (c q r * c p s)) = S4 nM fun p q r s => c p q * gV p q r s * c r s
  · exact (S4a.trans S4b).trans (S4g (by intros; /-> p✝ : ℕ;  a✝³ : p✝ < nM;  q✝ : ℕ;  a✝² : q✝ < nM;  r✝ : ℕ;  a✝¹ : r✝ < nM;  s✝ : ℕ;  a✝ : s✝ < nM  ⊢ gV p✝ q✝ r✝ s✝ * (c p✝ q✝ * c r✝ s✝) = c p✝ q✝ * gV p✝ q✝ r✝ s✝ * c r✝ s✝ -/ ring))
  --> ⊢ (S4 nM fun p q r s => gV q r p s * (c r q * c s p)) = S4 nM fun p q r s => c p q * gV q p s r * c r s
  · exact (S4a.trans (S4b.trans (S4a.trans S4c))).trans (S4g (by intros; /-> p✝ : ℕ;  a✝³ : p✝ < nM;  q✝ : ℕ;  a✝² : q✝ < nM;  r✝ : ℕ;  a✝¹ : r✝ < nM;  s✝ : ℕ;  a✝ : s✝ < nM  ⊢ gV q✝ p✝ s✝ r✝ * (c p✝ q✝ * c r✝ s✝) = c p✝ q✝ * gV q✝ p✝ s✝ r✝ * c r✝ s✝ -/ ring))
def GG (u : NS) (i j : El) (q r p s : ℕ) := ip u (eo i (Lf q) (Lf p) (eo j (Lf r) (Lf s) u))
lemma niU (u : NS) (i j : El) : Ni fun x => 1/rw2 6 (x i) (x j)*u.1 x^2 := by simpa only [sq] using (ni2 u u).mul (bdU i j)
lemma baz (u : NS) {i j} (n : i ≠ j) : S4 nM (fun p q r s => gV q r p s*GG u i j q r p s)+S4 nM (fun p q r s => gV q r p s*GG u j i q r p s) ≤ mn u fun x => 1/rw2 6 (x i) (x j) := by
  let c (x p s) := ∫ z, Lf p z.1*Lf s z.2*u.1 (u2 i j x z)
  have a (x z) : u2 i j x z i = z.1 := by simp [u2, n]
  have b (x z) : u2 i j x z j = z.2 := by simp [u2]
  have d (x z w) : u2 i j (u2 i j x z) w = u2 i j x w := by simp only [u2, update_comm n.symm, update_idem]
  have A (q r p s) : HX (fun x => om (x i)*om (x j)*(c x q r*c x p s)) (GG u i j q r p s) := ((ni2 ..).tot2 n).cg fun x => by
    --> q r p s : ℕ;  x : XX
    --> ⊢ om (x i) * om (x j) * ∫ (z : Space × Space), ↑u (u2 i j x z) * ↑((eo i (Lf q) (Lf p)) ((eo j (Lf r) (Lf s)) u)) (u2 i j x z) = om (x i) * om (x j) * (c x q r * c x p s)
    congr 1; rw [← integral_mul_const]; congr 1; ext z; simp only [eo2 n, a, b, d, c]; /-> z : Space × Space  ⊢ ↑u (u2 i j x z) * ((Lf q) z.1 * (Lf r) z.2 * ∫ (z : Space × Space), (Lf p) z.1 * (Lf s) z.2 * ↑u (u2 i j x z)) = (Lf q) z.1 * (Lf r) z.2 * ↑u (u2 i j x z) * ∫ (z : Space × Space), (Lf p) z.1 * (Lf s) z.2 * ↑u (u2 i j x z) -/ ring
  have e (q r p s) : GG u j i q r p s = GG u i j r q s p := by rw [GG, GG, eo_cm n]
  simp only [S4p, e, ← mul_add]
  --> ⊢ (S4 nM fun p q r s => gV q r p s * (GG u i j q r p s + GG u i j r q s p)) ≤ mn u fun x => 1 / rw2 6 (x i) (x j)
  refine HX.le (HX.sum _ fun p _ => HX.sum _ fun q _ => HX.sum _ fun r _ => HX.sum _ fun s _ => ((A ..).add (A ..)).mul _) ((niU u i j).tot2 n) fun x => ?_
  --> x : XX
  --> ⊢ ∑ i_1 ∈ range nM, ∑ i_2 ∈ range nM, ∑ i_3 ∈ range nM, ∑ i_4 ∈ range nM, gV i_2 i_3 i_1 i_4 * (om (x i) * om (x j) * (c x i_2 i_3 * c x i_1 i_4) + om (x i) * om (x j) * (c x i_3 i_2 * c x i_4 i_1)) ≤ om (x i) * om (x j) * ∫ (z : Space × Space), 1 / rw2 6 (u2 i j x z i) (u2 i j x z j) * ↑u (u2 i j x z) ^ 2
  simp only [a, b]
  --> ⊢ … ≤ om (x i) * om (x j) * ∫ (z : Space × Space), 1 / rw2 6 z.1 z.2 * ↑u (u2 i j x z) ^ 2
  refine le_of_eq_of_le ?_ (mul_le_mul_of_nonneg_left (bz (c := c x) (φ := fun z => u.1 (u2 i j x z)) (fun p s => ⟨?_, rfl⟩) ⟨?_, rfl⟩) (mul_nonneg (om0 _) (om0 _)))
  --> ⊢ … = om (x i) * om (x j) * S4 nM fun p q r s => gV q r p s * (c x q r * c x p s + c x r q * c x s p)
  · rw [S4m]; /-> ⊢ … = S4 nM fun p q r s => om (x i) * om (x j) * (gV q r p s * …) -/ exact S4g (by intros; /-> p✝ : ℕ;  a✝³ : p✝ < nM;  q✝ : ℕ;  a✝² : q✝ < nM;  r✝ : ℕ;  a✝¹ : r✝ < nM;  s✝ : ℕ;  a✝ : s✝ < nM  ⊢ gV q✝ r✝ p✝ s✝ * (om (x i) * om (x j) * (c x q✝ r✝ * c x p✝ s✝) + om (x i) * om (x j) * (c x r✝ q✝ * c x s✝ p✝)) = om (x i) * om (x j) * (gV q✝ r✝ p✝ s✝ * (c x q✝ r✝ * c x p✝ s✝ + c x r✝ q✝ * c x s✝ p✝)) -/ ring)
  --> p s : ℕ  ⊢ Integrable (fun z => (Lf p) z.1 * (Lf s) z.2 * ↑u (u2 i j x z)) volume
  · simpa only [a, b, mul_assoc] using (((ni u).mF (Lf s) j).mF (Lf p) i).sl2 n x
  --> ⊢ Integrable (fun z => 1 / rw2 6 z.1 z.2 * ↑u (u2 i j x z) ^ 2) volume
  · simpa only [a, b] using (niU u i j).sl2 n x
def AO (A : ℕ → ℕ → ℝ) (u : NS) (i : El) := ∑ p ∈ range nM, ∑ q ∈ range nM, A p q • eo i (Lf p) (Lf q) u
lemma pm_AO (i j k A u) : pm i j (AO A u k) = AO A (pm i j u) (Equiv.swap i j k) := by simp only [AO, map_sum, map_smul, pm_eo]
lemma ip_AO (A u v i j) : ip (AO A u i) (AO A v j) = S4 nM fun p q r s => A p q*A r s*ip u (eo i (Lf q) (Lf p) (eo j (Lf r) (Lf s) v)) := by
  rw [AO]; simp only [map_sum, map_smul, LinearMap.sum_apply, LinearMap.smul_apply, smul_eq_mul, eo_adj]
  --> ⊢ ∑ x ∈ range nM, ∑ x_1 ∈ range nM, A x x_1 * (ip u) ((eo i (Lf x_1) (Lf x)) (AO A v j)) = …
  simp only [AO, map_sum, map_smul, smul_eq_mul, mul_sum, mul_assoc, S4]
lemma gZ_eq {p q r s t} (a : p < nM) (b : q < nM) (c : r < nM) (d : s < nM) (e : t < 2) : gZ p q r s t = ∑ m ∈ range nR, gA t p q m*gA t r s m := by
  rw [gZ, ite_eq_left_iff]; refine fun n => (sum_eq_zero fun k l => ?_).symm
  --> n : ¬gp p q = gp r s;  k : ℕ;  l : k ∈ range nR  ⊢ gA t p q k * gA t r s k = 0
  rcases F4.gsup.1 p a q b k (mem_range.1 l) t e with a | a <;> rcases F4.gsup.1 r c s d k (mem_range.1 l) t e with b | b <;> first | omega | simp [a, b]
lemma grL (a) : qf nM (fun p r => P 1 (Lf p) (Lf r)) a ≤ ∑ p ∈ range nM, a p^2 := by
  have A := (sum_le_sum_of_subset_of_nonneg (range_mono F2.fns.2.2.2.1) fun _ _ _ => sq_nonneg _).trans (besL (lc nM a Lf))
  --> A : ∑ i ∈ range nM, cL (lc nM a Lf) i ^ 2 ≤ ((P 1) (lc nM a Lf)) (lc nM a Lf)
  have B := sum_le_sum (s := range nM) fun p _ => two_mul_le_add_sq (a p) (cL (lc nM a Lf) p)
  --> B : ∑ i ∈ range nM, 2 * a i * cL (lc nM a Lf) i ≤ ∑ i ∈ range nM, (a i ^ 2 + cL (lc nM a Lf) i ^ 2)
  have C := lc_l (P 1) nM a Lf (lc nM a Lf)
  --> C : ((P 1) (lc nM a Lf)) (lc nM a Lf) = dot nM a fun i => ((P 1) (Lf i)) (lc nM a Lf)
  simp only [sum_add_distrib, mul_assoc, ← mul_sum, dot, cL] at A B C; rw [← lc_q]; /-> A : ∑ i ∈ range nM, ((P 1) (Lf i)) (lc nM a Lf) ^ 2 ≤ ((P 1) (lc nM a Lf)) (lc nM a Lf);  B : 2 * ∑ i ∈ range nM, a i * ((P 1) (Lf i)) (lc nM a Lf) ≤ ∑ x ∈ range nM, a x ^ 2 + ∑ x ∈ range nM, ((P 1) (Lf x)) (lc nM a Lf) ^ 2;  C : ((P 1) (lc nM a Lf)) (lc nM a Lf) = ∑ x ∈ range nM, a x * ((P 1) (Lf x)) (lc nM a Lf)  ⊢ ((P 1) (lc nM a Lf)) (lc nM a Lf) ≤ ∑ p ∈ range nM, a p ^ 2 -/ linarith
variable {u : NS} (h : St u)
lemma exA (i A) : Ex h i (fun f => qf nM A (cL f)) (ip u (AO A u i)) := by
  simp only [AO, map_sum, map_smul]
  --> ⊢ Ex h i (fun f => qf nM A (cL f)) (∑ x ∈ range nM, ∑ x_1 ∈ range nM, A x x_1 • (ip u) ((eo i (Lf x) (Lf x_1)) u))
  exact Ex.sum _ fun p => Ex.sum _ fun q => ((exG h ..).mul _).cg fun f => by simp only [cL]; /-> p q : ℕ;  f : F  ⊢ A p q * (((P 1) (Lf p)) f * ((P 1) (Lf q)) f) = ((P 1) (Lf p)) f * A p q * ((P 1) (Lf q)) f -/ ring
lemma exB (i A) : Ex h i (fun f => qf nM (fun p r => P 1 (Lf p) (Lf r)) fun p => dot nM (cL f) (A p)) (ip (AO A u i) (AO A u i)) := by
  simp only [ip_AO, eo_eo, map_smul]
  --> ⊢ Ex h i … (S4 nM fun p q r s => A p q * A r s * ((P 1) (Lf p)) (Lf r) • (ip u) ((eo i (Lf q) (Lf s)) u))
  refine (Ex.sum _ fun p => Ex.sum _ fun q => Ex.sum _ fun r => Ex.sum _ fun s => ((exG h ..).mul _).mul _).cg fun f => ?_
  --> f : F
  --> ⊢ ∑ k ∈ range nM, ∑ k_1 ∈ range nM, ∑ k_2 ∈ range nM, ∑ k_3 ∈ range nM, A k k_1 * A k_2 k_3 * (((P 1) (Lf k)) (Lf k_2) * (((P 1) (Lf k_1)) f * ((P 1) (Lf k_3)) f)) = …
  simp only [qf, dot, mul_sum, sum_mul, cL]; /-> ⊢ … = ∑ x ∈ range nM, ∑ j ∈ range nM, ∑ x_1 ∈ range nM, ∑ i ∈ range nM, ((P 1) (Lf i)) f * A x i * ((P 1) (Lf x)) (Lf j) * (((P 1) (Lf x_1)) f * A j x_1) -/ exact (S4b.trans S4c).trans (S4g (by intros; /-> p✝ : ℕ;  a✝³ : p✝ < nM;  q✝ : ℕ;  a✝² : q✝ < nM;  r✝ : ℕ;  a✝¹ : r✝ < nM;  s✝ : ℕ;  a✝ : s✝ < nM  ⊢ A p✝ s✝ * A q✝ r✝ * (((P 1) (Lf p✝)) (Lf q✝) * (((P 1) (Lf s✝)) f * ((P 1) (Lf r✝)) f)) = ((P 1) (Lf s✝)) f * A p✝ s✝ * ((P 1) (Lf p✝)) (Lf q✝) * (((P 1) (Lf r✝)) f * A q✝ r✝) -/ ring))
include h
lemma cert (p : Pa u) (o : ip u u = 1) : k0 0+∑ i, ip u (AO (km 0) u i) ≤ od (fun i j => mn u fun x => 1/rw2 6 (x i) (x j))/2 := by
  let v (t m) := AO (gA t · · m) u
  have S (t m) := sos u (ga m) (v := v t m) fun i j k n s => by simp only [v, pm_AO, p i j n s]; /-> t m : ℕ;  i j k : El;  n : i ≠ j;  s : Sp i j  ⊢ AO (fun x1 x2 => gA t x1 x2 m) (-u) ((Equiv.swap i j) k) = -AO (fun x1 x2 => gA t x1 x2 m) u ((Equiv.swap i j) k) -/ simp [AO]
  --> S : ∀ (t m : ℕ), (∑ i, (2 * ga m * (ip u) (v t m i) - (ip (v t m i)) (v t m i)) ≤ ga m ^ 2 * (ip u) u + od fun i j => (ip (v t m i)) (v t m j)) ∧ (od fun i j => (ip (v t m i)) (v t m j) + 2 * (ip (v t m i)) ((pm i j) (v t m i))) ≤ 3 * ∑ i, (ip (v t m i)) (v t m i)
  have A (i) : ip u (AO (km 0) u i) ≤ ∑ m ∈ range nR, (2*ga m*ip u (v 0 m i)-ip (v 0 m i) (v 0 m i)-3*ip (v 1 m i) (v 1 m i)) := by
    refine (exA h ..).le (Ex.sum _ fun m => (((exA h ..).mul _).sub (exB h ..)).sub ((exB h ..).mul _)) fun f => ?_
    --> f : F
    --> ⊢ qf nM (km 0) (cL f) ≤ ∑ k ∈ range nR, ((2 * ga k * qf nM (fun x1 x2 => gA 0 x1 x2 k) (cL f) - qf nM (fun p r => ((P 1) (Lf p)) (Lf r)) fun p => dot nM (cL f) fun x2 => gA 0 p x2 k) - 3 * qf nM (fun p r => ((P 1) (Lf p)) (Lf r)) fun p => dot nM (cL f) fun x2 => gA 1 p x2 k)
    refine le_trans ?_ (sum_le_sum fun m _ => sub_le_sub (sub_le_sub_left (grL _) _) (mul_le_mul_of_nonneg_left (grL _) zero_le_three))
    --> ⊢ qf nM (km 0) (cL f) ≤ ∑ i ∈ range nR, (2 * ga i * qf nM (fun x1 x2 => gA 0 x1 x2 i) (cL f) - ∑ p ∈ range nM, (dot nM (cL f) fun x2 => gA 0 p x2 i) ^ 2 - 3 * ∑ p ∈ range nM, (dot nM (cL f) fun x2 => gA 1 p x2 i) ^ 2)
    have k : 0 ≤ qf nM _ (cL f) := F4.kk.1 (cL f)
    --> k : 0 ≤ qf nM (fun q s => ∑ m ∈ range nR, 2 * ga m * gA 0 q s m - ∑ p ∈ range nM, (gZ p q p s 0 + 3 * gZ p q p s 1) - km 0 q s) (cL f)
    rw [qf_sub, sub_nonneg] at k; refine k.trans_eq ?_
    --> k : qf nM (km 0) (cL f) ≤ qf nM (fun q s => …) (cL f)
    --> ⊢ qf nM (fun q s => ∑ m ∈ range nR, 2 * ga m * gA 0 q s m - ∑ p ∈ range nM, (gZ p q p s 0 + 3 * gZ p q p s 1)) (cL f) = …
    have e (t m) := qf_gr nM nM (fun q p => gA t p q m) (cL f)
    --> e : ∀ (t m : ℕ), qf nM (fun i j => ∑ k ∈ range nM, gA t k i m * gA t k j m) (cL f) = ∑ k ∈ range nM, (dot nM (cL f) fun x => gA t k x m) ^ 2
    simp only [← e, ← qf_mul, ← qf_sub]; simp only [qf]; symm
    --> ⊢ ∑ x ∈ range nR, ∑ x_1 ∈ range nM, ∑ x_2 ∈ range nM, cL f x_1 * (2 * ga x * gA 0 x_1 x_2 x - ∑ k ∈ range nM, gA 0 k x_1 x * gA 0 k x_2 x - 3 * ∑ k ∈ range nM, gA 1 k x_1 x * gA 1 k x_2 x) * cL f x_2 = ∑ x ∈ range nM, ∑ x_1 ∈ range nM, cL f x * (∑ m ∈ range nR, 2 * ga m * gA 0 x x_1 m - ∑ p ∈ range nM, (gZ p x p x_1 0 + 3 * gZ p x p x_1 1)) * cL f x_1
    rw [sum_comm]; refine sum_congr rfl fun q a => ?_
    --> q : ℕ;  a : q ∈ range nM
    --> ⊢ ∑ x ∈ range nR, ∑ x_1 ∈ range nM, cL f q * (2 * ga x * gA 0 q x_1 x - ∑ k ∈ range nM, gA 0 k q x * gA 0 k x_1 x - 3 * ∑ k ∈ range nM, gA 1 k q x * gA 1 k x_1 x) * cL f x_1 = ∑ x ∈ range nM, cL f q * (∑ m ∈ range nR, 2 * ga m * gA 0 q x m - ∑ p ∈ range nM, (gZ p q p x 0 + 3 * gZ p q p x 1)) * cL f x
    rw [sum_comm]; refine sum_congr rfl fun s b => ?_
    --> s : ℕ;  b : s ∈ range nM
    --> ⊢ ∑ x ∈ range nR, cL f q * (2 * ga x * gA 0 q s x - ∑ k ∈ range nM, gA 0 k q x * gA 0 k s x - 3 * ∑ k ∈ range nM, gA 1 k q x * gA 1 k s x) * cL f s = cL f q * (∑ m ∈ range nR, 2 * ga m * gA 0 q s m - ∑ p ∈ range nM, (gZ p q p s 0 + 3 * gZ p q p s 1)) * cL f s
    rw [← sum_mul, ← mul_sum]; congr 2; simp only [sub_sub, sum_sub_distrib, sum_add_distrib, ← mul_sum]
    --> ⊢ ∑ x ∈ range nR, 2 * ga x * gA 0 q s x - (∑ x ∈ range nR, … + 3 * ∑ i ∈ range nR, ∑ k ∈ range nM, gA 1 k q i * gA 1 k s i) = ∑ x ∈ range nR, 2 * ga x * gA 0 q s x - (∑ x ∈ range nM, gZ x q x s 0 + 3 * ∑ i ∈ range nM, gZ i q i s 1)
    have z (t) (l : t < 2) := (sum_congr rfl fun p c => gZ_eq (mem_range.1 c) (mem_range.1 a) (mem_range.1 c) (mem_range.1 b) l).trans sum_comm
    --> z : ∀ t < 2, ∑ p ∈ range nM, gZ p q p s t = ∑ y ∈ range nR, ∑ x ∈ range nM, gA t x q y * gA t x s y
    rw [z 0 two_pos, z 1 one_lt_two]
  have B (i j) (n : i ≠ j) : S4 nM (fun p q r s => gV q r p s*GG u i j q r p s) = ∑ m ∈ range nR, (ip (v 0 m i) (v 0 m j)-(ip (v 1 m i) (v 1 m j)+2*ip (v 1 m i) (pm i j (v 1 m i)))) := by
    have z (t) (l : t < 2) (w) : ∑ m ∈ range nR, ip (AO (gA t · · m) u i) (AO (gA t · · m) w j) = S4 nM fun p q r s => gZ p q r s t*ip u (eo i (Lf q) (Lf p) (eo j (Lf r) (Lf s) w)) := by
      simp only [ip_AO, S4s]; /-> ⊢ (S4 nM fun p q r s => ∑ m ∈ range nR, gA t p q m * gA t r s m * …) = S4 nM fun p q r s => gZ p q r s t * (ip u) ((eo i (Lf q) (Lf p)) ((eo j (Lf r) (Lf s)) w)) -/ exact S4g fun p a q b r c s d => by rw [gZ_eq a b c d l, sum_mul]
    simp only [v, pm_AO, Equiv.swap_apply_left, sum_sub_distrib, sum_add_distrib, ← mul_sum, z 0 two_pos, z 1 one_lt_two, eo_pm n]
    --> ⊢ … = (S4 nM fun p q r s => gZ p q r s 0 * (ip u) ((eo i (Lf q) (Lf p)) ((eo j (Lf r) (Lf s)) u))) - ((S4 nM fun p q r s => gZ p q r s 1 * (ip u) ((eo i (Lf q) (Lf p)) ((eo j (Lf r) (Lf s)) u))) + 2 * S4 nM fun p q r s => gZ p q r s 1 * (ip u) ((eo i (Lf q) (Lf s)) ((eo j (Lf r) (Lf p)) u)))
    conv_rhs => arg 2; arg 2; rw [S4a, S4b, S4c, S4b, S4a]
    --> ⊢ … = … - (… + 2 * S4 nM fun p q r s => gZ s q r p 1 * (ip u) ((eo i (Lf q) (Lf p)) ((eo j (Lf r) (Lf s)) u)))
    rw [eq_sub_iff_add_eq, S4m, S4p, S4p]; /-> ⊢ (S4 nM fun p q r s => gV q r p s * GG u i j q r p s + (… + 2 * (gZ s q r p 1 * …))) = S4 nM fun p q r s => gZ p q r s 0 * (ip u) ((eo i (Lf q) (Lf p)) ((eo j (Lf r) (Lf s)) u)) -/ exact S4g (by intros; simp only [gV, GG]; ring)
  have C := od_le fun i j n => baz u n
  --> C : (od fun i j => (S4 nM fun p q r s => gV q r p s * GG u i j q r p s) + S4 nM fun p q r s => gV q r p s * GG u j i q r p s) ≤ od fun i j => mn u fun x => 1 / rw2 6 (x i) (x j)
  rw [od_sy, od_cg B] at C
  --> C : (2 * od fun i j => ∑ m ∈ range nR, ((ip (v 0 m i)) (v 0 m j) - ((ip (v 1 m i)) (v 1 m j) + 2 * (ip (v 1 m i)) ((pm i j) (v 1 m i))))) ≤ …
  have E := sum_le_sum (s := range nR) fun m _ => add_le_add (S 0 m).1 (S 1 m).2
  --> E : ∑ i ∈ range nR, (∑ i_1, (2 * ga i * (ip u) (v 0 i i_1) - (ip (v 0 i i_1)) (v 0 i i_1)) + od fun i_1 j => (ip (v 1 i i_1)) (v 1 i j) + 2 * (ip (v 1 i i_1)) ((pm i_1 j) (v 1 i i_1))) ≤ ∑ i ∈ range nR, ((ga i ^ 2 * (ip u) u + od fun i_1 j => (ip (v 0 i i_1)) (v 0 i j)) + 3 * ∑ i_1, (ip (v 1 i i_1)) (v 1 i i_1))
  have G := sum_le_sum (s := univ) fun i _ => A i
  --> G : ∑ i, (ip u) (AO (km 0) u i) ≤ ∑ i, ∑ m ∈ range nR, (2 * ga m * (ip u) (v 0 m i) - (ip (v 0 m i)) (v 0 m i) - 3 * (ip (v 1 m i)) (v 1 m i))
  simp only [od, sum_comm (t := range nR)] at C G
  --> C : 2 * ∑ y ∈ range nR, ∑ x, ∑ x_1 ∈ univ.erase x, ((ip (v 0 y x)) (v 0 y x_1) - ((ip (v 1 y x)) (v 1 y x_1) + 2 * (ip (v 1 y x)) ((pm x x_1) (v 1 y x)))) ≤ ∑ x, ∑ x_1 ∈ univ.erase x, mn u fun x_2 => 1 / rw2 6 (x_2 x) (x_2 x_1)
  --> G : ∑ i, (ip u) (AO (km 0) u i) ≤ ∑ y ∈ range nR, ∑ x, (2 * ga y * (ip u) (v 0 y x) - (ip (v 0 y x)) (v 0 y x) - 3 * (ip (v 1 y x)) (v 1 y x))
  simp only [od, sum_sub_distrib, sum_add_distrib, ← mul_sum, o, mul_one] at C E G ⊢
  --> C : 2 * (∑ x ∈ range nR, ∑ x_1, ∑ x_2 ∈ univ.erase x_1, (ip (v 0 x x_1)) (v 0 x x_2) - (∑ x ∈ range nR, ∑ x_1, ∑ x_2 ∈ univ.erase x_1, (ip (v 1 x x_1)) (v 1 x x_2) + 2 * ∑ i ∈ range nR, ∑ i_1, ∑ i_2 ∈ univ.erase i_1, (ip (v 1 i i_1)) ((pm i_1 i_2) (v 1 i i_1)))) ≤ …
  --> G : ∑ i, (ip u) (AO (km 0) u i) ≤ ∑ x ∈ range nR, 2 * ga x * ∑ i, (ip u) (v 0 x i) - ∑ x ∈ range nR, ∑ x_1, (ip (v 0 x x_1)) (v 0 x x_1) - 3 * ∑ i ∈ range nR, ∑ i_1, (ip (v 1 i i_1)) (v 1 i i_1)
  --> ⊢ k0 0 + ∑ i, (ip u) (AO (km 0) u i) ≤ (∑ x, ∑ x_1 ∈ univ.erase x, mn u fun x_2 => 1 / rw2 6 (x_2 x) (x_2 x_1)) / 2
  linarith [F4.kk.2]
lemma low (p : Pa u) (o : ip u u = 1) {R} (g : ∀ n, Good n R) : dr 3 ≤ (Mol R).energy u.1 := by
  rw [en_eq h, o]
  --> ⊢ dr 3 ≤ ∑ i, ((1 / 2 * Ki u i + ∑ j < i, mn u fun x => 1 / ‖x i - x j‖) + ∑ a ∈ range 4, -uZ a * mn u fun x => 1 / ‖x i - Rp R a‖) + NR R * 1
  refine ge_of_tendsto' ((tendsto_finset_sum _ fun i _ => (tendsto_finset_sum _ fun a _ => (CL h i (R := fun _ => Rp R a) continuous_const fun _ _ => rfl).2.1.const_mul _).const_add _).add_const _) fun n => ?_
  --> n : ℕ
  --> ⊢ dr 3 ≤ ∑ c, ((1 / 2 * Ki u c + ∑ j < c, mn u fun x => 1 / ‖x c - x j‖) + ∑ c_1 ∈ range 4, -uZ c_1 * mn u fun x => (vb n (Rp R c_1)) (x c)) + NR R * 1
  obtain ⟨q, t, c, l, t0, g⟩ := g n
  --> q t : ℝ;  c : ℕ;  l : c < dz 20;  t0 : 0 ≤ t
  --> g : OB (fun f => hb n f - ((P (vb n R)) f) f + ((P (sb q t R)) f) f + qf nM (km c) (cL f)) (dr 3 - (EC + k0 c - smv (q ^ 2) (2 * t) 0 / 2 + ∑ a ∈ range 3, (cp a 0 / ‖RN a - R‖ - smv (cp a 1 * q) (cp a 2 + t) (‖RN a - R‖ ^ 2))))
  obtain rfl : c = 0 := by have := F4.gsup.2.2.2.2; /-> this : dz 20 = 1 -/ omega
  have A := obE h p o g fun i => ((((((exK h i).mul (1/2)).cg (b := fun f => K 1 f f/2) fun f => by ring).add (Ex.sum 3 fun a => (exP h i _).sub ((exP h i _).mul _))).sub (exP h i _)).add (exP h i _)).add (exA h i _)
  --> A : dr 3 - (EC + k0 0 - smv (q ^ 2) (2 * t) 0 / 2 + ∑ a ∈ range 3, (cp a 0 / ‖RN a - R‖ - smv (cp a 1 * q) (cp a 2 + t) (‖RN a - R‖ ^ 2))) ≤ ∑ i, (((1 / 2 * Ki u i + ∑ k ∈ range 3, ((mn u fun x => (sb (cp k 1) (cp k 2) (RN k)) (x i)) - cp k 0 * mn u fun x => (vb n (RN k)) (x i)) - mn u fun x => (vb n R) (x i)) + mn u fun x => (sb q t R) (x i)) + (ip u) (AO (km 0) u i))
  have B := cert h p o
  --> B : k0 0 + ∑ i, (ip u) (AO (km 0) u i) ≤ (od fun i j => mn u fun x => 1 / rw2 6 (x i) (x j)) / 2
  let qq (a : ℕ) := if a < 3 then cp a 1 else q
  let tt (a : ℕ) := if a < 3 then cp a 2 else t
  have tp (a) : 0 ≤ tt a := by simp only [tt]; split_ifs with l; /-> l : a < 3  ⊢ 0 ≤ cp a 2 -/ exacts [(F1.cls a (lt3 l)).2.1, t0]
  let W := ∑ a ∈ range 4, ∑ b ∈ range 4, qq a*qq b*smv 1 (tt a+tt b) (‖Rp R a-Rp R b‖^2)
  have C : od (fun i j => mn u fun x => 1/rw2 6 (x i) (x j))+2*∑ i, ∑ a ∈ range 4, mn u (fun x => sb (qq a) (tt a) (Rp R a) (x i)) ≤ od (fun i j => mn u fun x => 1/‖x i-x j‖)+(W+132*dr 2+12*smv 1 0 0)*mn u fun _ => 1 := by
    refine ((HX.sum _ fun i _ => HX.sum _ fun j _ => (niU u i j).hx).add ((HX.sum _ fun i _ => HX.sum _ fun a _ => hmn h (by fun_prop)).mul 2)).lae
      ((HX.sum _ fun i _ => HX.sum _ fun j l => (CL h i (continuous_apply j) fun x y => update_of_ne (ne_of_mem_erase l) ..).1).add ((hmn h continuous_const).mul _)) ?_
    --> ⊢ ∀ᵐ (x : XX), ∑ i, ∑ i_1 ∈ univ.erase i, 1 / rw2 6 (x i) (x i_1) * ↑u x ^ 2 + 2 * ∑ i, ∑ i_1 ∈ range 4, (sb (qq i_1) (tt i_1) (Rp R i_1)) (x i) * ↑u x ^ 2 ≤ ∑ i, ∑ i_1 ∈ univ.erase i, 1 / ‖x i - x i_1‖ * ↑u x ^ 2 + (W + 132 * dr 2 + 12 * smv 1 0 0) * (1 * ↑u x ^ 2)
    have N : ∀ᵐ x : XX, ∀ i j, i ≠ j → x i ≠ x j := by
      simp only [ae_all_iff]; /-> ⊢ ∀ (i i_1 : El), i ≠ i_1 → ∀ᵐ (a : XX), a i ≠ a i_1 -/ exact fun i j n => aeN i (measurable_pi_apply j) fun x y => update_of_ne n.symm ..
    filter_upwards [N] with x N
    --> x : XX;  N : ∀ (i j : El), i ≠ j → x i ≠ x j
    simp only [← sum_mul, ← mul_assoc, ← add_mul]; refine mul_le_mul_of_nonneg_right ?_ (sq_nonneg _)
    --> ⊢ ∑ i, ∑ i_1 ∈ univ.erase i, 1 / rw2 6 (x i) (x i_1) + 2 * ∑ i, ∑ i_1 ∈ range 4, … ≤ ∑ i, ∑ i_1 ∈ univ.erase i, 1 / ‖x i - x i_1‖ + (W + 132 * dr 2 + 12 * smv 1 0 0) * 1
    have a := od_le fun i j n => (urad.choose_spec _ (sq_nonneg ‖x i-x j‖)).2.2 (pow_pos (norm_sub_pos_iff.2 (N i j n)) 2)
    --> a : (od fun i j => 1 / rv 6 (‖x i - x j‖ ^ 2)) ≤ od fun i j => 1 / √(‖x i - x j‖ ^ 2) + dr 2 - smv 1 0 (‖x i - x j‖ ^ 2)
    have b := ons ((univ : Finset El).disjSum (range 4)) (Sum.elim (fun _ => -1) qq) (Sum.elim (fun _ => 0) tt) (Sum.elim x (Rp R)) (by rintro (i|a) _; /-> i : El;  a✝ : Sum.inl i ∈ univ.disjSum (range 4)  ⊢ 0 ≤ Sum.elim (fun x => 0) tt (Sum.inl i) -/ exacts [le_rfl, tp a])
    --> b : 0 ≤ ∑ i ∈ univ.disjSum (range 4), ∑ j ∈ univ.disjSum (range 4), Sum.elim (fun x => -1) qq i * Sum.elim (fun x => -1) qq j * smv 1 (Sum.elim (fun x => 0) tt i + Sum.elim (fun x => 0) tt j) (‖Sum.elim x (Rp R) i - Sum.elim x (Rp R) j‖ ^ 2)
    have c := od_eq fun i j => smv 1 0 (‖x i-x j‖^2)
    --> c : (od fun i j => smv 1 0 (‖x i - x j‖ ^ 2)) = ∑ i, ∑ j, smv 1 0 (‖x i - x j‖ ^ 2) - ∑ i, smv 1 0 (‖x i - x i‖ ^ 2)
    simp only [sum_disjSum, Sum.elim_inl, Sum.elim_inr, sum_add_distrib, add_zero, zero_add, norm_sub_rev (Rp _ _) (x _), sum_comm (s := range 4) (t := univ), neg_mul, mul_neg, one_mul, mul_one, neg_neg, sum_neg_distrib] at b
    --> b : 0 ≤ -(-∑ x_1, ∑ x_2, smv 1 0 (‖x x_1 - x x_2‖ ^ 2) + ∑ y, ∑ x_1 ∈ range 4, qq x_1 * smv 1 (tt x_1) (‖x y - Rp R x_1‖ ^ 2)) + (-∑ x_1, ∑ x_2 ∈ range 4, qq x_2 * smv 1 (tt x_2) (‖x x_1 - Rp R x_2‖ ^ 2) + ∑ x ∈ range 4, ∑ x_1 ∈ range 4, qq x * qq x_1 * smv 1 (tt x + tt x_1) (‖Rp R x - Rp R x_1‖ ^ 2))
    simp only [od, sum_sub_distrib, sum_add_distrib, sqrt_sq (norm_nonneg _), sub_self, norm_zero, zero_pow two_ne_zero, sum_const, card_erase_of_mem (mem_univ _), card_univ, Fintype.card_fin, nsmul_eq_mul] at a c
    --> a : ∑ x_1, ∑ x_2 ∈ univ.erase x_1, 1 / rv 6 (‖x x_1 - x x_2‖ ^ 2) ≤ ∑ x_1, ∑ x_2 ∈ univ.erase x_1, 1 / ‖x x_1 - x x_2‖ + ↑12 * (↑(12 - 1) * dr 2) - ∑ x_1, ∑ x_2 ∈ univ.erase x_1, smv 1 0 (‖x x_1 - x x_2‖ ^ 2)
    --> c : ∑ x_1, ∑ x_2 ∈ univ.erase x_1, smv 1 0 (‖x x_1 - x x_2‖ ^ 2) = ∑ i, ∑ j, smv 1 0 (‖x i - x j‖ ^ 2) - ↑12 * smv 1 0 0
    simp only [sb_ap _ (tp _), smv_l (qq _), W, rw2]; push_cast at a c; /-> a : … ≤ … + 12 * (11 * dr 2) - …;  c : … = ∑ i, ∑ j, smv 1 0 (‖x i - x j‖ ^ 2) - 12 * smv 1 0 0  ⊢ ∑ i, ∑ i_1 ∈ univ.erase i, 1 / rv 6 (‖x i - x i_1‖ ^ 2) + 2 * ∑ x_1, ∑ x_2 ∈ range 4, qq x_2 * smv 1 (tt x_2) (‖x x_1 - Rp R x_2‖ ^ 2) ≤ … + (∑ a ∈ range 4, ∑ b ∈ range 4, qq a * qq b * smv 1 (tt a + tt b) (‖Rp R a - Rp R b‖ ^ 2) + 132 * dr 2 + 12 * smv 1 0 0) * 1 -/ linarith
  --> C : ((od fun i j => mn u fun x => 1 / rw2 6 (x i) (x j)) + 2 * ∑ i, ∑ a ∈ range 4, mn u fun x => (sb (qq a) (tt a) (Rp R a)) (x i)) ≤ (od fun i j => mn u fun x => 1 / ‖x i - x j‖) + (W + 132 * dr 2 + 12 * smv 1 0 0) * mn u fun x => 1
  rw [od_io (fun i j => mn u fun x => 1/‖x i-x j‖) fun i j => by simp only [norm_sub_rev]] at C
  --> C : … ≤ (2 * ∑ i, ∑ j < i, mn u fun x => 1 / ‖x i - x j‖) + …
  obtain ⟨z0, z1, z2, -⟩ := F2.nuc
  --> z0 : cp 0 0 = 7;  z1 : cp 1 0 = 4;  z2 : cp 2 0 = 1
  have N : NR R = 28/3.033+7/5.532+4/2.499+7/‖RN 0-R‖+4/‖RN 1-R‖+1/‖RN 2-R‖ := by
    have e (a b : ℝ) : ‖!₂[0,0,a]-!₂[0,0,b]‖ = |a-b| := by simp [EuclideanSpace.norm_eq, Fin.sum_univ_three, sqrt_sq_eq_abs]
    simp [NR, nuclearRepulsion, nuclei, e, RN, xz, nz, norm_sub_rev R]; norm_num; /-> ⊢ 7 / ‖!₂[0, 0, 184 / 125] - R‖ + (4 / ‖!₂[0, 0, -(1561 / 1000)] - R‖ + ‖!₂[0, 0, -(203 / 50)] - R‖⁻¹) + 14090433250 / 1164711429 = 14090433250 / 1164711429 + 7 / ‖!₂[0, 0, 184 / 125] - R‖ + 4 / ‖!₂[0, 0, -(1561 / 1000)] - R‖ + ‖!₂[0, 0, -(203 / 50)] - R‖⁻¹ -/ ring
  have r (a b) : ‖RN a-RN b‖^2 = (nz a-nz b)^2 := by rw [RN, RN, xz2]; /-> ⊢ (0 - 0) ^ 2 + (nz b - nz a) ^ 2 = (nz a - nz b) ^ 2 -/ ring
  simp only [sum_range_succ, sum_range_zero, W, qq, tt, Rp, uZ, EC, Nat.reduceLT, lt_irrefl, if_true, if_false, Nat.reduceEqDiff, one_ne_zero, z0, z1, z2, mn1, o, zero_add, sum_add_distrib, sum_sub_distrib, ← mul_sum, smv_l (_*_), smv_l (q^2), r, norm_sub_rev R, add_comm t (cp _ _), two_mul t, sub_self, norm_zero] at A C ⊢
  --> ⊢ dr 3 ≤ (1 / 2 * ∑ i, Ki u i + ∑ x, ∑ j < x, mn u fun x_1 => 1 / ‖x_1 x - x_1 j‖) + ((((-↑7 * ∑ i, mn u fun x => (vb n (RN 0)) (x i)) + -↑4 * ∑ i, mn u fun x => (vb n (RN 1)) (x i)) + -↑1 * ∑ i, mn u fun x => (vb n (RN 2)) (x i)) + -↑1 * ∑ i, mn u fun x => (vb n R) (x i)) + NR R * 1
  simp only [zero_pow two_ne_zero] at A C
  linarith
omit h in
lemma lowS (p : Space) (n : ∀ m ∈ nuclei, p ≠ m.2) {ψ} (s : (Mol p).IsState ψ) : dr 3 ≤ (Mol p).energy ψ := by
  obtain ⟨X, Z, φ, a, b, s, e⟩ := rot p n s
  --> X Z : ℝ;  φ : (Fin 12 → Space) → ℝ;  a : 0 ≤ X;  b : ∀ a < 3, RN a ≠ xz X Z
  --> s : (Mol (xz X Z)).IsState φ;  e : (Mol (xz X Z)).energy φ = (Mol p).energy ψ
  exact e ▸ low (u := ⟨φ, niC s.1.continuous s.2.1⟩) ⟨s.1, s.2.1⟩ (fun i j n m => Subtype.ext (funext (s.2.2.1 i j n m))) (by simpa only [sq, ip_ap] using s.2.2.2) fun n => good n a b
end Q
end
noncomputable section
namespace Q
open MeasureTheory Real Finset Numerics Function
def ue (a : ℕ) := fu (tz 1 6+a)
def go (j : ℕ) := lc 7 (GS j) ue
def uo (i : El) := lc 7 (uC i) ue
lemma uS_eq (a b) : uS a b = P 1 (ue a) (ue b) := ct2 (P 1) (m := fun i j => tS i j 0 0 0) (fun i j => by rw [tS_eq _ _ _ le_rfl, gb0]) _ _
lemma uN_eq (k) : uN k = P 1 (go k) (go k) := by rw [go, lc_q]; /-> ⊢ uN k = qf 7 (fun i j => ((P 1) (ue i)) (ue j)) (GS k) -/ simp only [uN, qf, uS_eq]
lemma go_eq {j} (h : j < 7) : go j = ue j-∑ k ∈ range j, (P 1 (go k) (ue j)/uN k) • go k := by
  have e (a) : GS j a = (if a = j then 1 else 0)-∑ k ∈ range j, P 1 (go k) (ue j)/uN k*GS k a := by
    rw [GS]; simp only [go, lc_l, dot, uN, uS_eq]; /-> ⊢ (if a = j then 1.0 else 0.0) - ∑ x ∈ range j, ((∑ x_1 ∈ range 7, GS x x_1 * ((P 1) (ue x_1)) (ue j)) / ∑ x_1 ∈ range 7, ∑ x_2 ∈ range 7, GS x x_1 * ((P 1) (ue x_1)) (ue x_2) * GS x x_2) * GS x a = (if a = j then 1 else 0) - ∑ x ∈ range j, ((∑ x_1 ∈ range 7, GS x x_1 * ((P 1) (ue x_1)) (ue j)) / ∑ x_1 ∈ range 7, ∑ x_2 ∈ range 7, GS x x_1 * ((P 1) (ue x_1)) (ue x_2) * GS x x_2) * GS x a -/ norm_num
  rw [go, lc]; simp only [e, sub_smul, sum_sub_distrib, sum_smul, mul_smul]; rw [sum_comm]; simp only [← smul_sum]; congr 1; /-> ⊢ ∑ x ∈ range 7, (if x = j then 1 else 0) • ue x = ue j -/ simp [h]
lemma go_or [F3] (j) : j < 7 → ∀ k < j, P 1 (go k) (go j) = 0 := by
  induction j using Nat.strong_induction_on with | _ j I
  --> I : ∀ m < j, m < 7 → ∀ k < m, ((P 1) (go k)) (go m) = 0
  intro h k l; rw [go_eq h]; simp only [map_sub, map_sum, map_smul, smul_eq_mul]
  --> h : j < 7;  k : ℕ;  l : k < j
  --> ⊢ ((P 1) (go k)) (ue j) - ∑ x ∈ range j, ((P 1) (go x)) (ue j) / uN x * ((P 1) (go k)) (go x) = 0
  rw [sum_eq_single_of_mem k (mem_range.2 l), ← uN_eq, div_mul_cancel₀ _ (F3.te1.2 k (l.trans h)).ne', sub_self]
  --> ⊢ ∀ b ∈ range j, b ≠ k → ((P 1) (go b)) (ue j) / uN b * ((P 1) (go k)) (go b) = 0
  intro m a n; rw [mem_range] at a; rcases n.lt_or_gt with n | n
  --> m : ℕ;  a : m < j;  n✝ : m ≠ k;  n : m < k
  --> ⊢ ((P 1) (go m)) (ue j) / uN m * ((P 1) (go k)) (go m) = 0
  · rw [P_sy 1 (go k), I k l (by omega) m n, mul_zero]
  --> m : ℕ;  a : m < j;  n✝ : m ≠ k;  n : k < m
  --> ⊢ ((P 1) (go m)) (ue j) / uN m * ((P 1) (go k)) (go m) = 0
  · rw [I m a (by omega) k n, mul_zero]
lemma uo_or [F3] {i j : El} (s : Sp i j) : P 1 (uo i) (uo j) = if i = j then 1 else 0 := by
  have e (i : El) : uo i = (√(uN (orb i)))⁻¹ • go (orb i) := by simp only [uo, go, lc, smul_sum, uC, smul_smul, div_eq_inv_mul]
  have l (i : El) : orb i < 7 := by unfold orb; /-> ⊢ (if ↑i < 6 then ↑i else ↑i - 5) < 7 -/ split <;> omega
  simp only [e, map_smul, LinearMap.smul_apply, smul_eq_mul]; split_ifs with n
  --> n : i = j  ⊢ (√(uN (orb ↑j)))⁻¹ * ((√(uN (orb ↑i)))⁻¹ * ((P 1) (go (orb ↑i))) (go (orb ↑j))) = 1
  · subst n; have := F3.te1.2 _ (l i); /-> s : Sp i i;  this : 0 < uN (orb ↑i)  ⊢ (√(uN (orb ↑i)))⁻¹ * ((√(uN (orb ↑i)))⁻¹ * ((P 1) (go (orb ↑i))) (go (orb ↑i))) = 1 -/ rw [← uN_eq, ← mul_assoc, ← mul_inv, mul_self_sqrt this.le, inv_mul_cancel₀ this.ne']
  --> n : ¬i = j  ⊢ (√(uN (orb ↑j)))⁻¹ * ((√(uN (orb ↑i)))⁻¹ * ((P 1) (go (orb ↑i))) (go (orb ↑j))) = 0
  have : orb i < orb j ∨ orb j < orb i := by unfold orb; unfold Sp at s; have := Fin.val_ne_of_ne n; /-> s : ↑i < 6 ↔ ↑j < 6;  this : ↑i ≠ ↑j  ⊢ ((if ↑i < 6 then ↑i else ↑i - 5) < if ↑j < 6 then ↑j else ↑j - 5) ∨ (if ↑j < 6 then ↑j else ↑j - 5) < if ↑i < 6 then ↑i else ↑i - 5 -/ split_ifs <;> omega
  rcases this with m | m
  --> m : orb ↑i < orb ↑j
  · simp [go_or _ (l _) _ m]
  --> m : orb ↑j < orb ↑i
  · rw [P_sy]; /-> ⊢ (√(uN (orb ↑j)))⁻¹ * ((√(uN (orb ↑i)))⁻¹ * ((P 1) (go (orb ↑j))) (go (orb ↑i))) = 0 -/ simp [go_or _ (l _) _ m]
abbrev PE := Equiv.Perm El
def sn (σ : PE) : ℝ := if ∀ i, Sp (σ i) i then (Equiv.Perm.sign σ : ℤ) else 0
lemma sn_sp {σ} (h : sn σ ≠ 0) : ∀ i, Sp (σ i) i := by_contra fun n => h (if_neg n)
lemma sn_sw (σ) {i j} (n : i ≠ j) (s : Sp i j) : sn (σ*Equiv.swap i j) = -sn σ := by
  have a (k) : Sp (Equiv.swap i j k) k := by rw [Equiv.swap_apply_def]; unfold Sp at *; /-> s : ↑i < 6 ↔ ↑j < 6  ⊢ ↑(if k = i then j else if k = j then i else k) < 6 ↔ ↑k < 6 -/ split_ifs <;> simp_all
  have b : (∀ k, Sp ((σ*Equiv.swap i j) k) k) ↔ ∀ k, Sp (σ k) k := (Equiv.swap i j).forall_congr fun {k} => iff_congr Iff.rfl (a k).symm
  unfold sn; by_cases c : ∀ k, Sp (σ k) k
  --> c : ∀ (k : El), Sp (σ k) k
  --> ⊢ (if ∀ (i_1 : El), Sp ((σ * Equiv.swap i j) i_1) i_1 then ↑↑(Equiv.Perm.sign (σ * Equiv.swap i j)) else 0) = -if ∀ (i : El), Sp (σ i) i then ↑↑(Equiv.Perm.sign σ) else 0
  · rw [if_pos c, if_pos (b.2 c), map_mul, Equiv.Perm.sign_swap n]; /-> ⊢ ↑↑(Equiv.Perm.sign σ * -1) = -↑↑(Equiv.Perm.sign σ) -/ simp
  --> c : ¬∀ (k : El), Sp (σ k) k
  --> ⊢ (if ∀ (i_1 : El), Sp ((σ * Equiv.swap i j) i_1) i_1 then ↑↑(Equiv.Perm.sign (σ * Equiv.swap i j)) else 0) = -if ∀ (i : El), Sp (σ i) i then ↑↑(Equiv.Perm.sign σ) else 0
  · rw [if_neg c, if_neg (mt b.1 c), neg_zero]
lemma exAL (ι : Type) [Fintype ι] : ∃ s : Finset ι, ∀ σ, σ ∈ s := ⟨univ, mem_univ⟩
@[irreducible] def AL : Finset PE := Classical.choose (exAL PE)
lemma mAL (σ) : σ ∈ AL := by unfold AL; /-> ⊢ σ ∈ Classical.choose AL._proof_1 -/ exact Classical.choose_spec (exAL PE) σ
def NN := ∑ σ ∈ AL, sn σ^2
lemma NN0 : 0 < NN := sum_pos' (fun _ _ => sq_nonneg _) ⟨1, mAL _, by simp [sn, Sp]⟩
def ov (s : Finset El) (σ τ : PE) := sn σ*sn τ*∏ k ∈ sᶜ, P 1 (uo (σ k)) (uo (τ k))
lemma ov_eq [F3] (s σ τ) : ov s σ τ = if ∀ k ∈ sᶜ, σ k = τ k then sn σ*sn τ else 0 := by
  by_cases a : sn σ*sn τ = 0
  --> a : sn σ * sn τ = 0
  · rw [ov, a]; /-> ⊢ 0 * ∏ k ∈ sᶜ, ((P 1) (uo (σ k))) (uo (τ k)) = if ∀ k ∈ sᶜ, σ k = τ k then 0 else 0 -/ simp
  --> a : ¬sn σ * sn τ = 0
  rw [ov, prod_congr rfl fun k _ => uo_or ((sn_sp (left_ne_zero_of_mul a) k).trans (sn_sp (right_ne_zero_of_mul a) k).symm), prod_boole]; /-> ⊢ (sn σ * sn τ * if ∀ i ∈ sᶜ, σ i = τ i then 1 else 0) = if ∀ k ∈ sᶜ, σ k = τ k then sn σ * sn τ else 0 -/ split_ifs <;> simp
lemma pe1 {σ τ : PE} {i} (h : ∀ k, k ≠ i → σ k = τ k) : τ = σ := by
  refine Equiv.ext fun k => ?_
  --> k : El  ⊢ τ k = σ k
  obtain ⟨m, e⟩ := σ.surjective (τ i); have := (τ.injective.eq_iff : τ m = τ i ↔ _); /-> m : El;  e : σ m = τ i;  this : τ m = τ i ↔ m = i -/ grind
lemma sl1 [F3] (H : El → El → ℝ) : ∑ i, ∑ σ ∈ AL, ∑ τ ∈ AL, ov {i} σ τ*H (σ i) (τ i) = NN*∑ i, H i i := by
  rw [sum_comm, NN, sum_mul]; refine sum_congr rfl fun σ _ => ?_
  --> σ : PE;  x✝ : σ ∈ AL  ⊢ ∑ x, ∑ τ ∈ AL, ov {x} σ τ * H (σ x) (τ x) = sn σ ^ 2 * ∑ i, H i i
  rw [← Equiv.sum_comp σ fun i => H i i, mul_sum]; refine sum_congr rfl fun i _ => ?_
  --> i : El;  x✝ : i ∈ univ  ⊢ ∑ τ ∈ AL, ov {i} σ τ * H (σ i) (τ i) = sn σ ^ 2 * H (σ i) (σ i)
  rw [sum_eq_single_of_mem σ (mAL _), ov_eq, if_pos fun _ _ => rfl, sq]
  --> ⊢ ∀ b ∈ AL, b ≠ σ → ov {i} σ b * H (σ i) (b i) = 0
  intro τ _ n; /-> τ : PE;  a✝ : τ ∈ AL;  n : τ ≠ σ  ⊢ ov {i} σ τ * H (σ i) (τ i) = 0 -/ rw [ov_eq, if_neg fun h => n (pe1 (i := i) fun k m => h k (by simpa)), zero_mul]
lemma sl2 [F3] (H : El → El → El → El → ℝ) : od (fun i j => ∑ σ ∈ AL, ∑ τ ∈ AL, ov {i,j} σ τ*H (σ i) (τ i) (σ j) (τ j)) = NN*od fun i j => H i i j j-(if Sp i j then 1 else 0)*H i j j i := by
  have e (σ : PE) (f : El → El → ℝ) : od f = od fun i j => f (σ i) (σ j) := by
    simp only [od_eq, fun i => Equiv.sum_comp σ (f i), Equiv.sum_comp σ fun i => f i i, Equiv.sum_comp σ fun i => ∑ j, f i j]
  rw [od, sum_congr rfl fun _ _ => sum_comm, sum_comm, NN, sum_mul]; refine sum_congr rfl fun σ _ => ?_
  --> σ : PE;  x✝ : σ ∈ AL
  --> ⊢ ∑ x, ∑ x_1 ∈ univ.erase x, ∑ τ ∈ AL, ov {x, x_1} σ τ * H (σ x) (τ x) (σ x_1) (τ x_1) = sn σ ^ 2 * …
  rw [e σ, od, mul_sum]; refine sum_congr rfl fun i _ => ?_
  --> i : El;  x✝ : i ∈ univ
  --> ⊢ ∑ x ∈ univ.erase i, ∑ τ ∈ AL, ov {i, x} σ τ * H (σ i) (τ i) (σ x) (τ x) = sn σ ^ 2 * ∑ j ∈ univ.erase i, (H (σ i) (σ i) (σ j) (σ j) - (if Sp (σ i) (σ j) then 1 else 0) * H (σ i) (σ j) (σ j) (σ i))
  rw [mul_sum]; refine sum_congr rfl fun j n => ?_
  --> j : El;  n : j ∈ univ.erase i  ⊢ ∑ τ ∈ AL, ov {i, j} σ τ * H (σ i) (τ i) (σ j) (τ j) = sn σ ^ 2 * …
  replace n := (ne_of_mem_erase n).symm
  --> n : i ≠ j
  by_cases z : sn σ = 0
  --> z : sn σ = 0
  · simp [ov, z]
  --> z : ¬sn σ = 0
  have a := sn_sp z i; have b := sn_sp z j
  --> a : Sp (σ i) i;  b : Sp (σ j) j
  rw [sum_eq_add_of_mem σ (σ*Equiv.swap i j) (mAL _) (mAL _) (by simpa), ov_eq, if_pos fun _ _ => rfl, ov_eq, if_pos fun k m => by simp at m; /-> k : El;  m : ¬k = i ∧ ¬k = j  ⊢ σ k = (σ * Equiv.swap i j) k -/ simp [Equiv.swap_apply_of_ne_of_ne m.1 m.2]]
  --> ⊢ sn σ * sn σ * H (σ i) (σ i) (σ j) (σ j) + sn σ * sn (σ * Equiv.swap i j) * H (σ i) ((σ * Equiv.swap i j) i) (σ j) ((σ * Equiv.swap i j) j) = …
  · simp only [Equiv.Perm.mul_apply, Equiv.swap_apply_left, Equiv.swap_apply_right]; split_ifs with s
    --> s : Sp (σ i) (σ j)
    --> ⊢ … + sn σ * sn (σ * Equiv.swap i j) * H (σ i) (σ j) (σ j) (σ i) = sn σ ^ 2 * (H (σ i) (σ i) (σ j) (σ j) - 1 * H (σ i) (σ j) (σ j) (σ i))
    · rw [sn_sw σ n (a.symm.trans (s.trans b))]; /-> ⊢ … + sn σ * -sn σ * H (σ i) (σ j) (σ j) (σ i) = … -/ ring
    --> s : ¬Sp (σ i) (σ j)
    --> ⊢ … + sn σ * sn (σ * Equiv.swap i j) * H (σ i) (σ j) (σ j) (σ i) = sn σ ^ 2 * (H (σ i) (σ i) (σ j) (σ j) - 0 * H (σ i) (σ j) (σ j) (σ i))
    · rw [show sn (σ*Equiv.swap i j) = 0 from by_contra fun h => s (Iff.trans (by simpa using sn_sp h j) b.symm)]; /-> ⊢ … + sn σ * 0 * H (σ i) (σ j) (σ j) (σ i) = … -/ ring
  --> ⊢ ∀ c ∈ AL, c ≠ σ ∧ c ≠ σ * Equiv.swap i j → ov {i, j} σ c * H (σ i) (c i) (σ j) (c j) = 0
  intro τ _ ⟨p, q⟩; rw [ov_eq, if_neg, zero_mul]; intro h
  --> τ : PE;  a✝ : τ ∈ AL;  p : τ ≠ σ;  q : τ ≠ σ * Equiv.swap i j;  h : ∀ k ∈ {i, j}ᶜ, σ k = τ k  ⊢ False
  simp only [mem_compl, mem_insert, mem_singleton] at h
  --> h : ∀ (k : El), ¬(k = i ∨ k = j) → σ k = τ k
  obtain ⟨m, e⟩ := σ.surjective (τ i); have := (τ.injective.eq_iff : τ m = τ i ↔ _)
  --> m : El;  e : σ m = τ i;  this : τ m = τ i ↔ m = i
  by_cases c : m = i
  --> c : m = i
  · exact p (pe1 (i := j) fun k l => by clear * - h e c l; /-> k : El;  l : k ≠ j  ⊢ σ k = τ k -/ grind)
  --> c : ¬m = i
  · exact q (pe1 (i := j) fun k l => by rw [Equiv.Perm.mul_apply, Equiv.swap_apply_def]; clear * - h e c l this; /-> k : El;  l : k ≠ j  ⊢ σ (if k = i then j else if k = j then i else k) = τ k -/ grind)
def pro (s : Finset El) (σ : PE) (x : XX) := ∏ k ∈ sᶜ, uo (σ k) (x k)
def Sd (x : XX) := ∑ σ ∈ AL, sn σ*∏ k, uo (σ k) (x k)
def S1 (A : F → F) (i : El) (x : XX) := ∑ σ ∈ AL, sn σ*(A (uo (σ i)) (x i)*pro {i} σ x)
lemma Sd1 (i) : Sd = S1 id i := funext fun x => sum_congr rfl fun σ _ => by rw [Fintype.prod_eq_mul_prod_compl i]; /-> ⊢ sn σ * ((uo (σ i)) (x i) * ∏ i ∈ {i}ᶜ, (uo (σ i)) (x i)) = sn σ * ((id (uo (σ i))) (x i) * pro {i} σ x) -/ rfl
lemma pro_u {s i} (h : i ∈ s) (σ x y) : pro s σ (update x i y) = pro s σ x := prod_congr rfl fun k m => by rw [update_of_ne]; rintro rfl; /-> h : k ∈ s  ⊢ False -/ exact mem_compl.1 m h
lemma niS (A i) : Ni (S1 A i) := by
  have := NS.sum_mem (t := AL) fun σ _ => NS.smul_mem (sn σ) (niP fun k => if k = i then A (uo (σ i)) else uo (σ k))
  --> this : (∑ i_1 ∈ AL, sn i_1 • fun x => ∏ i_2, (if i_2 = i then A (uo (i_1 i)) else uo (i_1 i_2)) (x i_2)) ∈ NS
  refine (congrArg Ni (funext fun x => ?_)).mp this
  --> x : XX
  --> ⊢ (∑ i_1 ∈ AL, sn i_1 • fun x => ∏ i_2, (if i_2 = i then A (uo (i_1 i)) else uo (i_1 i_2)) (x i_2)) x = S1 A i x
  rw [Finset.sum_apply]; refine sum_congr rfl fun σ _ => congrArg (sn σ*·) ?_
  --> σ : PE;  x✝ : σ ∈ AL
  --> ⊢ (fun x => ∏ i_1, (if i_1 = i then A (uo (σ i)) else uo (σ i_1)) (x i_1)) x = (A (uo (σ i))) (x i) * pro {i} σ x
  refine (Fintype.prod_eq_mul_prod_compl i _).trans ?_
  --> ⊢ (if i = i then A (uo (σ i)) else uo (σ i)) (x i) * ∏ i_1 ∈ {i}ᶜ, … = (A (uo (σ i))) (x i) * pro {i} σ x
  rw [if_pos rfl]; /-> ⊢ (A (uo (σ i))) (x i) * … = (A (uo (σ i))) (x i) * pro {i} σ x -/ exact congrArg _ (prod_congr rfl fun k m => by rw [if_neg (by simpa using m)])
lemma niD : Ni Sd := Sd1 0 ▸ niS _ _
lemma SdC : ContDiff ℝ (⊤ : ℕ∞) Sd := ContDiff.sum fun σ _ => contDiff_const.mul (contDiff_prod fun k _ => ((uo _).smooth _).comp (contDiff_apply ℝ Space k))
lemma SdP : Pauli 6 Sd := fun i j n s x => by
  --> ⊢ Sd (x ∘ ⇑(Equiv.swap i j)) = -Sd x
  rw [Sd, Sd, ← sum_neg_distrib]; refine sum_equiv (Equiv.mulRight (Equiv.swap i j)) (by simp [mAL]) fun σ _ => ?_
  --> σ : PE;  x✝ : σ ∈ AL
  --> ⊢ sn σ * ∏ k, (uo (σ k)) ((x ∘ ⇑(Equiv.swap i j)) k) = -(sn ((Equiv.mulRight (Equiv.swap i j)) σ) * ∏ k, (uo (((Equiv.mulRight (Equiv.swap i j)) σ) k)) (x k))
  rw [Equiv.coe_mulRight, sn_sw σ n s, ← Equiv.prod_comp (Equiv.swap i j)]; /-> ⊢ sn σ * ∏ i_1, (uo (σ ((Equiv.swap i j) i_1))) ((x ∘ ⇑(Equiv.swap i j)) ((Equiv.swap i j) i_1)) = -(-sn σ * ∏ k, (uo (((fun x => x * Equiv.swap i j) σ) k)) (x k)) -/ simp
lemma hPX (w f g) : HX (fun x => w x*f x*g x) (P w f g) := ⟨P_int .., rfl⟩
lemma proI (s σ τ) {a : Space → ℝ} {v} (h : HX a v) : HX (fun x => sn σ*sn τ*((∏ k ∈ s, a (x k))*(pro s σ x*pro s τ x))) (ov s σ τ*v^s.card) := by
  have A (k) : HX (fun y => if k ∈ s then a y else uo (σ k) y*uo (τ k) y) (if k ∈ s then v else P 1 (uo (σ k)) (uo (τ k))) := by
    split_ifs; exact h; /-> h✝ : k ∉ s  ⊢ HX (fun y => (uo (σ k)) y * (uo (τ k)) y) (((P 1) (uo (σ k))) (uo (τ k))) -/ simpa using hPX 1 (uo (σ k)) (uo (τ k))
  have B := HX.mul ⟨Integrable.fintype_prod fun k => (A k).1, (integral_fintype_prod_volume_eq_prod _).trans (prod_congr rfl fun k _ => (A k).2)⟩ (sn σ*sn τ)
  --> B : HX (fun x => sn σ * sn τ * ∏ i, if i ∈ s then a (x i) else (uo (σ i)) (x i) * (uo (τ i)) (x i)) (sn σ * sn τ * ∏ k, if k ∈ s then v else ((P 1) (uo (σ k))) (uo (τ k)))
  have e (f g : El → ℝ) : ∏ k, (if k ∈ s then f k else g k) = (∏ k ∈ s, f k)*∏ k ∈ sᶜ, g k := by
    rw [prod_ite]; /-> ⊢ (∏ x with x ∈ s, f x) * ∏ x with x ∉ s, g x = (∏ k ∈ s, f k) * ∏ k ∈ sᶜ, g k -/ congr 2 <;> ext <;> simp
  simp only [e, prod_const, prod_mul_distrib] at B
  --> B : HX (fun x => sn σ * sn τ * ((∏ k ∈ s, a (x k)) * ((∏ x_1 ∈ sᶜ, (uo (σ x_1)) (x x_1)) * ∏ x_1 ∈ sᶜ, (uo (τ x_1)) (x x_1)))) (sn σ * sn τ * (v ^ #s * ∏ k ∈ sᶜ, ((P 1) (uo (σ k))) (uo (τ k))))
  exact ⟨B.1, B.2.trans (by unfold ov; /-> ⊢ sn σ * sn τ * (v ^ #s * ∏ k ∈ sᶜ, ((P 1) (uo (σ k))) (uo (τ k))) = (sn σ * sn τ * ∏ k ∈ sᶜ, ((P 1) (uo (σ k))) (uo (τ k))) * v ^ #s -/ ring)⟩
lemma Sd_1 [F3] (A : F → F) (w : BC) : ∑ i, ∫ x, w (x i)*S1 A i x^2 = NN*∑ i, P w (A (uo i)) (A (uo i)) := by
  rw [← sl1 fun i j => P w (A (uo i)) (A (uo j))]
  --> ⊢ … = ∑ i, ∑ σ ∈ AL, ∑ τ ∈ AL, ov {i} σ τ * ((P w) (A (uo (σ i)))) (A (uo (τ i)))
  refine sum_congr rfl fun i _ => ((HX.sum _ fun σ _ => HX.sum _ fun τ _ => by simpa only [card_singleton, pow_one] using proI {i} σ τ (hPX w (A (uo (σ i))) (A (uo (τ i))))).cg (u := fun x => ∑ σ ∈ AL, ∑ τ ∈ AL, sn σ*sn τ*((∏ k ∈ {i}, w (x k)*A (uo (σ i)) (x k)*A (uo (τ i)) (x k))*(pro {i} σ x*pro {i} τ x))) fun x => ?_).2
  --> i : El;  x✝ : i ∈ univ;  x : XX
  --> ⊢ ∑ σ ∈ AL, ∑ τ ∈ AL, sn σ * sn τ * ((∏ k ∈ {i}, w (x k) * (A (uo (σ i))) (x k) * (A (uo (τ i))) (x k)) * (pro {i} σ x * pro {i} τ x)) = w (x i) * S1 A i x ^ 2
  rw [sq, S1, sum_mul_sum]; simp only [mul_sum, prod_singleton]; /-> ⊢ ∑ x_1 ∈ AL, ∑ x_2 ∈ AL, sn x_1 * sn x_2 * (w (x i) * (A (uo (x_1 i))) (x i) * (A (uo (x_2 i))) (x i) * (pro {i} x_1 x * pro {i} x_2 x)) = ∑ x_1 ∈ AL, ∑ i_1 ∈ AL, w (x i) * (sn x_1 * ((A (uo (x_1 i))) (x i) * pro {i} x_1 x) * (sn i_1 * ((A (uo (i_1 i))) (x i) * pro {i} i_1 x))) -/ exact sum_congr rfl fun _ _ => sum_congr rfl fun _ _ => by ring
def e2 (i j : El) := EE 8 (uo i) (uo i) (uo j) (uo j)-(if Sp i j then 1 else 0)*EE 8 (uo i) (uo j) (uo j) (uo i)
lemma Sd_2 [F3] : ∑ i, ∑ j ∈ Iio i, ∫ x, rw2 8 (x i) (x j)*Sd x^2 = NN*∑ i, ∑ j ∈ Iio i, e2 i j := by
  have a := od_io (fun i j => ∫ x, rw2 8 (x i) (x j)*Sd x^2) fun i j => by simp only [rw2, norm_sub_rev]
  --> a : (od fun i j => ∫ (x : XX), rw2 8 (x i) (x j) * Sd x ^ 2) = 2 * ∑ i, ∑ j < i, ∫ (x : XX), rw2 8 (x i) (x j) * Sd x ^ 2
  have b := od_io e2 fun i j => by unfold e2; rw [EE_t, EE_t 8 (uo i) (uo j)]; /-> i j : El  ⊢ EE 8 (uo j) (uo j) (uo i) (uo i) - (if Sp i j then 1 else 0) * EE 8 (uo j) (uo i) (uo i) (uo j) = EE 8 (uo j) (uo j) (uo i) (uo i) - (if Sp j i then 1 else 0) * EE 8 (uo j) (uo i) (uo i) (uo j) -/ simp only [Sp, Iff.comm]
  --> b : od e2 = 2 * ∑ i, ∑ j < i, e2 i j
  suffices od (fun i j => ∫ x, rw2 8 (x i) (x j)*Sd x^2) = NN*od e2 by rw [a, b] at this; /-> this : 2 * ∑ i, ∑ j < i, ∫ (x : XX), rw2 8 (x i) (x j) * Sd x ^ 2 = NN * (2 * ∑ i, ∑ j < i, e2 i j) -/ linarith
  refine (od_cg fun i j n => ?_).trans (sl2 fun a b c d => EE 8 (uo a) (uo b) (uo c) (uo d))
  --> i j : El;  n : i ≠ j
  --> ⊢ … = ∑ σ ∈ AL, ∑ τ ∈ AL, ov {i, j} σ τ * EE 8 (uo (σ i)) (uo (τ i)) (uo (σ j)) (uo (τ j))
  have A := ((niD.mul niD.bd).mul (bdR 8 (measurable_pi_apply i) (measurable_pi_apply j))).tot2 n
  --> A : HX (fun x => om (x i) * om (x j) * ∫ (z : Space × Space), rw2 8 (u2 i j x z i) (u2 i j x z j) * (Sd (u2 i j x z) * Sd (u2 i j x z))) (∫ (x : XX), rw2 8 (x i) (x j) * (Sd x * Sd x))
  have B := HX.sum AL fun σ _ => HX.sum AL fun τ _ => (proI {i,j} σ τ ⟨om.integrable, om1⟩).mul (EE 8 (uo (σ i)) (uo (τ i)) (uo (σ j)) (uo (τ j)))
  --> B : HX (fun x => ∑ i_1 ∈ AL, ∑ i_2 ∈ AL, EE 8 (uo (i_1 i)) (uo (i_2 i)) (uo (i_1 j)) (uo (i_2 j)) * (sn i_1 * sn i_2 * ((∏ k ∈ {i, j}, om (x k)) * (pro {i, j} i_1 x * pro {i, j} i_2 x)))) (∑ i_1 ∈ AL, ∑ i_2 ∈ AL, EE 8 (uo (i_1 i)) (uo (i_2 i)) (uo (i_1 j)) (uo (i_2 j)) * (ov {i, j} i_1 i_2 * 1 ^ #{i, j}))
  simp only [sq]; refine (A.cg fun x => ?_).2.symm.trans (B.2.trans (by simp only [one_pow, mul_one, mul_comm (EE ..)]))
  --> x : XX
  --> ⊢ om (x i) * om (x j) * ∫ (z : Space × Space), rw2 8 (u2 i j x z i) (u2 i j x z j) * (Sd (u2 i j x z) * Sd (u2 i j x z)) = ∑ i_1 ∈ AL, ∑ i_2 ∈ AL, EE 8 (uo (i_1 i)) (uo (i_2 i)) (uo (i_1 j)) (uo (i_2 j)) * (sn i_1 * sn i_2 * ((∏ k ∈ {i, j}, om (x k)) * (pro {i, j} i_1 x * pro {i, j} i_2 x)))
  have C := HX.sum AL fun σ _ => HX.sum AL fun τ _ => (hEE 8 (uo (σ i)) (uo (τ i)) (uo (σ j)) (uo (τ j))).mul (sn σ*sn τ*pro {i,j} σ x*pro {i,j} τ x)
  --> C : HX (fun x_1 => ∑ i_1 ∈ AL, ∑ i_2 ∈ AL, sn i_1 * sn i_2 * pro {i, j} i_1 x * pro {i, j} i_2 x * (rw2 8 x_1.1 x_1.2 * ((uo (i_1 i)) x_1.1 * (uo (i_2 i)) x_1.1 * ((uo (i_1 j)) x_1.2 * (uo (i_2 j)) x_1.2)))) (∑ i_1 ∈ AL, ∑ i_2 ∈ AL, sn i_1 * sn i_2 * pro {i, j} i_1 x * pro {i, j} i_2 x * EE 8 (uo (i_1 i)) (uo (i_2 i)) (uo (i_1 j)) (uo (i_2 j)))
  rw [(C.cg fun z => ?_).2]
  --> ⊢ om (x i) * om (x j) * ∑ i_1 ∈ AL, ∑ i_2 ∈ AL, sn i_1 * sn i_2 * pro {i, j} i_1 x * pro {i, j} i_2 x * … = ∑ i_1 ∈ AL, ∑ i_2 ∈ AL, EE 8 (uo (i_1 i)) (uo (i_2 i)) (uo (i_1 j)) (uo (i_2 j)) * …
  · simp only [mul_sum, prod_pair n]; /-> ⊢ ∑ x_1 ∈ AL, ∑ i_1 ∈ AL, om (x i) * om (x j) * (sn x_1 * sn i_1 * pro {i, j} x_1 x * pro {i, j} i_1 x * EE 8 (uo (x_1 i)) (uo (i_1 i)) (uo (x_1 j)) (uo (i_1 j))) = ∑ x_1 ∈ AL, ∑ x_2 ∈ AL, EE 8 (uo (x_1 i)) (uo (x_2 i)) (uo (x_1 j)) (uo (x_2 j)) * (sn x_1 * sn x_2 * (om (x i) * om (x j) * (pro {i, j} x_1 x * pro {i, j} x_2 x))) -/ exact sum_congr rfl fun _ _ => sum_congr rfl fun _ _ => by ring
  --> z : Space × Space
  --> ⊢ ∑ i_1 ∈ AL, ∑ i_2 ∈ AL, sn i_1 * sn i_2 * pro {i, j} i_1 x * pro {i, j} i_2 x * (rw2 8 z.1 z.2 * ((uo (i_1 i)) z.1 * (uo (i_2 i)) z.1 * ((uo (i_1 j)) z.2 * (uo (i_2 j)) z.2))) = …
  have e (y) : Sd y = ∑ σ ∈ AL, sn σ*(uo (σ i) (y i)*uo (σ j) (y j)*pro {i,j} σ y) := sum_congr rfl fun σ _ => by rw [← prod_mul_prod_compl {i,j}, prod_pair n]; /-> y : XX;  σ : PE;  x✝ : σ ∈ AL  ⊢ sn σ * ((uo (σ i)) (y i) * (uo (σ j)) (y j) * ∏ i ∈ {i, j}ᶜ, (uo (σ i)) (y i)) = sn σ * ((uo (σ i)) (y i) * (uo (σ j)) (y j) * pro {i, j} σ y) -/ rfl
  rw [e, sum_mul_sum]; simp only [mul_sum, u2, pro_u (mem_insert_self i {j}), pro_u (show j ∈ {i,j} by simp), update_self, update_of_ne n]
  --> ⊢ … = ∑ x_1 ∈ AL, ∑ i_1 ∈ AL, rw2 8 z.1 z.2 * (sn x_1 * ((uo (x_1 i)) z.1 * (uo (x_1 j)) z.2 * pro {i, j} x_1 x) * (sn i_1 * ((uo (i_1 i)) z.1 * (uo (i_1 j)) z.2 * pro {i, j} i_1 x)))
  exact sum_congr rfl fun _ _ => sum_congr rfl fun _ _ => by ring
lemma e2_le [F3] [F4] : ∑ i, ∑ j ∈ Iio i, e2 i j ≤ dr 16 := by
  refine le_of_eq_of_le ?_ F3.te1.1
  --> ⊢ ∑ i, ∑ j < i, e2 i j = TE 1
  have e (a b c d : El) : EE 8 (uo a) (uo b) (uo c) (uo d) = ∑ p ∈ range 7, ∑ q ∈ range 7, ∑ r ∈ range 7, ∑ s ∈ range 7, uC a p*uC b q*uC c r*uC d s*EE 8 (ue p) (ue q) (ue r) (ue s) := by
    unfold uo; rw [EE1]; simp only [EE2]; simp only [EE3]; /-> ⊢ ∑ x ∈ range 7, uC (↑a) x * ∑ x_1 ∈ range 7, uC (↑b) x_1 * ∑ i ∈ range 7, uC (↑c) i * EE 8 (ue x) (ue x_1) (ue i) (lc 7 (uC ↑d) ue) = … -/ simp only [EE4, mul_sum, mul_assoc]
  have f (g : ℕ → ℕ → ℝ) : ∑ i ∈ range 12, ∑ j ∈ range i, g i j = ∑ i : El, ∑ j ∈ Iio i, g i j := by
    rw [sum_range]; refine sum_congr rfl fun i _ => ?_
    --> i : Fin 12;  x✝ : i ∈ univ  ⊢ ∑ j ∈ range ↑i, g (↑i) j = ∑ j < i, g ↑i ↑j
    rw [← Nat.Iio_eq_range, ← Fin.map_valEmbedding_Iio, sum_map]; /-> ⊢ ∑ x < i, g (↑i) (Fin.valEmbedding x) = ∑ j < i, g ↑i ↑j -/ rfl
  have g (s : Finset El) (g : ℕ → El → ℝ) : ∑ p ∈ range 7, ∑ i ∈ s, g p i = ∑ i ∈ s, ∑ p ∈ range 7, g p i := sum_comm
  rw [TE_eq one_lt_two, F4.hrad.2.2.2.1, F4.hrad.2.2.2.2]; simp only [cost, one_ne_zero, if_false, uW, f, sum_mul]; simp only [g]
  --> ⊢ ∑ i, ∑ j < i, e2 i j = ∑ x, ∑ i < x, ∑ p ∈ range 7, ∑ p_1 ∈ range 7, ∑ p_2 ∈ range 7, ∑ p_3 ∈ range 7, (uC (↑x) p * uC (↑x) p_1 * uC (↑i) p_2 * uC (↑i) p_3 - (if ↑x / 6 = ↑i / 6 then 1.0 else 0.0) * (uC (↑x) p * uC (↑i) p_1 * uC (↑i) p_2 * uC (↑x) p_3)) * EE 8 (fu (tz 1 6 + p)) (fu (tz 1 6 + p_1)) (fu (tz 1 6 + p_2)) (fu (tz 1 6 + p_3))
  refine sum_congr rfl fun i _ => sum_congr rfl fun j _ => ?_
  --> i : El;  x✝¹ : i ∈ univ;  j : El;  x✝ : j ∈ Iio i
  --> ⊢ e2 i j = ∑ p ∈ range 7, ∑ p_1 ∈ range 7, ∑ p_2 ∈ range 7, ∑ p_3 ∈ range 7, (uC (↑i) p * uC (↑i) p_1 * uC (↑j) p_2 * uC (↑j) p_3 - (if ↑i / 6 = ↑j / 6 then 1.0 else 0.0) * (uC (↑i) p * uC (↑j) p_1 * uC (↑j) p_2 * uC (↑i) p_3)) * …
  have s : i.1/6 = j.1/6 ↔ Sp i j := by unfold Sp; /-> ⊢ ↑i / 6 = ↑j / 6 ↔ (↑i < 6 ↔ ↑j < 6) -/ omega
  simp only [e2, e, mul_sum, ← sum_sub_distrib, s, ue]
  iterate 4 refine sum_congr rfl fun _ _ => ?_
  --> x✝⁷ : ℕ;  x✝⁶ : x✝⁷ ∈ range 7;  x✝⁵ : ℕ;  x✝⁴ : x✝⁵ ∈ range 7;  x✝³ : ℕ;  x✝² : x✝³ ∈ range 7
  --> x✝¹ : ℕ;  x✝ : x✝¹ ∈ range 7  ⊢ (long)
  split_ifs <;> norm_num; /-> h✝ : Sp i j  ⊢ (long) -/ ring
lemma e1_le [F4] : 0.50012*∑ i, K 1 (uo i) (uo i)+∑ a ∈ range 4, -uZ a*∑ i, P (rb 7 (xz 0 (uz a))) (uo i) (uo i)+dr 16+16.669 ≤ dr 17 := by
  refine le_of_eq_of_le (congrArg (·+dr 16+16.669) ?_) F4.up
  --> ⊢ … = ∑ i ∈ range 12, ∑ a ∈ range 7, ∑ b ∈ range 7, uC i a * uH a b * uC i b
  let B : Fm := (0.50012 : ℝ) • K 1-∑ a ∈ range 4, uZ a • P (rb 7 (xz 0 (uz a)))
  have b (f g) : B f g = 0.50012*K 1 f g-∑ a ∈ range 4, uZ a*P (rb 7 (xz 0 (uz a))) f g := by simp [B]
  have e (a c) : uH a c = B (ue a) (ue c) := ct2 B (m := fun i j => 0.50012*tK i j 0 0 0-∑ c ∈ range 4, uZ c*iS i j 7 0 (uz c)) (fun i j => by simp only [b, tK_eq _ _ _ le_rfl, gb0, iS_eq]) _ _
  rw [sum_range (n := 12)]; simp only [e]
  --> ⊢ … = ∑ x, ∑ x_1 ∈ range 7, ∑ x_2 ∈ range 7, uC (↑x) x_1 * (B (ue x_1)) (ue x_2) * uC (↑x) x_2
  refine Eq.trans ?_ (sum_congr rfl fun (i : El) _ => lc_q B 7 (uC i) ue)
  --> ⊢ … = ∑ i, (B (lc 7 (uC ↑i) ue)) (lc 7 (uC ↑i) ue)
  simp only [b, sum_sub_distrib, mul_sum, neg_mul, sum_neg_distrib, uo]; rw [sum_comm]; /-> ⊢ ∑ i, 0.50012 * ((K 1) (lc 7 (uC ↑i) ue)) (lc 7 (uC ↑i) ue) + -∑ y, ∑ x ∈ range 4, uZ x * ((P (rb 7 (xz 0 (uz x)))) (lc 7 (uC ↑y) ue)) (lc 7 (uC ↑y) ue) = ∑ x, 0.50012 * ((K 1) (lc 7 (uC ↑x) ue)) (lc 7 (uC ↑x) ue) - ∑ x, ∑ a ∈ range 4, uZ a * ((P (rb 7 (xz 0 (uz a)))) (lc 7 (uC ↑x) ue)) (lc 7 (uC ↑x) ue) -/ ring
end Q
end
noncomputable section
namespace Q
open MeasureTheory Real Finset Numerics Function
lemma pdG {ι κ Y : Type} [Fintype κ] [DecidableEq κ] [NormedAddCommGroup Y] [NormedSpace ℝ Y] (s : Finset ι) (c w : ι → ℝ) (u : ι → Y → ℝ) (hu : ∀ σ, Differentiable ℝ (u σ)) (ψ : (κ → Y) → ℝ) (h : Differentiable ℝ ψ) (i x v)
    (e : ∀ y, ψ (update x i y) = ∑ σ ∈ s, c σ*(u σ y*w σ)) : fderiv ℝ ψ x (Pi.single i v) = ∑ σ ∈ s, c σ*(fderiv ℝ (u σ) (x i) v*w σ) := by
  have A := (h _).hasFDerivAt.comp (x i) (hasFDerivAt_update x (i := i) (x i))
  --> A : HasFDerivAt (ψ ∘ update x i) (fderiv ℝ ψ (update x i (x i)) ∘SL ContinuousLinearMap.pi (Pi.single i (ContinuousLinearMap.id ℝ Y))) (x i)
  have B := HasFDerivAt.fun_sum (u := s) fun σ _ => ((hu σ (x i)).hasFDerivAt.mul_const (w σ)).const_mul (c σ)
  --> B : HasFDerivAt (fun y => ∑ i ∈ s, c i * (u i y * w i)) (∑ i_1 ∈ s, c i_1 • w i_1 • fderiv ℝ (u i_1) (x i)) (x i)
  have e : ψ ∘ update x i = fun y => ∑ σ ∈ s, c σ*(u σ y*w σ) := funext e
  rw [e, update_eq_self] at A
  --> A : HasFDerivAt (fun y => ∑ σ ∈ s, c σ * (u σ y * w σ)) (fderiv ℝ ψ x ∘SL …) (x i)
  refine Eq.trans (congrArg (fderiv ℝ ψ x) (funext fun j => ?_)) ((congrArg (· v) (A.unique B)).trans ?_)
  --> j : κ  ⊢ Pi.single i v j = ↑(ContinuousLinearMap.pi (Pi.single i (ContinuousLinearMap.id ℝ Y))) v j
  · by_cases e : j = i
    --> e : j = i
    · subst e; simp
    --> e : ¬j = i
    · simp [e]
  --> ⊢ (∑ i_1 ∈ s, c i_1 • w i_1 • fderiv ℝ (u i_1) (x i)) v = ∑ σ ∈ s, c σ * ((fderiv ℝ (u σ) (x i)) v * w σ)
  · simp [mul_comm]
lemma pdS (i d x) : pd Sd i d x = S1 (D d) i x := by
  rw [pd, S1]
  --> ⊢ (fderiv ℝ Sd x) (Pi.single i (ee d)) = ∑ σ ∈ AL, sn σ * (((D d) (uo (σ i))) (x i) * pro {i} σ x)
  refine (pdG AL sn (fun σ => pro {i} σ x) (fun σ => uo (σ i)) (fun σ => (uo (σ i)).differentiable) Sd (SdC.differentiable (by simp)) i x (ee d) fun y => ?_).trans (sum_congr rfl fun σ _ => ?_)
  --> y : Space  ⊢ Sd (update x i y) = ∑ σ ∈ AL, sn σ * ((uo (σ i)) y * pro {i} σ x)
  · rw [Sd1 i, S1]; refine sum_congr rfl fun σ _ => ?_; /-> σ : PE;  x✝ : σ ∈ AL  ⊢ sn σ * ((id (uo (σ i))) (update x i y i) * pro {i} σ (update x i y)) = sn σ * ((uo (σ i)) y * pro {i} σ x) -/ rw [id_eq, update_self, pro_u (mem_singleton_self i)]
  --> σ : PE;  x✝ : σ ∈ AL
  --> ⊢ sn σ * ((fderiv ℝ (⇑(uo (σ i))) (x i)) (ee d) * pro {i} σ x) = sn σ * (((D d) (uo (σ i))) (x i) * pro {i} σ x)
  · rw [D_ap]
def JJ (ψ : XX → ℝ) := 0.50012*(∑ d, ∑ i, ∫ x, pd ψ i d x^2)+(∑ i, ∑ j ∈ Iio i, ∫ x, rw2 8 (x i) (x j)*ψ x^2)+(∑ a ∈ range 4, -uZ a*∑ i, ∫ x, rb 7 (xz 0 (uz a)) (x i)*ψ x^2)
lemma cutL {a b V f g : XX → ℝ} (ca : Continuous a) (cb : Continuous b) (ha : HasCompactSupport a) (hb : HasCompactSupport b) (o : a 0 = 1) (v : Bd V) (p : Ni f) (q : Ni g) :
    Filter.Tendsto (fun t : ℝ => ∫ x, V x*(a (t • x)*f x+t*b (t • x)*g x)^2) (nhds 0) (nhds (∫ x, V x*f x^2)) := by
  obtain ⟨A, hA⟩ := (niC ca ha).bd.2; obtain ⟨B, hB⟩ := (niC cb hb).bd.2; obtain ⟨m, C, hC⟩ := v
  --> A : ℝ;  hA : ∀ (x : XX), |a x| ≤ A;  B : ℝ;  hB : ∀ (x : XX), |b x| ≤ B;  m : Measurable V;  C : ℝ
  --> hC : ∀ (x : XX), |V x| ≤ C
  have mf := p.1; have mg := q.1
  --> mf : Measurable f;  mg : Measurable g
  refine tendsto_integral_filter_of_dominated_convergence (fun x => C*(2*(A^2*(f x*f x)+1^2*B^2*(g x*g x)))) (.of_forall fun t => Measurable.aestronglyMeasurable (by fun_prop)) ?_
    (((((p.mul p.bd).int.const_mul _).add ((q.mul q.bd).int.const_mul _)).const_mul _).const_mul _) (.of_forall fun x => Continuous.tendsto' (by fun_prop) _ _ (by simp [o]))
  --> ⊢ ∀ᶠ (n : ℝ) in nhds 0, ∀ᵐ (a_1 : XX), ‖V a_1 * (a (n • a_1) * f a_1 + n * b (n • a_1) * g a_1) ^ 2‖ ≤ C * (2 * (A ^ 2 * (f a_1 * f a_1) + 1 ^ 2 * B ^ 2 * (g a_1 * g a_1)))
  filter_upwards [eventually_abs_sub_lt (0 : ℝ) one_pos] with t l; refine .of_forall fun x => ?_
  --> t : ℝ;  l : |t - 0| < 1;  x : XX
  --> ⊢ ‖V x * (a (t • x) * f x + t * b (t • x) * g x) ^ 2‖ ≤ C * (2 * (A ^ 2 * (f x * f x) + 1 ^ 2 * B ^ 2 * (g x * g x)))
  have s {y z : ℝ} (h : |y| ≤ z) : y^2 ≤ z^2 := sq_le_sq' (abs_le.1 h).1 (abs_le.1 h).2
  rw [sub_zero] at l; rw [norm_mul, norm_of_nonneg (sq_nonneg _)]; refine mul_le_mul (hC x) (add_sq_le.trans ?_) (sq_nonneg _) ((abs_nonneg _).trans (hC x))
  --> l : |t| < 1  ⊢ 2 * ((a (t • x) * f x) ^ 2 + (t * b (t • x) * g x) ^ 2) ≤ 2 * …
  simp only [mul_pow, ← sq]; have := s (hA (t • x)); have := s (hB (t • x)); have := s l.le; /-> this✝¹ : a (t • x) ^ 2 ≤ A ^ 2;  this✝ : b (t • x) ^ 2 ≤ B ^ 2;  this : t ^ 2 ≤ 1 ^ 2  ⊢ 2 * (a (t • x) ^ 2 * f x ^ 2 + t ^ 2 * b (t • x) ^ 2 * g x ^ 2) ≤ 2 * (A ^ 2 * f x ^ 2 + 1 ^ 2 * B ^ 2 * g x ^ 2) -/ gcongr 2*(?_*_+?_*?_*_)
variable [F1] [F2] [F3] [F4]
lemma SdN : ∫ x, Sd x^2 = NN := by
  have := Sd_1 id 1; simp [← Sd1, uo_or] at this; /-> this : 12 * ∫ (x : XX), Sd x ^ 2 = NN * 12 -/ linarith
lemma SdJ : JJ Sd ≤ (dr 17-16.669)*NN := by
  have a (d) := Sd_1 (D d) 1; have b := Sd_1 id
  --> a : ∀ (d : Fin 3), ∑ i, ∫ (x : XX), 1 (x i) * S1 (⇑(D d)) i x ^ 2 = NN * ∑ i, ((P 1) ((D d) (uo i))) ((D d) (uo i))
  --> b : ∀ (w : BC), ∑ i, ∫ (x : XX), w (x i) * S1 id i x ^ 2 = NN * ∑ i, ((P w) (id (uo i))) (id (uo i))
  simp only [← Sd1, id, BoundedContinuousFunction.coe_one, Pi.one_apply, one_mul] at a b
  --> a : ∀ (d : Fin 3), ∑ x, ∫ (x_1 : XX), S1 (⇑(D d)) x x_1 ^ 2 = NN * ∑ i, ((P 1) ((D d) (uo i))) ((D d) (uo i))
  --> b : ∀ (w : BC), ∑ x, ∫ (x_1 : XX), w (x_1 x) * Sd x_1 ^ 2 = NN * ∑ x, ((P w) (uo x)) (uo x)
  have c := e1_le; simp only [K_ap] at c; rw [sum_comm] at c
  --> c : 0.50012 * ∑ y, ∑ x, ((P 1) ((D y) (uo x))) ((D y) (uo x)) + ∑ a ∈ range 4, -uZ a * ∑ i, ((P (rb 7 (xz 0 (uz a)))) (uo i)) (uo i) + dr 16 + 16.669 ≤ dr 17
  simp only [JJ, pdS, a, b, Sd_2, mul_left_comm _ NN, ← mul_sum]
  --> ⊢ NN * (0.50012 * ∑ i, ∑ i_1, ((P 1) ((D i) (uo i_1))) ((D i) (uo i_1))) + NN * ∑ i, ∑ j < i, e2 i j + NN * ∑ i ∈ range 4, -uZ i * ∑ x, ((P (rb 7 (xz 0 (uz i)))) (uo x)) (uo x) ≤ (dr 17 - 16.669) * NN
  linarith [mul_le_mul_of_nonneg_left c NN0.le, mul_le_mul_of_nonneg_left e2_le NN0.le]
lemma cutE {E} (l : dr 17 < E) : ∃ ψ, (Mol (xz 0 3.4)).IsState ψ ∧ JJ ψ < E-16.669 := by
  obtain ⟨a, s, c, o⟩ : ∃ a : XX → ℝ, ContDiff ℝ (⊤ : ℕ∞) a ∧ HasCompactSupport a ∧ a 0 = 1 ∧ ∀ (σ : PE) x, a (x ∘ σ) = a x := by
    let b : ContDiffBump (0 : Space) := ⟨1, 2, one_pos, one_lt_two⟩
    refine ⟨fun x => ∏ i, b (x i), contDiff_prod fun k _ => b.contDiff.comp (contDiff_apply ℝ Space k), .intro (isCompact_closedBall 0 2) fun x n => ?_, prod_eq_one fun _ _ => b.one_of_mem_closedBall (by simp [b]), fun σ x => Equiv.prod_comp σ fun i => b (x i)⟩
    --> x : XX;  n : x ∉ Metric.closedBall 0 2  ⊢ ∏ i, ↑b (x i) = 0
    rw [mem_closedBall_zero_iff, pi_norm_le_iff_of_nonneg two_pos.le] at n; obtain ⟨i, n⟩ := not_forall.1 n
    --> n✝ : ¬∀ (i : El), ‖x i‖ ≤ 2;  i : El;  n : ¬‖x i‖ ≤ 2
    exact prod_eq_zero (mem_univ i) (b.zero_of_le_dist (by simpa using (not_le.1 n).le))
  let φ (t : ℝ) (x) := a (t • x)*Sd x
  have S (t) : ContDiff ℝ (⊤ : ℕ∞) (φ t) := (s.comp (contDiff_const_smul t)).mul SdC
  have p (t i d x) : pd (φ t) i d x = a (t • x)*S1 (D d) i x+t*pd a i d (t • x)*Sd x := by
    rw [← pdS, pd]; erw [(((s.differentiable (by simp) _).hasFDerivAt.comp x ((hasFDerivAt_id x).const_smul t)).mul (SdC.differentiable (by simp) _).hasFDerivAt).fderiv]
    --> ⊢ ((a ∘ (t • id)) x • fderiv ℝ Sd x + Sd x • fderiv ℝ a ((t • id) x) ∘SL (t • ContinuousLinearMap.id ℝ XX)) (Pi.single i (ee d)) = a (t • x) * pd Sd i d x + t * pd a i d (t • x) * Sd x
    simp [pd]; /-> ⊢ Sd x * (t * (fderiv ℝ a (t • x)) (Pi.single i (ee d))) = t * (fderiv ℝ a (t • x)) (Pi.single i (ee d)) * Sd x -/ ring
  have A {V} (v : Bd V) : Filter.Tendsto (fun t => ∫ x, V x*φ t x^2) (nhds 0) (nhds (∫ x, V x*Sd x^2)) := by
    simpa using cutL (b := 0) s.continuous continuous_const c .zero o.1 v niD niD
  have b1 : Bd fun _ : XX => (1 : ℝ) := ⟨measurable_const, _, fun _ => le_rfl⟩
  --> b1 : Bd fun x => 1
  have B (i d) : Filter.Tendsto (fun t => ∫ x, pd (φ t) i d x^2) (nhds 0) (nhds (∫ x, pd Sd i d x^2)) := by
    simpa only [p, pdS, one_mul] using cutL (b := pd a i d) s.continuous ((s.continuous_fderiv (by simp)).clm_apply continuous_const) c (c.fderiv_apply ℝ _) o.1 b1 (niS (D d) i) niD
  have N := A b1; simp only [one_mul, SdN] at N
  --> N : Filter.Tendsto (fun t => ∫ (x : XX), φ t x ^ 2) (nhds 0) (nhds NN)
  have J : Filter.Tendsto (fun t => JJ (φ t)) (nhds 0) (nhds (JJ Sd)) :=
    (((tendsto_finset_sum _ fun d _ => tendsto_finset_sum _ fun i _ => B i d).const_mul _).add (tendsto_finset_sum _ fun i _ => tendsto_finset_sum _ fun j _ => A (bdR 8 (measurable_pi_apply i) (measurable_pi_apply j)))).add
      (tendsto_finset_sum _ fun a _ => (tendsto_finset_sum _ fun i _ => A (bdB _ (measurable_pi_apply i))).const_mul _)
  have L : JJ Sd/NN < E-16.669 := ((div_le_iff₀ NN0).2 SdJ).trans_lt (by linarith)
  obtain ⟨t, ⟨u, v⟩, w⟩ := ((((J.div N NN0.ne').eventually_lt_const L).and (N.eventually_const_lt NN0)).filter_mono (nhdsWithin_le_nhds (s := {0}ᶜ)) |>.and self_mem_nhdsWithin).exists
  --> t : ℝ;  w : t ∉ {0};  u : ((fun t => JJ (φ t)) / fun t => ∫ (x : XX), φ t x ^ 2) t < E - 16.669
  --> v : 0 < ∫ (x : XX), φ t x ^ 2
  obtain ⟨k, e⟩ : ∃ k : ℝ, k^2 = (∫ x, φ t x^2)⁻¹ := ⟨_, sq_sqrt (inv_pos.2 v).le⟩
  refine ⟨fun x => k*φ t x, ⟨contDiff_const.mul (S t), (c.comp_smul w).mul_right.mul_left, fun i j n m x => ?_, ?_⟩, lt_of_eq_of_lt ?_ u⟩
  --> i j : Fin 12;  n : i ≠ j;  m : ↑i < 6 ↔ ↑j < 6;  x : Fin 12 → Space
  --> ⊢ (fun x => k * φ t x) (x ∘ ⇑(Equiv.swap i j)) = -(fun x => k * φ t x) x
  · simp only [φ]; rw [SdP i j n m, ← o.2 (Equiv.swap i j) (t • x), mul_neg, mul_neg]; /-> ⊢ -(k * (a (t • x ∘ ⇑(Equiv.swap i j)) * Sd x)) = -(k * (a ((t • x) ∘ ⇑(Equiv.swap i j)) * Sd x)) -/ rfl
  --> ⊢ ∫ (x : Fin 12 → Space), (fun x => k * φ t x) x ^ 2 = 1
  · simp only [mul_pow k, integral_const_mul, e, inv_mul_cancel₀ v.ne']
  --> ⊢ (JJ fun x => k * φ t x) = ((fun t => JJ (φ t)) / fun t => ∫ (x : XX), φ t x ^ 2) t
  have q (i d x) : pd (fun x => k*φ t x) i d x = k*pd (φ t) i d x := by rw [pd, fderiv_const_mul ((S t).differentiable (by simp) _)]; /-> ⊢ (k • fderiv ℝ (φ t) x) (Pi.single i (ee d)) = k * pd (φ t) i d x -/ rfl
  rw [Pi.div_apply, div_eq_inv_mul, ← e]
  --> ⊢ (JJ fun x => k * φ t x) = k ^ 2 * JJ (φ t)
  simp only [JJ, q, mul_pow k, mul_left_comm _ (k^2), integral_const_mul, ← mul_sum, mul_add]
lemma lw7 {r : ℝ} (h : 0 < r) : rv 7 (r^2) ≤ 1/r+0.000001 := by
  obtain ⟨A, B, C⟩ := F4.lrad
  --> A : ∀ i < nLg, (rv 7 (lgr i) - 1e-6) * √(lgr (i + 1)) ≤ 1;  B : rv 7 (lgr nLg) ≤ 1e-6
  --> C : ∀ k < rn 7, 0 ≤ rc 7 k
  have := one_div_pos.2 h
  --> this : 0 < 1 / r
  have G (N) : (∃ i < N, lgr i ≤ r^2 ∧ r^2 ≤ lgr (i+1)) ∨ lgr N ≤ r^2 := by
    induction N with
    --> ⊢ (∃ i < 0, lgr i ≤ r ^ 2 ∧ r ^ 2 ≤ lgr (i + 1)) ∨ lgr 0 ≤ r ^ 2
    | zero => right; /-> ⊢ lgr 0 ≤ r ^ 2 -/ simp [lgr, sq_nonneg]
    | succ N ih =>
      --> ih : (∃ i < N, lgr i ≤ r ^ 2 ∧ r ^ 2 ≤ lgr (i + 1)) ∨ lgr N ≤ r ^ 2
      --> ⊢ (∃ i < N + 1, lgr i ≤ r ^ 2 ∧ r ^ 2 ≤ lgr (i + 1)) ∨ lgr (N + 1) ≤ r ^ 2
      rcases ih with ⟨i, a, b⟩ | a
      --> i : ℕ;  a : i < N;  b : lgr i ≤ r ^ 2 ∧ r ^ 2 ≤ lgr (i + 1)
      · exact .inl ⟨i, by omega, b⟩
      --> a : lgr N ≤ r ^ 2
      · exact (le_total _ (lgr (N+1))).imp (fun b => ⟨N, by omega, a, b⟩) id
  rcases G nLg with ⟨i, hi, a, b⟩ | a
  --> i : ℕ;  hi : i < nLg;  a : lgr i ≤ r ^ 2;  b : r ^ 2 ≤ lgr (i + 1)
  · have b := le_sqrt_of_sq_le b
    --> b : r ≤ √(lgr (i + 1))
    linarith [Pos.an C a, (le_div_iff₀ (h.trans_le b)).2 (A i hi), one_div_le_one_div_of_le h b]
  --> a : lgr nLg ≤ r ^ 2
  · linarith [Pos.an C a]
lemma NR0 : NR (xz 0 3.4) ≤ 16.66884 := by
  have e (a b : ℝ) : ‖(!₂[0,0,a]-!₂[0,0,b] : Space)‖ = |a-b| := by rw [← sqrt_sq (norm_nonneg _), nsq]; /-> ⊢ √((!₂[0, 0, a] - !₂[0, 0, b]).ofLp 0 ^ 2 + (!₂[0, 0, a] - !₂[0, 0, b]).ofLp 1 ^ 2 + (!₂[0, 0, a] - !₂[0, 0, b]).ofLp 2 ^ 2) = |a - b| -/ simp [sqrt_sq_eq_abs]
  norm_num [NR, nuclearRepulsion, nuclei, xz, e]
lemma enJ {u : NS} (h : St u) (o : ip u u = 1) : (Mol (xz 0 3.4)).energy u.1 ≤ JJ u.1+16.669 := by
  have A (i : El) : ∑ j ∈ Iio i, mn u (fun x => 1/‖x i-x j‖) ≤ ∑ j ∈ Iio i, mn u (fun x => rw2 8 (x i) (x j))+0.00012*Ki u i := by
    refine (sum_le_sum fun j l => (CL h i (continuous_apply j) fun x y => update_of_ne (mem_Iio.1 l).ne ..).2.2).trans ?_
    --> ⊢ ∑ i_1 < i, ((mn u fun x => rw2 8 (x i) (x i_1)) + 1e-5 * Ki u i) ≤ …
    have k : 0 ≤ Ki u i := by unfold Ki; /-> ⊢ 0 ≤ ∑ d, ∫ (x : XX), pd (↑u) i d x ^ 2 -/ positivity
    have l : (i.1 : ℝ) ≤ 12 := by exact_mod_cast i.2.le
    rw [sum_add_distrib, sum_const, Fin.card_Iio, nsmul_eq_mul]; /-> ⊢ (∑ x < i, mn u fun x_1 => rw2 8 (x_1 i) (x_1 x)) + ↑↑i * (1e-5 * Ki u i) ≤ … -/ nlinarith
  have B (i a) : mn u (fun x => rb 7 (xz 0 (uz a)) (x i)) ≤ mn u (fun x => 1/‖x i-Rp (xz 0 3.4) a‖)+0.000001*mn u fun _ => 1 := by
    rw [show Rp (xz 0 3.4) a = xz 0 (uz a) by unfold Rp uz; /-> ⊢ (if a < 3 then RN a else xz 0 3.4) = xz 0 (if a < 3 then nz a else 3.4) -/ split <;> rfl]
    --> ⊢ (mn u fun x => (rb 7 (xz 0 (uz a))) (x i)) ≤ (mn u fun x => 1 / ‖x i - xz 0 (uz a)‖) + 1e-6 * mn u fun x => 1
    refine (hmn h (by fun_prop)).lae ((CL h i (R := fun _ => xz 0 (uz a)) continuous_const fun _ _ => rfl).1.add ((hmn h continuous_const).mul _)) ?_
    --> ⊢ ∀ᵐ (x : XX), (rb 7 (xz 0 (uz a))) (x i) * ↑u x ^ 2 ≤ 1 / ‖x i - xz 0 (uz a)‖ * ↑u x ^ 2 + 1e-6 * (1 * ↑u x ^ 2)
    filter_upwards [aeN i (R := fun _ => xz 0 (uz a)) measurable_const fun _ _ => rfl] with x n
    --> x : XX;  n : x i ≠ xz 0 (uz a)
    rw [rb_ap, one_mul, ← add_mul]; /-> ⊢ rv 7 (‖x i - xz 0 (uz a)‖ ^ 2) * ↑u x ^ 2 ≤ (1 / ‖x i - xz 0 (uz a)‖ + 1e-6) * ↑u x ^ 2 -/ exact mul_le_mul_of_nonneg_right (lw7 (norm_sub_pos_iff.2 n)) (sq_nonneg _)
  --> B : ∀ (i : El) (a : ℕ), (mn u fun x => (rb 7 (xz 0 (uz a))) (x i)) ≤ (mn u fun x => 1 / ‖x i - Rp (xz 0 3.4) a‖) + 1e-6 * mn u fun x => 1
  have e : JJ u.1+0.000156 = ∑ i, (0.50012*Ki u i+∑ j ∈ Iio i, mn u (fun x => rw2 8 (x i) (x j))+∑ a ∈ range 4, -uZ a*mn u (fun x => rb 7 (xz 0 (uz a)) (x i))+0.000013) := by
    simp only [sum_add_distrib, JJ, Ki, mn, mul_sum]; rw [sum_comm, sum_comm (s := range 4)]; norm_num
  rw [en_eq h, o]; refine (add_le_add (le_of_le_of_eq (sum_le_sum fun i _ => ?_) e.symm) le_rfl).trans (by linarith [NR0])
  --> i : El;  x✝ : i ∈ univ
  --> ⊢ ((1 / 2 * Ki u i + ∑ j < i, mn u fun x => 1 / ‖x i - x j‖) + ∑ a ∈ range 4, -uZ a * mn u fun x => 1 / ‖x i - Rp (xz 0 3.4) a‖) ≤ ((0.50012 * Ki u i + ∑ j < i, mn u fun x => rw2 8 (x i) (x j)) + ∑ a ∈ range 4, -uZ a * mn u fun x => (rb 7 (xz 0 (uz a))) (x i)) + 13e-6
  rw [mn1, o] at B; simp only [sum_range_succ, sum_range_zero]
  --> B : ∀ (i : El) (a : ℕ), … ≤ … + 1e-6 * 1  ⊢ (long)
  rw [show uZ 0 = 7 by simp [uZ], show uZ 1 = 4 by simp [uZ], show uZ 2 = 1 by simp [uZ], show uZ 3 = 1 by simp [uZ]]
  linarith [A i, B i 0, B i 1, B i 2, B i 3]
lemma fin {a b} (l : a ≤ dr 3) (u : dr 17 < b) : Claim a ∧ ¬Claim b := by
  obtain ⟨ψ, s, j⟩ := cutE u
  --> ψ : (Fin 12 → Space) → ℝ;  s : (Mol (xz 0 3.4)).IsState ψ;  j : JJ ψ < b - 16.669
  have n : ∀ m ∈ nuclei, xz 0 3.4 ≠ m.2 := by norm_num [nuclei, xz]
  have L : a ∈ lowerBounds ((fun p => (Mol p).groundEnergy) '' {p | ∀ n ∈ nuclei, p ≠ n.2}) := by
    rintro _ ⟨p, n, rfl⟩; refine le_csInf ⟨_, ψ, s, rfl⟩ ?_
    --> p : Space;  n : p ∈ {p | ∀ n ∈ nuclei, p ≠ n.2}
    --> ⊢ ∀ b ∈ (Mol p).energy '' {ψ | (Mol p).IsState ψ}, a ≤ b
    rintro _ ⟨φ, s, rfl⟩; /-> φ : (Fin 12 → Space) → ℝ;  s : φ ∈ {ψ | (Mol p).IsState ψ}  ⊢ a ≤ (Mol p).energy φ -/ exact l.trans (lowS p n s)
  have G : (Mol (xz 0 3.4)).groundEnergy ≤ (Mol (xz 0 3.4)).energy ψ := csInf_le ⟨dr 3, by rintro _ ⟨φ, s, rfl⟩; exact lowS _ n s⟩ ⟨ψ, s, rfl⟩
  have H : quantity ≤ (Mol (xz 0 3.4)).groundEnergy := csInf_le ⟨a, L⟩ ⟨_, n, rfl⟩
  refine ⟨le_csInf ⟨_, _, n, rfl⟩ L, not_le.2 ((H.trans G).trans_lt ?_)⟩
  --> ⊢ (Mol (xz 0 3.4)).energy ψ < b
  exact (enJ (u := ⟨ψ, niC s.1.continuous s.2.1⟩) ⟨s.1, s.2.1⟩ (by simpa only [sq, ip_ap] using s.2.2.2)).trans_lt (by linarith)
end Q
end
theorem main : Facts → Claim (-76.001) ∧ ¬Claim (-69.8058) := by
  rintro ⟨h1_0, h1_1, h1_2, h1_3, h1_4, h1_5, h1_6, h1_7, h1_8, h1_9, h1_10, h3_0, h3_1, h3_2, h3_3, h2_0, h2_1, h2_2, h2_3, h2_4, h2_5, h2_6, h2_7, h2_8, h2_9, h2_10, h2_11, h2_12, h2_13, h2_14, h2_15, h2_16, h4_0, h4_1, h4_2, h4_3, h4_4, h4_5, h4_6, h4_7, h4_8, h4_9, ⟨a, b⟩, -⟩
  --> h1_3 : ∀ c < Numerics.dz 3, 0 < Numerics.rt (Numerics.cw c 1) (Numerics.sg (Numerics.dz 2)) ∧ 1 ≤ Numerics.rt (Numerics.cw c 2) (Numerics.sg (Numerics.dz 2)) * Numerics.rt (Numerics.cw c 1) (Numerics.sg (Numerics.dz 2))
  --> h3_1 : ∀ e < 2, ∀ f < Numerics.tz e 7, ∀ k < Numerics.fn (Numerics.tz e 6 + f), Numerics.tz e 0 ≤ Numerics.fi (Numerics.fo (Numerics.tz e 6 + f) + k) ∧ Numerics.fi (Numerics.fo (Numerics.tz e 6 + f) + k) < Numerics.tz e 0 + Numerics.tz e 1
  --> h3_2 : Numerics.TE 1 ≤ Numerics.dr 16 ∧ ∀ k < 7, 0 < Numerics.uN k
  --> h3_3 : Numerics.TE 0 ≤ Numerics.dr 15 ^ 2 ∧ 0 ≤ Numerics.dr 15
  --> h2_2 : ∀ c < 3, Numerics.psd Numerics.m0 fun i j => Numerics.oDat i j c - Numerics.oN i j c
  --> h2_3 : ∀ i < Numerics.on, Numerics.rw 3 i ≤ Numerics.dz 13 ∧ ∀ r < Numerics.dz 13, Numerics.rw 2 i ≤ r ∧ r < Numerics.rw 3 i ∨ Numerics.oA i r = 0
  --> h2_4 : Numerics.psd Numerics.on fun i j => Numerics.oQ i j + if i < j then 0 else ↑(if i = j then 1 else 2) * (Numerics.Lam * ∑ k ∈ Finset.range (min (Numerics.rw 3 i) (Numerics.rw 3 j) - max (Numerics.rw 2 i) (Numerics.rw 2 j)), Numerics.oB i (max (Numerics.rw 2 i) (Numerics.rw 2 j) + k) * Numerics.oB j (max (Numerics.rw 2 i) (Numerics.rw 2 j) + k))
  --> h2_5 : ∀ v < Numerics.nv, Numerics.vc v < Numerics.dz 3 ∧ 4 ≤ Numerics.vc v ∧ Numerics.vi v 3 < Numerics.dz 20 ∧ 0 ≤ Numerics.vk v ∧ ∀ i < Numerics.nU, Numerics.pa (Numerics.pid v i) = Numerics.pa i ∧ ∀ d < 3, Numerics.pn (Numerics.pid v i) d = Numerics.pn i d ∧ Numerics.pc (Numerics.pid v i) d = Numerics.pc i d + if d = 0 then Numerics.vX v else if d = 1 then 0 else Numerics.vZ v
  --> h2_6 : (∀ i < Numerics.nP, ∀ d < 3, Numerics.pa (Numerics.rp d (Numerics.cl d i)) = Numerics.pa i ∧ Numerics.pc (Numerics.rp d (Numerics.cl d i)) d = Numerics.pc i d ∧ Numerics.pn (Numerics.rp d (Numerics.cl d i)) d = Numerics.pn i d) ∧ ∀ f < Numerics.mc + Numerics.nS, ∀ k < Numerics.fn f, Numerics.fi (Numerics.fo f + k) < Numerics.nP
  --> h2_8 : ∀ v < Numerics.nv, ∀ i < Numerics.vn, Numerics.rw 7 i ≤ Numerics.dz 18 ∧ ∀ r < Numerics.dz 18, Numerics.rw 6 i ≤ r ∧ r < Numerics.rw 7 i ∨ Numerics.vA v i r = 0
  --> h2_9 : ∀ v < Numerics.nv, Numerics.psd Numerics.vn fun i j => Numerics.vQ v i j + if i < j then 0 else ↑(if i = j then 1 else 2) * (Numerics.Lam * ∑ k ∈ Finset.range (min (Numerics.rw 7 i) (Numerics.rw 7 j) - max (Numerics.rw 6 i) (Numerics.rw 6 j)), Numerics.vA v i (max (Numerics.rw 6 i) (Numerics.rw 6 j) + k) * Numerics.vA v j (max (Numerics.rw 6 i) (Numerics.rw 6 j) + k))
  --> h2_10 : Numerics.cp 0 0 = 7 ∧ Numerics.cp 1 0 = 4 ∧ Numerics.cp 2 0 = 1 ∧ Numerics.kT + ∑ c ∈ Finset.range 3, Numerics.cp c 0 * Numerics.cp c 7 / 2 ≤ 0.5 ∧ ∀ c < 3, 0 ≤ Numerics.cp c 1
  --> h2_13 : (∀ i < Numerics.dz 2, ∀ e < 2, 1 ≤ min (Numerics.rl (4 + e) (Numerics.sg i) 0) (Numerics.rl (4 + e) (Numerics.sg i) (Numerics.sg (i + 1) - Numerics.sg i)) * Numerics.fab e (max (Numerics.dr 4 - √(Numerics.sg (i + 1))) 0 ^ 2)) ∧ ∀ e < 2, 0 < Numerics.fab e 0 ∧ 1 ≤ Numerics.rt (4 + e) (Numerics.sg (Numerics.dz 2)) * Numerics.fab e 0
  --> h2_14 : (∀ i < Numerics.dz 2, ∀ a < 3, √(Numerics.sg (i + 1)) < Numerics.fR a ∨ 0 ≤ Numerics.dr (12 + a) + Numerics.cp a 0 / √(Numerics.sg (i + 1)) + Numerics.fPm (-Numerics.cp a 1 * Numerics.cp 3 1) (Numerics.cp a 2 + Numerics.cp 3 2) i) ∧ ∀ a < 3, 0 < Numerics.fR a ∧ 0 ≤ Numerics.dr (12 + a) + Numerics.smt (-Numerics.cp a 1 * Numerics.cp 3 1) (Numerics.cp a 2 + Numerics.cp 3 2) (Numerics.sg (Numerics.dz 2))
  --> h2_15 : Numerics.psd (Numerics.m1 + Numerics.m1) fun i j => Numerics.fQ i j + Numerics.Lam * ∑ f ∈ Finset.range Numerics.m1, Numerics.fA i f * Numerics.fA j f
  --> h2_16 : 3 < Numerics.dz 3 ∧ Numerics.cp 3 0 = 1 ∧ Numerics.dz 20 = 1 ∧ Numerics.dr 3 ≤ Numerics.EC + Numerics.k0 0 - Numerics.smv (Numerics.cp 3 1 ^ 2) (2 * Numerics.cp 3 2) 0 / 2 - ∑ a ∈ Finset.range 3, Numerics.dr (12 + a) - (12 * (Numerics.vk Numerics.nv + Numerics.kB - Numerics.de0 - Numerics.cp 3 8) + 2 * ∑ f ∈ Finset.range Numerics.nL, ∑ g ∈ Finset.range Numerics.nL, Numerics.FF Numerics.nv f g * Numerics.oS f g)
  --> h4_0 : (∀ p < Numerics.nM, ∀ q < Numerics.nM, ∀ m < Numerics.nR, ∀ u < 2, Numerics.gp p q = Numerics.gq m ∨ Numerics.gA u p q m = 0) ∧ Numerics.tz 0 5 = 6 ∧ Numerics.tz 0 6 = Numerics.nU ∧ Numerics.tz 0 7 = Numerics.nM ∧ Numerics.dz 20 = 1
  --> h4_1 : ∀ i < Numerics.dz 2, 0 < Numerics.sg (i + 1) ∧ 0 < Numerics.vl i 0 ∧ 0 < Numerics.vl i (Numerics.sg (i + 1) - Numerics.sg i) ∧ 1 ≤ Numerics.rl 6 (Numerics.sg i) 0 * Numerics.vl i 0 ∧ 1 ≤ Numerics.rl 6 (Numerics.sg i) (Numerics.sg (i + 1) - Numerics.sg i) * Numerics.vl i (Numerics.sg (i + 1) - Numerics.sg i)
  --> h4_2 : 0 < Numerics.dr 2 + Numerics.smt (-1) 0 (Numerics.sg (Numerics.dz 2)) ∧ 1 ≤ Numerics.rt 6 (Numerics.sg (Numerics.dz 2)) * (Numerics.dr 2 + Numerics.smt (-1) 0 (Numerics.sg (Numerics.dz 2)))
  --> h4_3 : ∀ i < Numerics.nM2, ∀ j < Numerics.nM2, Numerics.pr i = Numerics.pr j ∨ Numerics.UU i j = 0 ∧ Numerics.VV i j = 0
  --> h4_4 : Numerics.psd Numerics.nM2 fun i j => Numerics.UU i j - Numerics.dl i j 1e-3
  --> h4_5 : Numerics.psd Numerics.nM2 fun i j => Numerics.UU i j - Numerics.UVU i j
  --> h4_6 : (Numerics.psd Numerics.nM fun q s => ∑ m ∈ Finset.range Numerics.nR, 2 * Numerics.ga m * Numerics.gA 0 q s m - ∑ p ∈ Finset.range Numerics.nM, (Numerics.gZ p q p s 0 + 3 * Numerics.gZ p q p s 1) - Numerics.km 0 q s) ∧ Numerics.k0 0 + ∑ m ∈ Finset.range Numerics.nR, Numerics.ga m ^ 2 ≤ 0
  --> h4_7 : (∀ i < Numerics.nLg, (Numerics.rv 7 (Numerics.lgr i) - 1e-6) * √(Numerics.lgr (i + 1)) ≤ 1) ∧ Numerics.rv 7 (Numerics.lgr Numerics.nLg) ≤ 1e-6 ∧ ∀ k < Numerics.rn 7, 0 ≤ Numerics.rc 7 k
  --> h4_9 : ∑ i ∈ Finset.range 12, ∑ a ∈ Finset.range 7, ∑ b ∈ Finset.range 7, Numerics.uC i a * Numerics.uH a b * Numerics.uC i b + Numerics.dr 16 + 16.669 ≤ Numerics.dr 17
  --> a : -76.001 ≤ Numerics.dr 3;  b : Numerics.dr 17 < -69.8058
  have : F1 := ⟨h1_0, h1_1, h1_2, h1_3, h1_4, h1_5, h1_6, h1_7, h1_8, h1_9, h1_10⟩
  have : F2 := ⟨h2_0, h2_1, h2_2, h2_3, h2_4, h2_5, h2_6, h2_7, h2_8, h2_9, h2_10, h2_11, h2_12, h2_13, h2_14, h2_15, h2_16⟩
  have : F3 := ⟨h3_0, h3_1, h3_2, h3_3⟩
  have : F4 := ⟨h4_0, h4_1, h4_2, h4_3, h4_4, h4_5, h4_6, h4_7, h4_8, h4_9⟩
  exact Q.fin a b
```
